# BeBNH₃ with bosons: bounds proved in Lean

## Problem

I want rigorous lower and upper bounds on the lowest energy, in hartree, that the following system would have if its 19 electrons were spinless bosons of the same mass and charge: the radical BeBNH₃ (SMILES [BH2][Be][NH]). The lowest energy is the infimum of the spectrum, whether or not the particles stay together. The nuclei are fixed. The Hamiltonian is the nonrelativistic Coulomb one for point charges, with no other interaction. Energies include the repulsion of the fixed nuclei. The Lean file below gives their positions in bohr, and the masses in electron masses.

## Result

The exact value is between -157.1459383 and -155.4714165. The bounds differ by 1.1% of the size of the lower one.

## The claim in Lean 4

```lean
import Mathlib

open MeasureTheory

abbrev Space := EuclideanSpace ℝ (Fin 3)

/-- `N` quantum particles: their masses, their potential energy, and a condition on their wave function. -/
structure Particles (N : ℕ) where
  mass : Fin N → ℝ
  potential : (Fin N → Space) → ℝ
  Allowed : ((Fin N → Space) → ℝ) → Prop

def Particles.IsState {N : ℕ} (S : Particles N) (ψ : (Fin N → Space) → ℝ) : Prop :=
  ContDiff ℝ (⊤ : ℕ∞) ψ ∧ HasCompactSupport ψ ∧ S.Allowed ψ ∧ ∫ x, ψ x ^ 2 = 1

noncomputable def kinetic {N : ℕ} (mass : Fin N → ℝ) (ψ : (Fin N → Space) → ℝ)
    (x : Fin N → Space) : ℝ :=
  ∑ i, ∑ k, fderiv ℝ ψ x (Pi.single i (EuclideanSpace.single k 1)) ^ 2 / (2 * mass i)

noncomputable def Particles.energy {N : ℕ} (S : Particles N) (ψ : (Fin N → Space) → ℝ) : ℝ :=
  ∫ x, (kinetic S.mass ψ x + S.potential x * ψ x ^ 2)

noncomputable def Particles.groundEnergy {N : ℕ} (S : Particles N) : ℝ :=
  sInf (S.energy '' {ψ | S.IsState ψ})

/-- The Pauli principle for electrons, of which the first `up` have spin up and the rest spin down. -/
def Pauli {N : ℕ} (up : ℕ) (ψ : (Fin N → Space) → ℝ) : Prop :=
  ∀ i j : Fin N, i ≠ j → (i.val < up ↔ j.val < up) → ∀ x, ψ (x ∘ Equiv.swap i j) = -ψ x

/-- The Coulomb energy of electrons at `x`, among nuclei given as (charge, position). -/
noncomputable def coulomb {N : ℕ} (nuclei : List (ℝ × Space)) (x : Fin N → Space) : ℝ :=
  ∑ i, ((∑ j ∈ Finset.Iio i, 1 / ‖x i - x j‖) - (nuclei.map fun n => n.1 / ‖x i - n.2‖).sum)

/-- The Coulomb repulsion of the nuclei, with each pair counted once. -/
noncomputable def nuclearRepulsion : List (ℝ × Space) → ℝ
  | [] => 0
  | n :: rest => (rest.map fun m => n.1 * m.1 / ‖n.2 - m.2‖).sum + nuclearRepulsion rest

/-- `N` electrons, `up` of them with spin up, among fixed nuclei. -/
noncomputable def molecule (N up : ℕ) (nuclei : List (ℝ × Space)) : Particles N where
  mass _ := 1
  potential x := coulomb nuclei x + nuclearRepulsion nuclei
  Allowed := Pauli up

/-- The same particles, with a further condition on their wave function. -/
def Particles.restrict {N : ℕ} (S : Particles N) (P : ((Fin N → Space) → ℝ) → Prop) : Particles N :=
  { S with Allowed := fun ψ => S.Allowed ψ ∧ P ψ }

/-- The same particles, with `V` added to their potential energy. -/
def Particles.perturb {N : ℕ} (S : Particles N) (V : (Fin N → Space) → ℝ) : Particles N :=
  { S with potential := fun x => S.potential x + V x }

/-- The energy levels, by the min-max principle. They are counted from 0, with multiplicity. -/
noncomputable def Particles.level {N : ℕ} (S : Particles N) (k : ℕ) : ℝ :=
  sInf {E | ∃ ψ : Fin (k + 1) → (Fin N → Space) → ℝ, ∀ c : Fin (k + 1) → ℝ, ∑ a, c a ^ 2 = 1 →
    S.IsState (∑ a, c a • ψ a) ∧ S.energy (∑ a, c a • ψ a) ≤ E}

noncomputable def mean {N : ℕ} (f ψ : (Fin N → Space) → ℝ) : ℝ :=
  ∫ x, f x * ψ x ^ 2

/-- The value of `A` in the ground state, or its least value if there are several: the lower limit of
`A ψ` as the energy of `ψ` tends to the lowest. -/
noncomputable def Particles.groundValue {N : ℕ} (S : Particles N) (A : ((Fin N → Space) → ℝ) → ℝ) : ℝ :=
  sSup {a | ∃ ε > 0, ∀ ψ, S.IsState ψ → S.energy ψ ≤ S.groundEnergy + ε → a ≤ A ψ}

/-- Moving point charges, among any fixed nuclei. Particles with the same label are identical and have
the same spin projection. They are bosons if that label is in `bosons`, and otherwise fermions. -/
noncomputable def moving (N : ℕ) (mass charge : Fin N → ℝ) (label : Fin N → ℕ) (bosons : List ℕ)
    (fixed : List (ℝ × Space)) : Particles N where
  mass := mass
  potential x := (∑ i, ((∑ j ∈ Finset.Iio i, charge i * charge j / ‖x i - x j‖) +
    (fixed.map fun n => charge i * n.1 / ‖x i - n.2‖).sum)) + nuclearRepulsion fixed
  Allowed ψ := ∀ i j, i ≠ j → label i = label j →
    ∀ x, ψ (x ∘ Equiv.swap i j) = if label i ∈ bosons then ψ x else -ψ x

noncomputable def nuclei : List (ℝ × Space) :=
  [(5, !₂[0, 0, -3.365]), (4, !₂[0, 0, 0.131]), (7, !₂[0, 0, 2.955]),
   (1, !₂[0, -1.903, -4.623]), (1, !₂[0, 1.903, -4.623]), (1, !₂[0, 0, 4.863])]

noncomputable def particles : Particles 19 :=
  moving 19
    (mass := ![1, 1, 1, 1, 1, 1, 1, 1, 1, 1, 1, 1, 1, 1, 1, 1, 1, 1, 1])
    (charge := ![-1, -1, -1, -1, -1, -1, -1, -1, -1, -1, -1, -1, -1, -1, -1, -1, -1, -1, -1])
    (label := ![0, 0, 0, 0, 0, 0, 0, 0, 0, 0, 0, 0, 0, 0, 0, 0, 0, 0, 0])
    (bosons := [0]) (fixed := nuclei)

noncomputable def quantity : ℝ :=
  particles.groundEnergy

def Claim (bound : ℝ) : Prop :=
  bound ≤ quantity
```

## Numerical facts

These assertions were checked in ball arithmetic. The proof assumes them, as the proposition `Facts` about exact real numbers, with their definitions in the namespace `Numerics`. A body of `...` stands for an array in the certificate.

```python
# Left out here: 61 repetitive lines, which define qm_cell, qm_below_gaussian, qm_below_shell, qm_below_soft, qm_below_power, qm_below_poles, qm_oscillator, qm_gauss_derivative, qm_gauss_coefficient, qm_boys_down, qm_hermite_coulomb, dn and more.

def ov(g0: Real, g1: Real, g2: Real, g3: Real, g4: Real) -> Real:
    return exp((g1 ** 2 + g2 ** 2 + g3 ** 2) / g0 + g4) * sqrt(pi / g0) ** 3
def mk(k: Nat, a: Real, p0: Real, p1: Real, p2: Real) -> Real:
    return a if k == 0 else a * p0 if k == 1 else a * p1 if k == 2 else a * p2 if k == 3 else -a * (p0 ** 2 + p1 ** 2 + p2 ** 2)
NM = dn(0) + 1
def msd(i: Nat) -> Real: ...
def ms(i: Nat) -> Real:
    return 0 if i == 0 else 0 if i == NM else ps(msd(i))
def rg(k: Nat, c: Real, a: Real, r: Real, R: Real) -> Real:
    return qm_below_gaussian(c, a, 8, r, R, k)
def rs(k: Nat, c: Real, d: Real, a: Real, r: Real, R: Real) -> Real:
    return rg(k, c, a, r, R) + qm_below_shell(d, a, 8, r, R, k)

P3 = sqrt(pi) ** 3
def kn(j: Nat) -> Nat: ...
def kd(j: Nat, m: Nat, k: Nat) -> Real: ...
@table(5, dn(1))
def kc(j: Nat, m: Nat) -> Real:
    return ps(kd(j, 0, 1)) if m == 0 else kd(j, m, 1)
@table(5, dn(1))
def ks(j: Nat, m: Nat) -> Real:
    return 0 if m == 0 else ps(kd(j, m, 0))
def kp(j: Nat) -> Real:
    return ps(kd(j, 0, 0))
def kP(j: Nat, k: Nat, r: Real, R: Real) -> Real:
    return kc(j, 0) * (r ** 2 / 2 + kp(j) if k == 0 else max(0, R ** 2 - r ** 2) / 2 if k == 1 else 0) + sum((rs(k, kc(j, m + 1) * kp(j), kc(j, m + 1) / 2, ks(j, m + 1) / 4, r, R)) for m in range(kn(j)))
assert all((all((1 <= (kP(j, 0, ms(i), ms(i + 1)) + sum((min(0, kP(j, o + 1, ms(i), ms(i + 1)))) for o in range(8)))) for j in range(5))) for i in range(NM))
def hx(D: Real, n: Real, g: Real) -> Real:
    return exp(n / D + g) / (D * sqrt(D))
def hs(j: Nat, a: Real, b: Real, n: Real, m: Real, g: Real) -> Real:
    return P3 * sum((kc(j, t) * hx(a + ks(j, t) * b, n + ks(j, t) * m, g)) for t in range(kn(j) + 1))
def hk(j: Nat, g0: Real, g1: Real, g2: Real, g3: Real, g4: Real, h0: Real, h1: Real, h2: Real, h3: Real, h4: Real) -> Real:
    return hs(j, g0 + h0, g0 * h0, ((g1 + h1) ** 2 + (g2 + h2) ** 2 + (g3 + h3) ** 2), (g1 ** 2 + g2 ** 2 + g3 ** 2) * h0 + (h1 ** 2 + h2 ** 2 + h3 ** 2) * g0, g4 + h4)
def t3(g1: Real, g2: Real, g3: Real, f1: Real, f2: Real, f3: Real, h1: Real, h2: Real, h3: Real, u: Real, v: Real, w: Real, x: Real, y: Real, z: Real) -> Real:
    return (g1 * (u * g1 + x * f1 + y * h1) + f1 * (v * f1 + z * h1) + w * h1 ** 2 + g2 * (u * g2 + x * f2 + y * h2) + f2 * (v * f2 + z * h2) + w * h2 ** 2 + g3 * (u * g3 + x * f3 + y * h3) + f3 * (v * f3 + z * h3) + w * h3 ** 2)
def t2(j: Nat, g0: Real, g1: Real, g2: Real, g3: Real, g4: Real, f0: Real, f1: Real, f2: Real, f3: Real, f4: Real, h0: Real, h1: Real, h2: Real, h3: Real, h4: Real, c: Real, d: Real, a: Real, b: Real, e: Real) -> Real:
    return P3 * hs(j, e * (g0 + f0) + (a + b) * h0, c * b * g0 + a * (d * f0 + b * h0), h0 * ((g1 + f1) ** 2 + (g2 + f2) ** 2 + (g3 + f3) ** 2) + (g0 + f0) * (h1 ** 2 + h2 ** 2 + h3 ** 2) + e * ((g1 + f1 + h1) ** 2 + (g2 + f2 + h2) ** 2 + (g3 + f3 + h3) ** 2), t3(g1, g2, g3, f1, f2, f3, h1, h2, h3, b * (h0 + e) - d * d, a * (h0 + e) - c * c, a * b, 2 * c * d, 2 * c * b, 2 * d * a), g4 + f4 + h4)
def tk(j: Nat, g0: Real, g1: Real, g2: Real, g3: Real, g4: Real, f0: Real, f1: Real, f2: Real, f3: Real, f4: Real, h0: Real, h1: Real, h2: Real, h3: Real, h4: Real, c: Real, d: Real) -> Real:
    return t2(j, g0, g1, g2, g3, g4, f0, f1, f2, f3, f4, h0, h1, h2, h3, h4, c, d, g0 + c, f0 + d, c + d)
def cv(k: Nat, g0: Real, g1: Real, g2: Real, g3: Real, g4: Real, c: Real) -> Real:
    return c * g0 / (g0 + c) if k == 0 else c * g1 / (g0 + c) if k == 1 else c * g2 / (g0 + c) if k == 2 else c * g3 / (g0 + c) if k == 3 else g4 + (g1 ** 2 + g2 ** 2 + g3 ** 2) / (g0 + c) + 1.5 * (log(pi) - log(g0 + c))
def jg(g0: Real, g1: Real, g2: Real, g3: Real, g4: Real, h0: Real, h1: Real, h2: Real, h3: Real, h4: Real, c: Real) -> Real:
    return ov(cv(0, g0, g1, g2, g3, g4, c) + h0, cv(1, g0, g1, g2, g3, g4, c) + h1, cv(2, g0, g1, g2, g3, g4, c) + h2, cv(3, g0, g1, g2, g3, g4, c) + h3, cv(4, g0, g1, g2, g3, g4, c) + h4)
def gd(i: Nat, k: Nat) -> Real: ...
@table(dn(2), 5)
def gp(i: Nat, k: Nat) -> Real:
    return mk(k, ps(gd(i, 0)), gd(i, 1), gd(i, 2), gd(i, 3)) + (gd(i, 4) if k == 4 else 0)

M = dn(3)
nph = dn(4)
ne = nph + dn(5)
nh = dn(6)
nv = dn(7) + 1
nmu = dn(8)
def ci(c: Nat, i: Nat) -> Nat: ...
def pdd(c: Nat, i: Nat) -> Real: ...
def fd(c: Nat, A: Nat, i: Nat) -> Real: ...
def cD(c: Nat, i: Nat, p: Nat) -> Real: ...
def cpar(c: Nat, k: Nat) -> Real: ...
def vd(t: Nat, k: Nat) -> Real: ...
def tl(c: Nat, t: Nat, k: Nat) -> Nat: ...
def tcd(c: Nat, t: Nat) -> Real: ...
def gc(c: Nat, A: Nat, t: Nat) -> Real: ...
def fm(c: Nat, m: Nat, p: Nat) -> Real: ...
def th(c: Nat) -> Real:
    return ps(cpar(c, 0))
def dP(c: Nat) -> Real:
    return ps(cpar(c, 1))
def va(t: Nat) -> Real:
    return ps(vd(t, 0))
def vc(t: Nat) -> Real:
    return ps(vd(t, 1))
def iv(c: Nat, t: Nat) -> Nat:
    return min(tl(c, t, 2), dn(7))
def tc(c: Nat, t: Nat) -> Real:
    return max(tcd(c, t), 0)
@table(3, nh)
def tw(c: Nat, t: Nat) -> Real:
    return vc(iv(c, t))
@table(3, nh)
def tx(c: Nat, t: Nat) -> Real:
    return tc(c, t) + va(iv(c, t))
@table(3, ne, ne)
def cS(c: Nat, i: Nat, j: Nat) -> Real:
    return ov(gp(ci(c, i), 0) + gp(ci(c, j), 0), gp(ci(c, i), 1) + gp(ci(c, j), 1), gp(ci(c, i), 2) + gp(ci(c, j), 2), gp(ci(c, i), 3) + gp(ci(c, j), 3), gp(ci(c, i), 4) + gp(ci(c, j), 4))
def pz(c: Nat, i: Nat) -> Real:
    return pdd(c, i) if i < nph else 0
@table(3)
def nrm(c: Nat) -> Real:
    return sum((pz(c, i) * sum((pz(c, j) * cS(c, i, j)) for j in range(ne))) for i in range(ne))
assert all((0 < nrm(c)) for c in range(3))
@table(3, ne)
def pc(c: Nat, i: Nat) -> Real:
    return pz(c, i) / sqrt(nrm(c))
@table(3, M)
def prj(c: Nat, A: Nat) -> Real:
    return sum((fd(c, A, i) * sum((pc(c, j) * cS(c, i, j)) for j in range(ne))) for i in range(ne))
@table(3, M + 1, ne)
def fc(c: Nat, A: Nat, i: Nat) -> Real:
    return pc(c, i) if A == M else fd(c, A, i) - prj(c, A) * pc(c, i)
@table(3, M, ne)
def cS1(c: Nat, B: Nat, i: Nat) -> Real:
    return sum((fc(c, B, j) * cS(c, i, j)) for j in range(ne))
def cSS(c: Nat, A: Nat, B: Nat) -> Real:
    return sum((fc(c, A, i) * cS1(c, B, i)) for i in range(ne))
assert all((psd(M, lambda A, B: (1 if A == B else 0) - cSS(c, A, B))) for c in range(3))
@table(3, M + 1, ne)
def gi(c: Nat, i: Nat, a: Nat) -> Real:
    return sum((cD(c, i, p) * fc(c, p, a)) for p in range(M + 1))
@table(3, ne, ne)
def cK0(c: Nat, a: Nat, b: Nat) -> Real:
    return hk(c, gp(ci(c, a), 0), gp(ci(c, a), 1), gp(ci(c, a), 2), gp(ci(c, a), 3), gp(ci(c, a), 4), gp(ci(c, b), 0), gp(ci(c, b), 1), gp(ci(c, b), 2), gp(ci(c, b), 3), gp(ci(c, b), 4))
@table(3, M + 1, ne)
def cK1(c: Nat, j: Nat, a: Nat) -> Real:
    return sum((gi(c, j, b) * cK0(c, a, b)) for b in range(ne))
def cKK(c: Nat, i: Nat, j: Nat) -> Real:
    return sum((gi(c, i, a) * cK1(c, j, a)) for a in range(ne))
assert all((psd(M + 1, lambda A, B: (1 if A == B else 0) - cKK(c, A, B))) for c in range(3))
@table(3, M, M)
def cB(c: Nat, p: Nat, q: Nat) -> Real:
    return th(c) * sum((cD(c, i, p) * cD(c, i, q)) for i in range(M + 1))
@table(3, M, M)
def ff(c: Nat, p: Nat, q: Nat) -> Real:
    return sum((fm(c, m, p) * fm(c, m, q)) for m in range(nmu))
# Symmetric: only the lower triangle is tabulated.
def cG0_f(c: Nat, t: Nat, u: Nat) -> Real:
    return sum((sum((tw(c, t) * jg(gp(tl(c, t, b), 0) + gp(tl(c, u, d), 0), gp(tl(c, t, b), 1) + gp(tl(c, u, d), 1), gp(tl(c, t, b), 2) + gp(tl(c, u, d), 2), gp(tl(c, t, b), 3) + gp(tl(c, u, d), 3), gp(tl(c, t, b), 4) + gp(tl(c, u, d), 4), gp(tl(c, t, 1 - b), 0) + gp(tl(c, u, 1 - d), 0), gp(tl(c, t, 1 - b), 1) + gp(tl(c, u, 1 - d), 1), gp(tl(c, t, 1 - b), 2) + gp(tl(c, u, 1 - d), 2), gp(tl(c, t, 1 - b), 3) + gp(tl(c, u, 1 - d), 3), gp(tl(c, t, 1 - b), 4) + gp(tl(c, u, 1 - d), 4), tc(c, t) + tc(c, u) + va(iv(c, t))) if iv(c, t) == iv(c, u) else 0) for d in range(2))) for b in range(2))
@table(3, nh, nh)
def cG0_l(c: Nat, t: Nat, u: Nat) -> Real:
    return cG0_f(c, t, u) if u <= t else 0
def cG0(c: Nat, t: Nat, u: Nat) -> Real:
    return cG0_l(c, max(t, u), min(t, u))
# Symmetric: only the lower triangle is tabulated.
def cT0_f(c: Nat, t: Nat, u: Nat) -> Real:
    return sum((tw(c, t) * sum((tw(c, u) * tk(c, gp(tl(c, t, b), 0), gp(tl(c, t, b), 1), gp(tl(c, t, b), 2), gp(tl(c, t, b), 3), gp(tl(c, t, b), 4), gp(tl(c, u, d), 0), gp(tl(c, u, d), 1), gp(tl(c, u, d), 2), gp(tl(c, u, d), 3), gp(tl(c, u, d), 4), gp(tl(c, t, 1 - b), 0) + gp(tl(c, u, 1 - d), 0), gp(tl(c, t, 1 - b), 1) + gp(tl(c, u, 1 - d), 1), gp(tl(c, t, 1 - b), 2) + gp(tl(c, u, 1 - d), 2), gp(tl(c, t, 1 - b), 3) + gp(tl(c, u, 1 - d), 3), gp(tl(c, t, 1 - b), 4) + gp(tl(c, u, 1 - d), 4), tx(c, t), tx(c, u))) for d in range(2))) for b in range(2))
@table(3, nh, nh)
def cT0_l(c: Nat, t: Nat, u: Nat) -> Real:
    return cT0_f(c, t, u) if u <= t else 0
def cT0(c: Nat, t: Nat, u: Nat) -> Real:
    return cT0_l(c, max(t, u), min(t, u))
@table(3, nh, 2, nph, 5)
def hp(c: Nat, t: Nat, b: Nat, i: Nat, k: Nat) -> Real:
    return cv(k, gp(tl(c, t, b), 0) + gp(ci(c, i), 0), gp(tl(c, t, b), 1) + gp(ci(c, i), 1), gp(tl(c, t, b), 2) + gp(ci(c, i), 2), gp(tl(c, t, b), 3) + gp(ci(c, i), 3), gp(tl(c, t, b), 4) + gp(ci(c, i), 4), tx(c, t)) + gp(tl(c, t, 1 - b), k)
# Symmetric: only the lower triangle is tabulated.
def cH0_f(c: Nat, t: Nat, u: Nat) -> Real:
    return sum((tw(c, t) * sum((pc(c, i) * sum((tw(c, u) * sum((pc(c, j) * ov(hp(c, t, b, i, 0) + hp(c, u, d, j, 0), hp(c, t, b, i, 1) + hp(c, u, d, j, 1), hp(c, t, b, i, 2) + hp(c, u, d, j, 2), hp(c, t, b, i, 3) + hp(c, u, d, j, 3), hp(c, t, b, i, 4) + hp(c, u, d, j, 4))) for j in range(nph))) for d in range(2))) for i in range(nph))) for b in range(2))
@table(3, nh, nh)
def cH0_l(c: Nat, t: Nat, u: Nat) -> Real:
    return cH0_f(c, t, u) if u <= t else 0
def cH0(c: Nat, t: Nat, u: Nat) -> Real:
    return cH0_l(c, max(t, u), min(t, u))
@table(3, M + 1, nh)
def cG1(c: Nat, B: Nat, t: Nat) -> Real:
    return sum((gc(c, B, u) * cG0(c, t, u)) for u in range(nh))
@table(3, M + 1, nh)
def cT1(c: Nat, B: Nat, t: Nat) -> Real:
    return sum((gc(c, B, u) * cT0(c, t, u)) for u in range(nh))
@table(3, M + 1, nh)
def cH1(c: Nat, B: Nat, t: Nat) -> Real:
    return sum((gc(c, B, u) * cH0(c, t, u)) for u in range(nh))
@table(3, ne, nh)
def hf0(c: Nat, a: Nat, t: Nat) -> Real:
    return sum((tw(c, t) * sum((pc(c, i) * ov(gp(ci(c, a), 0) + hp(c, t, b, i, 0), gp(ci(c, a), 1) + hp(c, t, b, i, 1), gp(ci(c, a), 2) + hp(c, t, b, i, 2), gp(ci(c, a), 3) + hp(c, t, b, i, 3), gp(ci(c, a), 4) + hp(c, t, b, i, 4))) for i in range(nph))) for b in range(2))
@table(3, M + 1, ne)
def hf1(c: Nat, A: Nat, a: Nat) -> Real:
    return sum((gc(c, A, t) * hf0(c, a, t)) for t in range(nh))
@table(3, M + 1, M + 1)
def hf(c: Nat, A: Nat, p: Nat) -> Real:
    return sum((fc(c, p, a) * hf1(c, A, a)) for a in range(ne))
def cG(c: Nat, A: Nat, B: Nat) -> Real:
    return sum((gc(c, A, t) * cG1(c, B, t)) for t in range(nh))
def cRP(c: Nat, A: Nat, B: Nat) -> Real:
    return sum((gc(c, A, t) * cH1(c, B, t)) for t in range(nh)) - sum((hf(c, A, p) * hf(c, B, p)) for p in range(M + 1))
def cH(c: Nat, A: Nat, p: Nat) -> Real:
    return 2 * hf(c, A, p) if p < M else hf(c, A, p)
@table(3, M + 1, M + 1)
def cG2(c: Nat, A: Nat, B: Nat) -> Real:
    return cG(c, A, B) + 4 / dP(c) * cRP(c, A, B)
@table(3, ne, ne, nh)
def cX0(c: Nat, a: Nat, e: Nat, t: Nat) -> Real:
    return sum((tw(c, t) * tk(c, gp(ci(c, a), 0), gp(ci(c, a), 1), gp(ci(c, a), 2), gp(ci(c, a), 3), gp(ci(c, a), 4), gp(tl(c, t, d), 0), gp(tl(c, t, d), 1), gp(tl(c, t, d), 2), gp(tl(c, t, d), 3), gp(tl(c, t, d), 4), gp(ci(c, e), 0) + gp(tl(c, t, 1 - d), 0), gp(ci(c, e), 1) + gp(tl(c, t, 1 - d), 1), gp(ci(c, e), 2) + gp(tl(c, t, 1 - d), 2), gp(ci(c, e), 3) + gp(tl(c, t, 1 - d), 3), gp(ci(c, e), 4) + gp(tl(c, t, 1 - d), 4), 0, tx(c, t))) for d in range(2))
@table(3, ne, ne, M + 1)
def cX1(c: Nat, a: Nat, e: Nat, A: Nat) -> Real:
    return sum((gc(c, A, t) * cX0(c, a, e, t)) for t in range(nh))
@table(3, M + 1, M + 1, ne)
def cX2(c: Nat, A: Nat, r: Nat, a: Nat) -> Real:
    return sum((fc(c, r, e) * cX1(c, a, e, A)) for e in range(ne))
@table(3, M + 1, M + 1, M + 1)
def cX3(c: Nat, A: Nat, i: Nat, r: Nat) -> Real:
    return sum((gi(c, i, a) * cX2(c, A, r, a)) for a in range(ne))
@table(3, M + 1, M, M)
def Fv(c: Nat, A: Nat, p: Nat, r: Nat) -> Real:
    return sum((cD(c, i, p) * cX3(c, A, i, r)) for i in range(M + 1))
@table(3, M + 1, M + 1)
def cR(c: Nat, A: Nat, B: Nat) -> Real:
    return sum((gc(c, A, t) * cT1(c, B, t)) for t in range(nh)) - sum((sum((cX3(c, A, i, r) * cX3(c, B, i, r)) for r in range(M + 1))) for i in range(M + 1))

def cmd(c: Nat, A: Nat, B: Nat) -> Real: ...
def el(i: Nat) -> Real: ...
def li(c: Nat, n: Nat) -> Nat: ...
def hm(c: Nat, k: Nat, j: Nat) -> Nat: ...
def hd(h: Nat, k: Nat) -> Nat: ...
def hN(d: Nat) -> Nat: ...
def hwd(h: Nat, p: Nat) -> Real: ...
def hBd(s: Nat, k: Nat) -> Real: ...
def hzd(s: Nat, p: Nat) -> Real: ...
def cm(c: Nat, A: Nat, B: Nat) -> Real:
    return cmd(c, max(A, B), min(A, B))
def hB(h: Nat, d: Nat, p: Nat, q: Nat) -> Real:
    return hBd(hd(h, 3) + d, max(p, q) * (max(p, q) + 1) // 2 + min(p, q))
def hz(h: Nat, d: Nat, p: Nat) -> Real:
    return hzd(hd(h, 3) + d, p)
@table(hN(0), M, M)
def hw(h: Nat, p: Nat, q: Nat) -> Real:
    return ps(hwd(h, p)) / (ps(hwd(h, p)) + ps(hwd(h, q)))
def F0(c: Nat, l: Nat, A: Nat, p: Nat, q: Nat) -> Real:
    return el(l) * Fv(c, A, p, q) + ff(c, p, q) / 2 if A == M else el(l) * Fv(c, A, p, q)
@table(hN(0), M, M)
def cB_0(h: Nat, p: Nat, q: Nat) -> Real:
    return hB(h, 0, p, q)
def cY_0(h: Nat, A: Nat, p: Nat, q: Nat) -> Real:
    return F0(hd(h, 0), hd(h, 2), A, p, q)
@table(hN(0), M + 1, M, M)
def cF_0(h: Nat, A: Nat, p: Nat, q: Nat) -> Real:
    return (cY_0(h, A, p, q) + cY_0(h, A, q, p)) * hw(h, p, q)
@table(hN(0), M + 1, M, M)
def cT_0(h: Nat, A: Nat, p: Nat, r: Nat) -> Real:
    return sum((cB_0(h, p, q) * cF_0(h, A, q, r)) for q in range(M))
# Symmetric: only the lower triangle is tabulated.
def cQ_0_f(h: Nat, A: Nat, C: Nat) -> Real:
    return sum((sum((cF_0(h, A, p, r) * cT_0(h, C, p, r)) for r in range(M))) for p in range(M))
@table(hN(0), M + 1, M + 1)
def cQ_0_l(h: Nat, A: Nat, C: Nat) -> Real:
    return cQ_0_f(h, A, C) if C <= A else 0
def cQ_0(h: Nat, A: Nat, C: Nat) -> Real:
    return cQ_0_l(h, max(A, C), min(A, C))
@table(hN(1), M, M)
def cB_1(h: Nat, p: Nat, q: Nat) -> Real:
    return hB(h, 1, p, q)
@table(hN(1), M + 1, M, M)
def cY_1(h: Nat, A: Nat, p: Nat, q: Nat) -> Real:
    return cY_0(h, A, p, q) if A == M else cY_0(h, A, p, q) - real(0 + 1) * sum((cF_0(h, p, r, A) * cT_0(h, M, r, q)) for r in range(M))
# Left out here: 354 repetitive lines, which define cF_1, cT_1, cQ_1_f, cQ_1_l, cQ_1, cB_2, cY_2, cF_2, cT_2, cQ_2_f, cQ_2_l, cQ_2 and more.

def cF(h: Nat, d: Nat, A: Nat, p: Nat, q: Nat) -> Real:
    return cF_0(h, A, p, q) if d == 0 else cF_1(h, A, p, q) if d == 1 else cF_2(h, A, p, q) if d == 2 else cF_3(h, A, p, q) if d == 3 else cF_4(h, A, p, q) if d == 4 else cF_5(h, A, p, q) if d == 5 else cF_6(h, A, p, q) if d == 6 else cF_7(h, A, p, q) if d == 7 else cF_8(h, A, p, q) if d == 8 else cF_9(h, A, p, q) if d == 9 else cF_10(h, A, p, q) if d == 10 else cF_11(h, A, p, q) if d == 11 else cF_12(h, A, p, q) if d == 12 else cF_13(h, A, p, q) if d == 13 else cF_14(h, A, p, q) if d == 14 else cF_15(h, A, p, q) if d == 15 else cF_16(h, A, p, q) if d == 16 else cF_17(h, A, p, q) if d == 17 else cF_18(h, A, p, q) if d == 18 else 0
def cT(h: Nat, d: Nat, A: Nat, p: Nat, q: Nat) -> Real:
    return cT_0(h, A, p, q) if d == 0 else cT_1(h, A, p, q) if d == 1 else cT_2(h, A, p, q) if d == 2 else cT_3(h, A, p, q) if d == 3 else cT_4(h, A, p, q) if d == 4 else cT_5(h, A, p, q) if d == 5 else cT_6(h, A, p, q) if d == 6 else cT_7(h, A, p, q) if d == 7 else cT_8(h, A, p, q) if d == 8 else cT_9(h, A, p, q) if d == 9 else cT_10(h, A, p, q) if d == 10 else cT_11(h, A, p, q) if d == 11 else cT_12(h, A, p, q) if d == 12 else cT_13(h, A, p, q) if d == 13 else cT_14(h, A, p, q) if d == 14 else cT_15(h, A, p, q) if d == 15 else cT_16(h, A, p, q) if d == 16 else cT_17(h, A, p, q) if d == 17 else cT_18(h, A, p, q) if d == 18 else 0
def cQ(h: Nat, d: Nat, A: Nat, C: Nat) -> Real:
    return cQ_0(h, A, C) if d == 0 else cQ_1(h, A, C) if d == 1 else cQ_2(h, A, C) if d == 2 else cQ_3(h, A, C) if d == 3 else cQ_4(h, A, C) if d == 4 else cQ_5(h, A, C) if d == 5 else cQ_6(h, A, C) if d == 6 else cQ_7(h, A, C) if d == 7 else cQ_8(h, A, C) if d == 8 else cQ_9(h, A, C) if d == 9 else cQ_10(h, A, C) if d == 10 else cQ_11(h, A, C) if d == 11 else cQ_12(h, A, C) if d == 12 else cQ_13(h, A, C) if d == 13 else cQ_14(h, A, C) if d == 14 else cQ_15(h, A, C) if d == 15 else cQ_16(h, A, C) if d == 16 else cQ_17(h, A, C) if d == 17 else cQ_18(h, A, C) if d == 18 else 0
def cC1(h: Nat, d: Nat, A: Nat, C: Nat, k: Real) -> Real:
    return cQ(h, d, A, C) + (2 * sum((hz(h, d, p) * cF(h, d, A, p, C)) for p in range(M)) + ((k - 1) * cQ(h, d, A, C) if A < M else 0) if C < M else 0)
def cC2(h: Nat, d: Nat, A: Nat, C: Nat) -> Real:
    return (sum((cF(h, d, M, p, A) * cT(h, d, M, p, C)) for p in range(M)) if A < M else 0) if C < M else 0
@table(hN(0), 19, M + 1, M + 1)
def cC(h: Nat, d: Nat, A: Nat, C: Nat) -> Real:
    return real(d) * cC1(h, d - 1, A, C, real(hd(h, 1) - (d - 1) - 1)) + real(d) * (real(d) - 1) * cC2(h, d - 2, A, C) if d < hd(h, 1) else 0
def cN(c: Nat, A: Nat, C: Nat, l: Real, n: Real, d: Real, f: Real) -> Real:
    return cm(c, A, C) + d * (2 * l * cH(c, A, C) - l ** 2 * (cG2(c, A, C) + (n - d) / th(c) * cR(c, A, C))) - ((d * ff(c, A, C) + f * cB(c, A, C) if A < M else 0) if C < M else 0)
def cN2(h: Nat, n: Nat, j: Nat, d: Nat, A: Nat, C: Nat) -> Real:
    return cN(hd(h, 0), A, C, el(hd(h, 2)), real(n), real(d), 0 if j == 0 else real(j) / (real(n) - real(d) - 1)) + (hz(h, d, M) if A == C else 0) + (((hz(h, d, M + 1) - hz(h, d, M) if A == C else 0) if A < M else 0) if C < M else 0) - cC(h, d, A, C)
def cbl(h: Nat, n: Nat, j: Nat, d: Nat, A: Nat, C: Nat) -> Real:
    return (cN2(h, n, j, d, A, C) if C < M + 1 else 0) if A < M + 1 else ((2.0 if C == A - (M + 1) else 0) if C < M else 2 * hz(h, d, A - (M + 1))) if C < M + 1 else hB(h, d, A - (M + 1), C - (M + 1))
assert all((all((all((hd(hm(c, k, j), 0) == c and hd(hm(c, k, j), 1) == k and hd(hm(c, k, j), 2) == li(c, k + j)) for c in range(3))) for j in range(20 - k))) for k in range(20))
assert all((all((all((all((real(d) * hz(hm(c, k, j), d - 1, M) + (real(k) - real(d)) * hz(hm(c, k, j), d, M + 1) <= -cpar(c, 3) + (cpar(c, 2) - real(d) * dP(c)) * real(j)) for d in range(k + 1))) for c in range(3))) for j in range(20 - k))) for k in range(20))
assert all((all((all((all((psd(M + 1 + M, lambda A, C: cbl(hm(c, k, j), k + j, j, d, A, C))) for d in range(k))) for c in range(3))) for j in range(20 - k))) for k in range(20))

nw = dn(9) + 1
nx = dn(12)
def wd(t: Nat, k: Nat) -> Real: ...
def sdd(s: Nat, k: Nat) -> Real: ...
def sn(s: Nat) -> Nat: ...
def sti(s: Nat) -> Nat: ...
def ui(c: Nat, a: Nat) -> Nat: ...
def ud(c: Nat, m: Nat, a: Nat) -> Real: ...

def xd(c: Nat, t: Nat, k: Nat) -> Real: ...
def nu(c: Nat) -> Nat:
    return dn(11) if c < 3 else dn(10)
def zn(c: Nat) -> Real:
    return real(5 if c == 0 else 4 if c == 1 else 7 if c == 2 else 1)
def rn(c: Nat, k: Nat) -> Real:
    return 0.0 if k == 0 else (-1.903 if c == 3 else 1.903 if c == 4 else 0.0) if k == 1 else -3.365 if c == 0 else 0.131 if c == 1 else 2.955 if c == 2 else 4.863 if c == 5 else -4.623
def sd(s: Nat, k: Nat) -> Real:
    return (rn(sn(s), k) if sn(s) < 6 else sdd(s, k)) if k < 3 else sdd(s, k)
def wa(t: Nat) -> Real:
    return ps(wd(t, 0))
def wc(t: Nat) -> Real:
    return ps(wd(t, 1))
def sT(s: Nat) -> Nat:
    return min(sti(s), dn(9))
def sw(s: Nat) -> Real:
    return max(sd(s, 3), 0)
def cld(a: Real, s: Real, n: Real) -> Real:
    return exp(-(a / (1 + a * s)) * n) / sqrt(1 + a * s) ** 3
@table(dn(13), dn(13))
def sG(s: Nat, u: Nat) -> Real:
    return wc(sT(s)) * cld(wa(sT(s)), sw(s) + sw(u), ((sd(s, 0) - sd(u, 0)) ** 2 + (sd(s, 1) - sd(u, 1)) ** 2 + (sd(s, 2) - sd(u, 2)) ** 2)) if sT(s) == sT(u) else 0
@table(dn(13), 5)
def sg(s: Nat, k: Nat) -> Real:
    return mk(k, wa(sT(s)) / (1 + wa(sT(s)) * sw(s)), sd(s, 0), sd(s, 1), sd(s, 2))
@table(dn(13))
def sc(s: Nat) -> Real:
    return wc(sT(s)) / sqrt(1 + wa(sT(s)) * sw(s)) ** 3
def uc(c: Nat, m: Nat, a: Nat) -> Real:
    return ud(c, m, a) * sc(ui(c, a))
def uG(c: Nat, m: Nat, d: Nat, n: Nat) -> Real:
    return sum((ud(c, m, a) * sum((ud(d, n, b) * sG(ui(c, a), ui(d, b))) for b in range(nu(d)))) for a in range(nu(c)))
def ub(c: Nat, m: Nat) -> Real:
    return uG(c, m, 3, 0) / 19
assert psd(3 * nmu, lambda i, j: (1 if i == j else 0) - uG(i // nmu, i % nmu, j // nmu, j % nmu))
def wP(k: Nat, r: Real, R: Real) -> Real:
    return qm_below_poles(0, 1, 8, r, R, k) + sum((rg(k, -wc(t), wa(t), r, R)) for t in range(nw)) + sum((rg(k, -(2 * vc(t)), va(t), r, R)) for t in range(nv))
assert all((-dr(1) <= (wP( 0, ms(i), ms(i + 1)) + sum((min(0, wP( o + 1, ms(i), ms(i + 1)))) for o in range(8)))) for i in range(NM))
def xc(c: Nat, t: Nat) -> Real:
    return xd(c, t, 1)
@table(3, nx, 5)
def xg(c: Nat, t: Nat, k: Nat) -> Real:
    return mk(k, ps(xd(c, t, 0)), rn(c, 0), rn(c, 1), rn(c, 2))
@table(3, ne, ne)
def xO0(c: Nat, i: Nat, j: Nat) -> Real:
    return sum((xc(c, s) * sum((xc(c, t) * ov(xg(c, s, 0) + gp(ci(c, i), 0) + (xg(c, t, 0) + gp(ci(c, j), 0)), xg(c, s, 1) + gp(ci(c, i), 1) + (xg(c, t, 1) + gp(ci(c, j), 1)), xg(c, s, 2) + gp(ci(c, i), 2) + (xg(c, t, 2) + gp(ci(c, j), 2)), xg(c, s, 3) + gp(ci(c, i), 3) + (xg(c, t, 3) + gp(ci(c, j), 3)), xg(c, s, 4) + gp(ci(c, i), 4) + (xg(c, t, 4) + gp(ci(c, j), 4)))) for t in range(nx))) for s in range(nx))
@table(3, M + 1, M + 1)
def xO(c: Nat, p: Nat, q: Nat) -> Real:
    return sum((fc(c, p, i) * sum((fc(c, q, j) * xO0(c, i, j)) for j in range(ne))) for i in range(ne))
def fz(c: Nat, m: Nat, A: Nat) -> Real:
    return fm(c, m, A) if A < M else 0
def ac(c: Nat, m: Nat, A: Nat, p: Nat) -> Real:
    return (fz(c, m, A) if p == M else 0) - (fz(c, m, p) if A == M else 0)
@table(3, nmu, M + 1, M + 1)
def aO1(c: Nat, m: Nat, B: Nat, p: Nat) -> Real:
    return sum((ac(c, m, B, q) * xO(c, p, q)) for q in range(M + 1))
def aO(c: Nat, m: Nat, A: Nat, B: Nat) -> Real:
    return sum((ac(c, m, A, p) * aO1(c, m, B, p)) for p in range(M + 1))
@table(3, M, dn(11))
def eu(c: Nat, A: Nat, a: Nat) -> Real:
    return sum((fm(c, m, A) * uc(c, m, a)) for m in range(nmu))
def yn(c: Nat, t: Nat) -> Nat:
    return nph if t < nu(c) else ne
def ys(c: Nat, t: Nat) -> Nat:
    return ui(c, t if t < nu(c) else t - nu(c))
@table(3, 2 * dn(11), ne)
def yc(c: Nat, t: Nat, i: Nat) -> Real:
    return pc(c, i) if t < nu(c) else sum((eu(c, p, t - nu(c)) * fc(c, p, i)) for p in range(M))
@table(3, 2 * dn(11), ne, 5)
def yg(c: Nat, t: Nat, i: Nat, k: Nat) -> Real:
    return sg(ys(c, t), k) + gp(ci(c, i), k)
# Symmetric: only the lower triangle is tabulated.
def yG_f(c: Nat, t: Nat, u: Nat) -> Real:
    return sum((yc(c, t, i) * sum((yc(c, u, j) * ov(yg(c, t, i, 0) + yg(c, u, j, 0), yg(c, t, i, 1) + yg(c, u, j, 1), yg(c, t, i, 2) + yg(c, u, j, 2), yg(c, t, i, 3) + yg(c, u, j, 3), yg(c, t, i, 4) + yg(c, u, j, 4))) for j in range(yn(c, u)))) for i in range(yn(c, t)))
@table(3, 2 * dn(11), 2 * dn(11))
def yG_l(c: Nat, t: Nat, u: Nat) -> Real:
    return yG_f(c, t, u) if u <= t else 0
def yG(c: Nat, t: Nat, u: Nat) -> Real:
    return yG_l(c, max(t, u), min(t, u))
@table(3, ne, 2 * dn(11))
def yE(c: Nat, i: Nat, u: Nat) -> Real:
    return sum((yc(c, u, j) * ov(gp(ci(c, i), 0) + yg(c, u, j, 0), gp(ci(c, i), 1) + yg(c, u, j, 1), gp(ci(c, i), 2) + yg(c, u, j, 2), gp(ci(c, i), 3) + yg(c, u, j, 3), gp(ci(c, i), 4) + yg(c, u, j, 4))) for j in range(yn(c, u)))
def ec(c: Nat, A: Nat, a: Nat) -> Real:
    return eu(c, A, a) if A < M else -1
def ei(c: Nat, A: Nat, a: Nat) -> Nat:
    return a if A < M else nu(c) + a
@table(3, M + 1, M + 1)
def eF(c: Nat, A: Nat, p: Nat) -> Real:
    return sum((fc(c, p, i) * sum((ec(c, A, a) * yE(c, i, ei(c, A, a))) for a in range(nu(c)))) for i in range(ne))
def eG(c: Nat, A: Nat, B: Nat) -> Real:
    return sum((ec(c, A, a) * sum((ec(c, B, b) * yG(c, ei(c, A, a), ei(c, B, b))) for b in range(nu(c)))) for a in range(nu(c))) - sum((eF(c, A, p) * eF(c, B, p)) for p in range(M + 1))
def dH(c: Nat) -> Real:
    return ps(cpar(c, 4))
@table(3, M + 1, M + 1)
def Hm(c: Nat, A: Nat, B: Nat) -> Real:
    return eF(c, A, B) + 1 / (4 * dH(c)) * eG(c, A, B) + sum((aO(c, m, A, B)) for m in range(nmu)) / 2

ENN = sum((sum((zn(a) * zn(b) / sqrt(sum(((rn(a, k) - rn(b, k)) ** 2) for k in range(3)))) for b in range(a))) for a in range(6))
def kin(g0: Real, g1: Real, g2: Real, g3: Real, h0: Real, h1: Real, h2: Real, h3: Real, s0: Real, s1: Real, s2: Real, s3: Real, s4: Real) -> Real:
    return (2 * (g1 * h1 + g2 * h2 + g3 * h3) + (g0 * h0 * (3 + 2 * (s1 ** 2 + s2 ** 2 + s3 ** 2) / s0) - 2 * (g0 * (h1 * s1 + h2 * s2 + h3 * s3) + h0 * (g1 * s1 + g2 * s2 + g3 * s3))) / s0) * ov(s0, s1, s2, s3, s4)
ELO = ENN - uG(3, 0, 3, 0) / 2 - 19 * (sum((wc(t)) for t in range(nw)) / 2 + dr(0)) - 171 * dr(1) + sum((cpar(c, 3)) for c in range(3))

def r_n(f: Nat) -> Nat: ...
def r_d(f: Nat, t: Nat, k: Nat) -> Real: ...
def r_p(e: Nat, k: Nat) -> Real: ...
def r_od(t: Nat) -> Nat: ...
r_co = ps(dr(2))
r_he = ps(dr(3))
r_xe = ps(dr(4))
r_t2 = ps(dr(5))
r_tr = ps(dr(6))
r_k0 = 1 - 152 * r_he - 3 * r_co
r_c0 = dr(0) - 12 * r_co
def r_o(t: Nat) -> Nat:
    return min(r_od(t), 2)
def r_a(f: Nat, t: Nat) -> Real:
    return ps(r_d(f, t, 0))
def r_c(f: Nat, t: Nat) -> Real:
    return r_d(f, t, 1)
def r_lam(e: Nat) -> Real:
    return ps(r_p(e, 0))
def r_eta(e: Nat) -> Real:
    return ps(r_p(e, 1))
def r_r0(e: Nat) -> Real:
    return ps(r_p(e, 2))
@table(3)
def r_th(c: Nat) -> Real:
    return th(c) / (1 - r_xe)
@table(3, nx)
def r_xa(c: Nat, t: Nat) -> Real:
    return ps(xd(c, t, 0))
@table(3)
def r_xk(c: Nat) -> Real:
    return r_th(c) * kp(c) + (cpar(c, 2) + dH(c))
def r_G(f: Nat, k: Nat, s: Real, r: Real, R: Real) -> Real:
    return sum((rg(k, s * r_c(f, t), r_a(f, t), r, R)) for t in range(r_n(f)))
def r_S(f: Nat, k: Nat, s: Real, r: Real, R: Real) -> Real:
    return sum((qm_below_shell(s * r_c(f, t), r_a(f, t), 8, r, R, k)) for t in range(r_n(f)))
def r_X(c: Nat, k: Nat, s: Real, r: Real, R: Real) -> Real:
    return sum((rg(k, s * xc(c, t), r_xa(c, t), r, R)) for t in range(nx))
def r_O(e: Nat, k: Nat, s: Real, r: Real, R: Real) -> Real:
    return sum((rg(k, s * r_c(24, t), r_a(24, t), r, R) if r_o(t) == e else 0) for t in range(r_n(24)))
def r_Q(c: Nat, k: Nat, r: Real, R: Real) -> Real:
    return sum((sum((rs(k, -(xc(c, s) * xc(c, t) * (3 * r_th(c) * r_xa(c, t) + r_xk(c))), xc(c, s) * xc(c, t) * (2 * r_th(c) * r_xa(c, t) ** 2), r_xa(c, s) + r_xa(c, t), r, R)) for t in range(nx))) for s in range(nx))
def r_1(e: Nat, k: Nat, r: Real, R: Real) -> Real:
    return qm_below_poles(r_he * zn(e), -zn(e), 8, r, R, k) + sum((rg(k, uc(3, 0, a), sg(ui(3, a), 0), r, R) if sn(ui(3, a)) == e else 0) for a in range(nu(3))) + (r_Q(e, k, r, R) if e < 3 else 0) + r_G(6 + e, k, -1, r, R) + r_S(18 + e, k, -1, r, R) + r_G(12 + e, k, 1, r, R)
def r_2(e: Nat, k: Nat, r: Real, R: Real) -> Real:
    return r_G(6 + e, k, 1, r, R) + r_S(18 + e, k, 1, r, R) + r_G(e, k, -1, r, R)
def r_3(c: Nat, k: Nat, r: Real, R: Real) -> Real:
    return r_O(c, k, -1, r, R) + sum((sum((rg(k, -(r_th(c) * xc(c, s) * xc(c, t)), r_xa(c, s) + r_xa(c, t), r, R)) for t in range(nx))) for s in range(nx))
def r_4(e: Nat, k: Nat, r: Real, R: Real) -> Real:
    return r_G(e, k, r_lam(e), r, R) + r_G(6 + e, k, 1 - r_lam(e), r, R) + r_S(18 + e, k, 1 - r_lam(e), r, R) + r_G(12 + e, k, -1 - r_lam(e), r, R)
def r_5(e: Nat, k: Nat, r: Real, R: Real) -> Real:
    return r_O(e, k, 1, r, R)
def r_6(c: Nat, k: Nat, r: Real, R: Real) -> Real:
    return r_X(c, k, 1, r, R)
def r_7(c: Nat, k: Nat, r: Real, R: Real) -> Real:
    return r_X(c, k, -1, r, R)
assert r_xe < 1
assert all((sn(ui(3, a)) < 6) for a in range(nu(3)))
assert all((all((0 <= r_c(12 + e, t)) for t in range(r_n(12 + e)))) for e in range(6))
assert all((all((-r_co <= (r_1(e, 0, ms(i), ms(i + 1)) + sum((min(0, r_1(e, o + 1, ms(i), ms(i + 1)))) for o in range(8)))) for e in range(6))) for i in range(NM))
assert all((all((-r_co <= (r_2(e, 0, ms(i), ms(i + 1)) + sum((min(0, r_2(e, o + 1, ms(i), ms(i + 1)))) for o in range(8)))) for e in range(6))) for i in range(NM))
assert all((all((-r_co <= (r_3(e, 0, ms(i), ms(i + 1)) + sum((min(0, r_3(e, o + 1, ms(i), ms(i + 1)))) for o in range(8)))) for e in range(3))) for i in range(NM))
@table(NM, 3, 6)
def r_lo(i: Nat, j: Nat, e: Nat) -> Real:
    return (r_4(e, 0, ms(i), ms(i + 1)) + sum((min(0, r_4(e, o + 1, ms(i), ms(i + 1)))) for o in range(8))) + (1 - r_lam(e)) * r_co - r_eta(e) / (ms(i) ** 2 + r_r0(e)) if j == 0 else (r_5(e, 0, ms(i), ms(i + 1)) + sum((min(0, r_5(e, o + 1, ms(i), ms(i + 1)))) for o in range(8))) if j == 1 else -(max(-(r_6(e, 0, ms(i), ms(i + 1)) + sum((min(0, r_6(e, o + 1, ms(i), ms(i + 1)))) for o in range(8))), -(r_7(e, 0, ms(i), ms(i + 1)) + sum((min(0, r_7(e, o + 1, ms(i), ms(i + 1)))) for o in range(8)))) ** 4) if e < 3 else 0

n_p = dn(14)
def n_i(i: Nat) -> Nat: ...
def n_cl(y: Nat, i: Nat, j: Nat) -> Nat: ...
def n_ci(y: Nat, k: Nat, m: Nat) -> Nat: ...
def n_cn(y: Nat) -> Nat: ...
def n_C(e: Nat, i: Nat, a: Nat) -> Real: ...
@table(n_p, 5)
def n_g(i: Nat, k: Nat) -> Real:
    return gp(n_i(i), k)
def n_d(i: Nat, j: Nat) -> Real:
    return n_g(i, 1) * n_g(j, 1) + n_g(i, 2) * n_g(j, 2)
def n_v(y: Nat, k: Nat, i: Nat, j: Nat) -> Real:
    return n_g(i, 0) if k == 0 else n_g(j, 0) if k == 1 else n_g(i, 3) if k == 2 else n_g(j, 3) if k == 3 else n_d(i, i) if k == 4 else n_d(j, j) if k == 5 else n_d(i, j) if k == 6 else n_g(i, 2) + n_g(j, 2) if y == 1 else 0
assert all((all((all((n_cl(y, i, j) < n_cn(y)) for j in range(i + 1))) for i in range(n_p))) for y in range(2))
assert all((all((all((all((n_v(y, k, n_ci(y, 0, n_cl(y, i, j)), n_ci(y, 1, n_cl(y, i, j))) == n_v(y, k, i, j)) for k in range(8))) for y in range(2))) for j in range(i + 1))) for i in range(n_p))
@table(25, 64)
def n_a(f: Nat, t: Nat) -> Real:
    return r_a(f, t)
def n_b1(u: Real, z: Real, al: Real, be: Real) -> Real:
    return exp(z) * (be + al * (1.5 + z) * u) * (u * sqrt(u))
def n_b(D: Real, b: Real, al: Real, be: Real) -> Real:
    return n_b1(1 / D, b / D, al, be)
def n_L(f: Nat, D: Real, b: Real, al: Real, be: Real) -> Real:
    return sum((r_c(f, t) * n_b(D + n_a(f, t), b, al, be)) for t in range(r_n(f)))
def n_Q(f: Nat, D: Real, b: Real, al: Real, be: Real) -> Real:
    return sum((r_c(f, s) * (2 * sum((r_c(f, t) * n_b(D + (n_a(f, s) + n_a(f, t)), b, al, be)) for t in range(s)) + r_c(f, s) * n_b(D + (n_a(f, s) + n_a(f, s)), b, al, be))) for s in range(r_n(f)))
def n_W(e: Nat, w: Nat, D: Real, b: Real) -> Real:
    return n_b(D, b, 1, r_r0(e)) / r_eta(e) if w == 0 else n_L(e, D, b, 1, r_r0(e)) / r_eta(e) if w == 1 else n_L(e, D, b, 0, 1) / r_lam(e) + (1 - 1 / r_lam(e)) * (n_L(6 + e, D, b, 0, 1) + n_L(18 + e, D, b, 1, 0) + n_b(D, b, 0, r_co)) - (1 + 1 / r_lam(e)) * n_L(12 + e, D, b, 0, 1) - n_Q(e, D, b, 1, r_r0(e)) / r_eta(e)
def n_k1(v0: Real, v1: Real, v2: Real, v3: Real, v4: Real, v5: Real, v6: Real, s: Real, u: Real, z: Real, q: Real) -> Real:
    return (2 * (v6 + v2 * v3) + (v0 * v1 * (3 + 2 * z) - 2 * (v0 * (v6 + v5 + v3 * s) + v1 * (v4 + v6 + v2 * s))) * u) * exp(z + q) * (u * sqrt(u))
def n_k2(v0: Real, v1: Real, v2: Real, v3: Real, v4: Real, v5: Real, v6: Real, s: Real, u: Real, q: Real) -> Real:
    return n_k1(v0, v1, v2, v3, v4, v5, v6, s, u, (v4 + v5 + 2 * v6 + s * s) * u, q)
def n_k(v0: Real, v1: Real, v2: Real, v3: Real, v4: Real, v5: Real, v6: Real, q0: Real, q1: Real, q2: Real) -> Real:
    return n_k2(v0, v1, v2, v3, v4, v5, v6, v2 + v3 + q1, 1 / (v0 + v1 + q0), q2)
@table(64, 3)
def n_q(t: Nat, k: Nat) -> Real:
    return r_a(24, t) if k == 0 else r_a(24, t) * rn(r_o(t), 2) if k == 1 else -r_a(24, t) * rn(r_o(t), 2) ** 2
def n_FL(v0: Real, v1: Real, v2: Real, v3: Real, v4: Real, v5: Real, v6: Real) -> Real:
    return sum((r_c(24, t) * n_k(v0, v1, v2, v3, v4, v5, v6, n_q(t, 0), n_q(t, 1), n_q(t, 2))) for t in range(r_n(24)))
def n_FQ(v0: Real, v1: Real, v2: Real, v3: Real, v4: Real, v5: Real, v6: Real) -> Real:
    return sum((r_c(24, s) * (2 * sum((r_c(24, t) * n_k(v0, v1, v2, v3, v4, v5, v6, n_q(s, 0) + n_q(t, 0), n_q(s, 1) + n_q(t, 1), n_q(s, 2) + n_q(t, 2))) for t in range(s)) + r_c(24, s) * n_k(v0, v1, v2, v3, v4, v5, v6, n_q(s, 0) + n_q(s, 0), n_q(s, 1) + n_q(s, 1), n_q(s, 2) + n_q(s, 2)))) for s in range(r_n(24)))
def n_F(w: Nat, v0: Real, v1: Real, v2: Real, v3: Real, v4: Real, v5: Real, v6: Real) -> Real:
    return n_k(v0, v1, v2, v3, v4, v5, v6, 0, 0, 0) / r_t2 if w == 0 else n_FL(v0, v1, v2, v3, v4, v5, v6) / r_t2 if w == 1 else n_FL(v0, v1, v2, v3, v4, v5, v6) - n_FQ(v0, v1, v2, v3, v4, v5, v6) / r_t2
def n_V(e: Nat, w: Nat, v0: Real, v1: Real, v2: Real, v3: Real, v4: Real, v5: Real, v6: Real, v7: Real) -> Real:
    return n_W(e, w, v0 + v1, v4 + v5 + 2 * v6 + (v2 + v3 - (v0 + v1) * rn(e, 2)) ** 2 + (v0 + v1) * rn(e, 1) * ((v0 + v1) * rn(e, 1) - 2 * v7)) if e < 6 else n_F(w, v0, v1, v2, v3, v4, v5, v6)
def n_y(e: Nat) -> Nat:
    return 1 if e == 3 else 1 if e == 4 else 0
def n_U(e: Nat, w: Nat, i: Nat, j: Nat) -> Real:
    return n_V(e, w, n_v(n_y(e), 0, i, j), n_v(n_y(e), 1, i, j), n_v(n_y(e), 2, i, j), n_v(n_y(e), 3, i, j), n_v(n_y(e), 4, i, j), n_v(n_y(e), 5, i, j), n_v(n_y(e), 6, i, j), n_v(n_y(e), 7, i, j))
@table(dn(15), 7, 3)
def n_X(m: Nat, e: Nat, w: Nat) -> Real:
    return n_U(e, w, n_ci(n_y(e), 0, m), n_ci(n_y(e), 1, m)) if m < n_cn(n_y(e)) else 0
def n_P(e: Nat, i: Nat, j: Nat) -> Real:
    return P3 * exp(n_g(i, 4) + n_g(j, 4) + (2 * ((n_g(i, 2) + n_g(j, 2)) * rn(e, 1) + (n_g(i, 3) + n_g(j, 3)) * rn(e, 2)) - (n_g(i, 0) + n_g(j, 0)) * (rn(e, 1) ** 2 + rn(e, 2) ** 2) if e < 6 else 0))
def n_R0(e: Nat, w: Nat, i: Nat, j: Nat) -> Real:
    return n_P(e, i, j) * n_X(n_cl(n_y(e), i, j), e, w)
@table(7, 3, n_p, n_p)
def n_R(e: Nat, w: Nat, i: Nat, j: Nat) -> Real:
    return n_R0(e, w, i, j) if j <= i else n_R0(e, w, j, i)
@table(n_p, n_p)
def n_S(i: Nat, j: Nat) -> Real:
    return ov(n_g(i, 0) + n_g(j, 0), n_g(i, 1) + n_g(j, 1), n_g(i, 2) + n_g(j, 2), n_g(i, 3) + n_g(j, 3), n_g(i, 4) + n_g(j, 4))
@table(n_p, n_p)
def n_T(i: Nat, j: Nat) -> Real:
    return kin(n_g(i, 0), n_g(i, 1), n_g(i, 2), n_g(i, 3), n_g(j, 0), n_g(j, 1), n_g(j, 2), n_g(j, 3), n_g(i, 0) + n_g(j, 0), n_g(i, 1) + n_g(j, 1), n_g(i, 2) + n_g(j, 2), n_g(i, 3) + n_g(j, 3), n_g(i, 4) + n_g(j, 4))
@table(7, n_p, n_p)
def n_Z(e: Nat, j: Nat, a: Nat) -> Real:
    return 2 * n_R(e, 1, a, j) - sum((n_R(e, 0, a, b) * n_C(e, j, b)) for b in range(n_p))
@table(n_p, n_p)
def n_H(i: Nat, j: Nat) -> Real:
    return r_k0 * n_T(i, j) + r_c0 * n_S(i, j) + sum((n_R(e, 2, i, j) + sum((n_C(e, i, a) * n_Z(e, j, a)) for a in range(n_p))) for e in range(7))

def b_n(j: Nat) -> Nat: ...
def b_b(j: Nat, k: Nat, n: Nat) -> Real: ...
def b_t(j: Nat, k: Nat, n: Nat) -> Nat: ...
def b_gn(j: Nat, g: Nat) -> Nat: ...
def b_mk(j: Nat, g: Nat, t: Nat) -> Nat: ...
def b_np(j: Nat, e: Nat) -> Nat: ...
def b_pi(j: Nat, e: Nat, k: Nat, p: Nat) -> Nat: ...
def b_pc(j: Nat, e: Nat, k: Nat, p: Nat) -> Real: ...
def b_i(t: Nat) -> Nat: ...
def b_d(t: Nat) -> Real: ...
b_N = dn(17)
@table(b_N)
def b_a(t: Nat) -> Real:
    return ps(gd(b_i(t), 0))
@table(b_N, 3)
def b_P(t: Nat, k: Nat) -> Real:
    return gd(b_i(t), k + 1)
def b_g(t: Nat) -> Real:
    return ps(b_d(t))
@table(3, b_N)
def b_w(j: Nat, t: Nat) -> Real:
    return b_g(t) * b_a(t) if j == 0 else -b_g(t) if j == 1 else 0
def b_k(j: Nat) -> Real:
    return r_c0 - r_tr * kp(3) if j == 0 else r_k0 - r_tr - r_t2 if j == 1 else 1
def b_m(j: Nat, n: Nat, k: Nat) -> Real:
    return (b_b(j, k, n) + b_b(j, k + 3, n)) / 2
def b_h(j: Nat, n: Nat, k: Nat) -> Real:
    return (b_b(j, k + 3, n) - b_b(j, k, n)) / 2
def b_lo(d0: Real, d1: Real, d2: Real, h0: Real, h1: Real, h2: Real) -> Real:
    return (max(abs(d0) - h0, 0) ** 2 + max(abs(d1) - h1, 0) ** 2 + max(abs(d2) - h2, 0) ** 2)
def b_hi(d0: Real, d1: Real, d2: Real, h0: Real, h1: Real, h2: Real) -> Real:
    return ((abs(d0) + h0) ** 2 + (abs(d1) + h1) ** 2 + (abs(d2) + h2) ** 2)
def b_ex(x: Real) -> Real:
    return exp(x) - x
@table(3, dn(18))
def b_go(j: Nat, g: Nat) -> Real:
    return sum(((0 if j == 0 else b_w(j, t) * exp(-b_a(t) * b_lo(b_m(j, b_gn(j, g), 0) - b_P(t, 0), b_m(j, b_gn(j, g), 1) - b_P(t, 1), b_m(j, b_gn(j, g), 2) - b_P(t, 2), b_h(j, b_gn(j, g), 0), b_h(j, b_gn(j, g), 1), b_h(j, b_gn(j, g), 2)))) if b_mk(j, g, t) == 0 else 0) for t in range(b_N))
def b_be(j: Nat, e: Nat, p: Nat) -> Real:
    return 0 if b_pi(j, e, 1, p) == NM else b_pc(j, e, 1, p)
def b_q(j: Nat, n: Nat, e: Nat) -> Nat:
    return b_t(j, 3 + e, n)
def b_lf(j: Nat, n: Nat, g: Nat, m0: Real, m1: Real, m2: Real, h0: Real, h1: Real, h2: Real) -> Real:
    H = (h0 ** 2 + h1 ** 2 + h2 ** 2)
    @table(b_N)
    def w(t: Nat) -> Real:
        return 0 if b_mk(j, g, t) == 0 else b_w(j, t) * exp(-b_a(t) * ((m0 - b_P(t, 0)) ** 2 + (m1 - b_P(t, 1)) ** 2 + (m2 - b_P(t, 2)) ** 2))
    return b_k(j) + b_go(j, g) + sum((b_pc(j, e, 0, b_q(j, n, e)) + b_be(j, e, b_q(j, n, e)) * ((m0 - rn(e, 0)) ** 2 + (m1 - rn(e, 1)) ** 2 + (m2 - rn(e, 2)) ** 2) + min(b_be(j, e, b_q(j, n, e)), 0) * H) for e in range(6)) + sum((0 if b_mk(j, g, t) == 0 else w(t) * (1 - b_a(t) * H if j == 0 else b_ex(2 * b_a(t) * (abs(m0 - b_P(t, 0)) * h0 + abs(m1 - b_P(t, 1)) * h1 + abs(m2 - b_P(t, 2)) * h2)))) for t in range(b_N)) - 2 * (abs(sum((b_be(j, e, b_q(j, n, e)) * (m0 - rn(e, 0))) for e in range(6)) - sum((0 if b_mk(j, g, t) == 0 else w(t) * b_a(t) * (m0 - b_P(t, 0))) for t in range(b_N))) * h0 + abs(sum((b_be(j, e, b_q(j, n, e)) * (m1 - rn(e, 1))) for e in range(6)) - sum((0 if b_mk(j, g, t) == 0 else w(t) * b_a(t) * (m1 - b_P(t, 1))) for t in range(b_N))) * h1 + abs(sum((b_be(j, e, b_q(j, n, e)) * (m2 - rn(e, 2))) for e in range(6)) - sum((0 if b_mk(j, g, t) == 0 else w(t) * b_a(t) * (m2 - b_P(t, 2))) for t in range(b_N))) * h2)
assert all((all((abs(b_P(t, k)) <= 24) for k in range(3))) for t in range(b_N)) and all((all((abs(rn(e, k)) <= 24) for k in range(3))) for e in range(6))
assert all((all((all((b_pi(j, e, 0, p) < b_pi(j, e, 1, p) and b_pi(j, e, 1, p) <= NM and all((all((b_pc(j, e, 0, p) + b_be(j, e, p) * ms(b_pi(j, e, 0, p) + i + d) ** 2 <= r_lo(b_pi(j, e, 0, p) + i, j, e)) for d in range(2))) for i in range(b_pi(j, e, 1, p) - b_pi(j, e, 0, p)))) for p in range(b_np(j, e)))) for e in range(6))) for j in range(3))
assert all((all((b_b(j, k, b_n(j)) <= -64 and 64 <= b_b(j, k + 3, b_n(j))) for k in range(3)) and all((0 < b_np(j, e) and ms(b_pi(j, e, 0, 0)) <= 40 and b_pi(j, e, 1, 0) == NM) for e in range(6)) and 0 <= b_k(j) + sum((b_pc(j, e, 0, 0)) for e in range(6)) + sum((0 if j == 0 else b_w(j, t) * exp(-b_a(t) * 1600)) for t in range(b_N))) for j in range(3))
assert all((all((b_t(j, 0, n) == 0 or (0 < n and all((b_b(j, k, n - b_t(j, 0, n)) <= b_b(j, k, n) and b_b(j, k + 3, n) <= b_b(j, k + 3, n - 1) and ((k == b_t(j, 1, n) and b_b(j, k, n - 1) <= b_b(j, k + 3, n - b_t(j, 0, n))) or (b_b(j, k, n - 1) <= b_b(j, k, n) and b_b(j, k + 3, n) <= b_b(j, k + 3, n - b_t(j, 0, n))))) for k in range(3)))) for n in range(b_n(j) + 1))) for j in range(3))
assert all((all((b_n(j) < n or 0 < b_t(j, 0, n) or (all((b_b(j, k, b_gn(j, b_t(j, 2, n))) <= b_b(j, k, n) and b_b(j, k + 3, n) <= b_b(j, k + 3, b_gn(j, b_t(j, 2, n)))) for k in range(3)) and all((b_q(j, n, e) < b_np(j, e) and (b_pi(j, e, 0, b_q(j, n, e)) == 0 or ms(b_pi(j, e, 0, b_q(j, n, e))) ** 2 <= b_lo(b_m(j, n, 0) - rn(e, 0), b_m(j, n, 1) - rn(e, 1), b_m(j, n, 2) - rn(e, 2), b_h(j, n, 0), b_h(j, n, 1), b_h(j, n, 2))) and (b_pi(j, e, 1, b_q(j, n, e)) == NM or b_hi(b_m(j, n, 0) - rn(e, 0), b_m(j, n, 1) - rn(e, 1), b_m(j, n, 2) - rn(e, 2), b_h(j, n, 0), b_h(j, n, 1), b_h(j, n, 2)) <= ms(b_pi(j, e, 1, b_q(j, n, e))) ** 2)) for e in range(6)) and 0 <= b_lf(j, n, b_t(j, 2, n), b_m(j, n, 0), b_m(j, n, 1), b_m(j, n, 2), b_h(j, n, 0), b_h(j, n, 1), b_h(j, n, 2)))) for j in range(3))) for n in range(b_n(0) + b_n(1) + b_n(2) + 1))

z_1 = n_p + b_N
z_x = ne + dn(16)
z_n = z_1 + 3 * (M + 2)
z_2 = z_1 + 3 * z_x
def z_xi(c: Nat, i: Nat) -> Real: ...
def z_Y(r: Nat, i: Nat) -> Real: ...
z_e = ps(dr(7))
assert all((kd(c, 0, 0) == kd(4, 0, 0)) for c in range(3))
assert all((0 <= r_th(c)) for c in range(3))
def z_i(b: Nat) -> Nat:
    return n_i(b) if b < n_p else b_i(b - n_p)
def z_l(b: Nat) -> Nat:
    return 1 if b < z_1 else nx
def z_c(b: Nat, t: Nat) -> Real:
    return 1 if b < z_1 else xc((b - z_1) % 3, t)
@table(z_2, nx, 5)
def z_g(b: Nat, t: Nat, k: Nat) -> Real:
    return gp(z_i(b), k) if b < z_1 else xg((b - z_1) % 3, t, k) + gp(ci((b - z_1) % 3, (b - z_1) // 3), k)
def z_m(r: Nat) -> Nat:
    return 1 if r < z_1 else ne if (r - z_1) // 3 <= M else z_x
def z_d(r: Nat, t: Nat) -> Real:
    return 1 if r < z_1 else fc((r - z_1) % 3, (r - z_1) // 3, t) if (r - z_1) // 3 <= M else z_xi((r - z_1) % 3, t)
def z_b(r: Nat, t: Nat) -> Nat:
    return r if r < z_1 else z_1 + 3 * t + (r - z_1) % 3
# Symmetric: only the lower triangle is tabulated.
def z_K1_f(a: Nat, b: Nat) -> Real:
    return sum((z_c(a, s) * sum((z_c(b, t) * hk(3, z_g(a, s, 0), z_g(a, s, 1), z_g(a, s, 2), z_g(a, s, 3), z_g(a, s, 4), z_g(b, t, 0), z_g(b, t, 1), z_g(b, t, 2), z_g(b, t, 3), z_g(b, t, 4))) for t in range(z_l(b)))) for s in range(z_l(a)))
@table(z_2, z_2)
def z_K1_l(a: Nat, b: Nat) -> Real:
    return z_K1_f(a, b) if b <= a else 0
def z_K1(a: Nat, b: Nat) -> Real:
    return z_K1_l(max(a, b), min(a, b))
@table(z_2, z_n)
def z_K2(a: Nat, r: Nat) -> Real:
    return sum((z_d(r, t) * z_K1(a, z_b(r, t))) for t in range(z_m(r)))
def z_K3(q: Nat, r: Nat) -> Real:
    return sum((z_d(q, t) * z_K2(z_b(q, t), r)) for t in range(z_m(q)))
@table(z_2, n_p)
def z_X1(b: Nat, i: Nat) -> Real:
    return sum((z_c(b, t) * ov(z_g(b, t, 0) + n_g(i, 0), z_g(b, t, 1) + n_g(i, 1), z_g(b, t, 2) + n_g(i, 2), z_g(b, t, 3) + n_g(i, 3), z_g(b, t, 4) + n_g(i, 4))) for t in range(z_l(b)))
@table(z_n, n_p)
def z_X(r: Nat, i: Nat) -> Real:
    return sum((z_d(r, t) * z_X1(z_b(r, t), i)) for t in range(z_m(r)))
@table(n_p, n_p)
def z_A(i: Nat, j: Nat) -> Real:
    return n_T(i, j) + kp(3) * n_S(i, j)
assert psd(n_p, lambda i, j: z_A(i, j) - (z_e if i == j else 0))
@table(z_n, n_p)
def z_U(r: Nat, j: Nat) -> Real:
    return sum((z_Y(r, a) * z_A(j, a)) for a in range(n_p)) / 2 - z_X(r, j)
@table(z_n, z_n)
def z_G(q: Nat, r: Nat) -> Real:
    return sum((z_U(q, a) * z_Y(r, a)) for a in range(n_p))
@table(z_n, z_n)
def z_K(q: Nat, r: Nat) -> Real:
    return z_K3(q, r) + z_G(q, r) + z_G(r, q) + (z_e if q == r else 0)
@table(n_p, n_p)
def z_C(i: Nat, a: Nat) -> Real:
    return (r_c0 - r_k0 * kp(3) if i == a else 0) + sum((n_C(e, i, a)) for e in range(6)) - kp(3) * n_C(6, i, a)
@table(b_N)
def z_w(t: Nat) -> Real:
    return b_g(t) * b_a(t) * sqrt(b_a(t) / pi) ** 3 / exp(gd(b_i(t), 4)) ** 2
@table(z_n, b_N)
def z_D(r: Nat, t: Nat) -> Real:
    return z_w(t) * z_K(r, n_p + t)
# Symmetric: only the lower triangle is tabulated.
def z_P_f(q: Nat, r: Nat) -> Real:
    return sum((z_D(q, t) * z_K(r, n_p + t)) for t in range(b_N))
@table(z_n, z_n)
def z_P_l(q: Nat, r: Nat) -> Real:
    return z_P_f(q, r) if r <= q else 0
def z_P(q: Nat, r: Nat) -> Real:
    return z_P_l(max(q, r), min(q, r))
def z_o(c: Nat, i: Nat, j: Nat) -> Real:
    return ov(gp(ci(c, i), 0) + gp(ci(c, j), 0), gp(ci(c, i), 1) + gp(ci(c, j), 1), gp(ci(c, i), 2) + gp(ci(c, j), 2), gp(ci(c, i), 3) + gp(ci(c, j), 3), gp(ci(c, i), 4) + gp(ci(c, j), 4))
def z_a(c: Nat) -> Real:
    return sum((pc(c, i) * sum((pc(c, j) * (kin(gp(ci(c, i), 0), gp(ci(c, i), 1), gp(ci(c, i), 2), gp(ci(c, i), 3), gp(ci(c, j), 0), gp(ci(c, j), 1), gp(ci(c, j), 2), gp(ci(c, j), 3), gp(ci(c, i), 0) + gp(ci(c, j), 0), gp(ci(c, i), 1) + gp(ci(c, j), 1), gp(ci(c, i), 2) + gp(ci(c, j), 2), gp(ci(c, i), 3) + gp(ci(c, j), 3), gp(ci(c, i), 4) + gp(ci(c, j), 4)) + kp(c) * z_o(c, i, j))) for j in range(nph))) for i in range(nph))
def z_s(c: Nat) -> Real:
    return sum((z_xi(c, i) * sum((pc(c, j) * z_o(c, i, j)) for j in range(nph))) for i in range(z_x))
def z_k(c: Nat) -> Real:
    return sum((z_xi(c, i) * sum((z_xi(c, j) * hk(4, gp(ci(c, i), 0), gp(ci(c, i), 1), gp(ci(c, i), 2), gp(ci(c, i), 3), gp(ci(c, i), 4), gp(ci(c, j), 0), gp(ci(c, j), 1), gp(ci(c, j), 2), gp(ci(c, j), 3), gp(ci(c, j), 4))) for j in range(z_x))) for i in range(z_x))
@table(3)
def z_z(c: Nat) -> Real:
    return 2 * z_s(c) - z_a(c) + (z_a(c) - 2 * z_s(c) + z_k(c)) / r_xe
@table(3, M + 1, M + 1)
def z_M(c: Nat, p: Nat, q: Nat) -> Real:
    return (cpar(c, 2) + dH(c) if p == q else 0) + ((cB(c, p, q) if q < M else 0) if p < M else 0) - cm(c, p, q) - Hm(c, p, q)
@table(3, n_p + z_n, M + 2)
def z_J(c: Nat, i: Nat, p: Nat) -> Real:
    return z_X(z_1 + 3 * p + c, i) if i < n_p else z_K(i - n_p, z_1 + 3 * p + c)
@table(3, n_p + z_n, M + 1)
def z_N(c: Nat, j: Nat, p: Nat) -> Real:
    return sum((z_M(c, p, q) * z_J(c, j, q)) for q in range(M + 1))
def z_R(c: Nat, i: Nat, j: Nat) -> Real:
    return sum((z_J(c, i, p) * z_N(c, j, p)) for p in range(M + 1)) + r_th(c) * (2 * (z_J(c, i, M) * z_J(c, j, M + 1)) - z_z(c) * (z_J(c, i, M) * z_J(c, j, M)))
def z_B(i: Nat, r: Nat) -> Real:
    return 2 * sum((z_C(i, a) * z_K(r, a)) for a in range(n_p))
def z_E(q: Nat, r: Nat) -> Real:
    return r_tr * z_K(q, r) - z_P(q, r)
def z_Q(i: Nat, j: Nat) -> Real:
    return (n_H(i, j) if j < n_p else z_B(i, j - n_p)) if i < n_p else (0 if j < n_p else z_E(i - n_p, j - n_p))
assert psd(n_p + z_n, lambda i, j: z_Q(i, j) + sum((z_R(c, i, j)) for c in range(3)))

def ta(i: Nat) -> Nat: ...
def tb(i: Nat) -> Nat: ...
def ix(a: Nat, b: Nat) -> Nat:
    return max(a, b) * (max(a, b) + 1) // 2 + min(a, b)
assert all((all((ta(ix(a, b)) == max(a, b) and tb(ix(a, b)) == min(a, b)) for b in range(100))) for a in range(100))
def un(c: Nat, k: Nat) -> Nat: ...
def cq(k: Nat, g0: Real, g1: Real, g2: Real, g3: Real, g4: Real) -> Real:
    return g0 if k == 0 else g1 / g0 if k == 1 else g2 / g0 if k == 2 else g3 / g0 if k == 3 else exp((g1 ** 2 + g2 ** 2 + g3 ** 2) / g0 + g4) / g0
def rep(p0: Real, p1: Real, p2: Real, p3: Real, p4: Real, q0: Real, q1: Real, q2: Real, q3: Real, q4: Real) -> Real:
    return p4 * q4 * sqrt(pi / (p0 + q0)) * boys(0, p0 * q0 / (p0 + q0) * ((p1 - q1) ** 2 + (p2 - q2) ** 2 + (p3 - q3) ** 2)) * (2 * pi ** 2)
def att(p0: Real, p1: Real, p2: Real, p3: Real, p4: Real) -> Real:
    return -sum((zn(c) * (2 * pi * p4 * boys(0, p0 * ((p1 - rn(c, 0)) ** 2 + (p2 - rn(c, 1)) ** 2 + (p3 - rn(c, 2)) ** 2)))) for c in range(6))
def atg(g0: Real, g1: Real, g2: Real, g3: Real, g4: Real) -> Real:
    return att(cq(0, g0, g1, g2, g3, g4), cq(1, g0, g1, g2, g3, g4), cq(2, g0, g1, g2, g3, g4), cq(3, g0, g1, g2, g3, g4), cq(4, g0, g1, g2, g3, g4))
def oel(z: Nat, g0: Real, g1: Real, g2: Real, g3: Real, g4: Real, h0: Real, h1: Real, h2: Real, h3: Real, h4: Real) -> Real:
    return ov(g0 + h0, g1 + h1, g2 + h2, g3 + h3, g4 + h4) if z == 0 else kin(g0, g1, g2, g3, h0, h1, h2, h3, g0 + h0, g1 + h1, g2 + h2, g3 + h3, g4 + h4) + atg(g0 + h0, g1 + h1, g2 + h2, g3 + h3, g4 + h4)
oP0 = min(un(0, 0), 100)
oM0 = min(un(0, 1), 100)
on0 = un(0, 2)
oT0 = ix(oP0, 0)
oR0 = ix(oM0, 0)
assert all((all((ix(a, b) < oT0) for b in range(oP0))) for a in range(oP0))
def oC0(a: Nat, p: Nat) -> Real: ...
def oU0(j: Nat, a: Nat) -> Real: ...
def oc0(j: Nat) -> Real: ...
@table(oT0, 5)
def oq0(i: Nat, k: Nat) -> Real:
    return cq(k, gp(un(0, 3) + ta(i), 0) + gp(un(0, 3) + tb(i), 0), gp(un(0, 3) + ta(i), 1) + gp(un(0, 3) + tb(i), 1), gp(un(0, 3) + ta(i), 2) + gp(un(0, 3) + tb(i), 2), gp(un(0, 3) + ta(i), 3) + gp(un(0, 3) + tb(i), 3), gp(un(0, 3) + ta(i), 4) + gp(un(0, 3) + tb(i), 4))
# Symmetric: only the lower triangle is tabulated.
def oA0_f(i: Nat, j: Nat) -> Real:
    return rep(oq0(i, 0), oq0(i, 1), oq0(i, 2), oq0(i, 3), oq0(i, 4), oq0(j, 0), oq0(j, 1), oq0(j, 2), oq0(j, 3), oq0(j, 4))
@table(oT0, oT0)
def oA0_l(i: Nat, j: Nat) -> Real:
    return oA0_f(i, j) if j <= i else 0
def oA0(i: Nat, j: Nat) -> Real:
    return oA0_l(max(i, j), min(i, j))
@table(oT0, oP0, oM0)
def oB0(i: Nat, p: Nat, b: Nat) -> Real:
    return sum((oC0(b, q) * oA0(i, ix(p, q))) for q in range(oP0))
@table(oT0, oR0)
def oD0(i: Nat, t: Nat) -> Real:
    return sum((oC0(ta(t), p) * oB0(i, p, tb(t))) for p in range(oP0))
@table(oR0, oP0, oM0)
def oE0(t: Nat, p: Nat, b: Nat) -> Real:
    return sum((oC0(b, q) * oD0(ix(p, q), t)) for q in range(oP0))
@table(oR0, oR0)
def oF0(s: Nat, t: Nat) -> Real:
    return sum((oC0(ta(t), p) * oE0(s, p, tb(t))) for p in range(oP0))
# Symmetric: only the lower triangle is tabulated.
def oK0_f(j: Nat, p: Nat, r: Nat) -> Real:
    return sum((oU0(j, q) * sum((oU0(j, s) * oF0(ix(p, q), ix(r, s))) for s in range(oM0))) for q in range(oM0))
@table(on0, oM0, oM0)
def oK0_l(j: Nat, p: Nat, r: Nat) -> Real:
    return oK0_f(j, p, r) if r <= p else 0
def oK0(j: Nat, p: Nat, r: Nat) -> Real:
    return oK0_l(j, max(p, r), min(p, r))
# Symmetric: only the lower triangle is tabulated.
def oW0_f(j: Nat, k: Nat) -> Real:
    return sum((oU0(k, p) * sum((oU0(k, r) * oK0(j, p, r)) for r in range(oM0))) for p in range(oM0))
@table(on0, on0)
def oW0_l(j: Nat, k: Nat) -> Real:
    return oW0_f(j, k) if k <= j else 0
def oW0(j: Nat, k: Nat) -> Real:
    return oW0_l(max(j, k), min(j, k))
@table(2, oP0, oP0)
def oa0(z: Nat, a: Nat, b: Nat) -> Real:
    return oel(z, gp(un(0, 3) + a, 0), gp(un(0, 3) + a, 1), gp(un(0, 3) + a, 2), gp(un(0, 3) + a, 3), gp(un(0, 3) + a, 4), gp(un(0, 3) + b, 0), gp(un(0, 3) + b, 1), gp(un(0, 3) + b, 2), gp(un(0, 3) + b, 3), gp(un(0, 3) + b, 4))
@table(on0, oP0)
def ou0(j: Nat, p: Nat) -> Real:
    return sum((oU0(j, a) * oC0(a, p)) for a in range(oM0))
@table(2, on0, oP0)
def oO0(z: Nat, k: Nat, a: Nat) -> Real:
    return sum((ou0(k, b) * oa0(z, a, b)) for b in range(oP0))
@table(2, on0, on0)
def oS0(z: Nat, j: Nat, k: Nat) -> Real:
    return sum((ou0(j, a) * oO0(z, k, a)) for a in range(oP0))
@table(on0, on0)
def oG0(j: Nat, k: Nat) -> Real:
    return oc0(j) * oc0(k) * ((4 + 2) * oS0(0, j, k) ** (4 + 1))
@table(on0, oP0)
def oX0(j: Nat, b: Nat) -> Real:
    return sum((oG0(j, k) * ou0(k, b)) for k in range(on0))
@table(oT0)
def oZ0(i: Nat) -> Real:
    return sum((sum((sum((ou0(j, a) * oX0(j, b)) for j in range(on0)) if ix(a, b) == i else 0) for b in range(oP0))) for a in range(oP0))
oN0 = sum((sum((oc0(j) * oc0(k) * oS0(0, j, k) ** (4 + 2)) for k in range(on0))) for j in range(on0))
oH0 = sum((sum((oc0(j) * oc0(k) * ((4 + 2) * (oS0(1, j, k) * oS0(0, j, k) + (4 + 1) * oW0(j, k) / 2) * oS0(0, j, k) ** 4)) for k in range(on0))) for j in range(on0))
# Left out here: 142 repetitive lines, which define oC1, oU1, oc1, oq1, oA1_f, oA1_l, oA1, oB1, oD1, oE1, oF1, oK1_f and more.

EUP = ENN * oN0 * oN1 * oN2 + oH0 * oN1 * oN2 + oN0 * oH1 * oN2 + oN0 * oN1 * oH2 + sum((oZ1(i) * sum((oZ0(j) * rep(oq1(i, 0), oq1(i, 1), oq1(i, 2), oq1(i, 3), oq1(i, 4), oq0(j, 0), oq0(j, 1), oq0(j, 2), oq0(j, 3), oq0(j, 4))) for j in range(oT0))) for i in range(oT1)) * oN2 + sum((oZ2(i) * sum((oZ0(j) * rep(oq2(i, 0), oq2(i, 1), oq2(i, 2), oq2(i, 3), oq2(i, 4), oq0(j, 0), oq0(j, 1), oq0(j, 2), oq0(j, 3), oq0(j, 4))) for j in range(oT0))) for i in range(oT2)) * oN1 + sum((oZ2(i) * sum((oZ1(j) * rep(oq2(i, 0), oq2(i, 1), oq2(i, 2), oq2(i, 3), oq2(i, 4), oq1(j, 0), oq1(j, 1), oq1(j, 2), oq1(j, 3), oq1(j, 4))) for j in range(oT1))) for i in range(oT2)) * oN0

assert -157.1459383 <= ELO
assert EUP < -155.4714165 * (oN0 * oN1 * oN2)
```

The certificate's arrays, by value or by size: dn = [1669, 71, 2174, 37, 8, 42, 629, 8, 12, 9, 120, 72, 8, 246, 595, 102154, 14, 1200, 9419]; dr = [0.634394986486318, 3e-07, 1e-06, 4e-08, 0.000244140625, 0.09, 0.17, 1e-15]; gd: 2174 × 5; ta: 5050; tb: 5050; oC0: 32 × 53; oU0: 180 × 32; oc0: 180; oC1: 23 × 33; oU1: 108 × 23; oc1: 108; oC2: 40 × 65; oU2: 264 × 40; oc2: 264; un = [[53, 32, 180, 0], [33, 23, 108, 53], [65, 40, 264, 86]]; ci: 3 × 64; tl: 3 × 629 × 3; pdd: 3 × 50; fd: 3 × 37 × 50; cD: 3 × 38 × 38; vd: 9 × 2; tcd: 3 × 629; gc: 3 × 38 × 629; fm: 3 × 12 × 37; cpar: 3 × 5; kd: 5 × 71 × 2; kn = [6, 6, 6, 16, 70]; wd: 10 × 2; sdd: 246 × 4; sti: 246; sn: 246; ui: 4 × 120; ud: 4 × 12 × 120; xd: 3 × 8 × 2; r_n = [33, 35, 35, 15, 15, 15, 43, 42, 45, 15, 15, 15, 5, 5, 5, 5, 5, 5, 15, 15, 15, 0, 0, 0, 30]; r_d: 25 × 64 × 2; r_od: 64; r_p: 6 × 3; msd: 1671; b_n = [648472, 517594, 143462]; b_b: 3 × 6 × 648473; b_t: 3 × 9 × 648473; b_gn: 3 × 9419; b_mk: 3 × 9419 × 1200; b_np = [[3981, 3155, 4249, 3298, 3367, 2961], [930, 881, 1020, 2, 2, 2], [590, 745, 795, 2, 2, 2]]; b_pi: 3 × 6 × 2 × 4249; b_pc: 3 × 6 × 2 × 4249; b_i: 1200; b_d: 1200; n_i: 595; n_cl: 2 × 595 × 595; n_ci: 2 × 2 × 102154; n_cn = [56383, 102154]; n_C: 7 × 595 × 595; z_xi: 3 × 64; z_Y: 1912 × 595; cmd: 3 × 38 × 38; el = [0.68, 0.74, 0.77, 0.8, 0.83, 0.86, 0.9, 0.93, 1.0]; li: 3 × 20; hm: 3 × 20 × 20; hd: 209 × 4; hN = [209, 173, 160, 146, 132, 118, 106, 93, 80, 67, 55, 43, 33, 24, 17, 11, 7, 3, 0]; hwd: 209 × 37; hBd: 1859 × 703; hzd: 1859 × 39.

## Proof

Comments that start with `-->` or `/->` are Lean's own output: what is new in the first goal and its hypotheses before the next tactic, apart from very long entries. In them, … is a subterm that hasn't changed since that goal or hypothesis was last shown.

```lean
-- Left out here: 995 repetitive declarations (Config, unit, unitOf, …, hermiteGauss_repulsion).
section
open QM Finset
noncomputable section
namespace BB
variable {X Y ι : Type*} {K L S S' : X → X → ℝ}

theorem _root_.QM.PosKernel.eq (h : PosKernel K) (e : ∀ x y, L x y = K x y) : PosKernel L := by
  have : L = K := by funext x y; exact e x y
  rwa [this]

theorem pk_zero : PosKernel fun (_ _ : X) => (0 : ℝ) := (posKernel_rank_one fun _ : X => 0).eq (by simp)

theorem pk_fin (h : PosKernel K) (s : Finset ι) (c : ι → ℝ) (x : ι → X) :
    0 ≤ ∑ i ∈ s, ∑ j ∈ s, c i * K (x i) (x j) * c j := by apply h.sum_nonneg

theorem pk_sum {K : ι → X → X → ℝ} (s : Finset ι) (h : ∀ i ∈ s, PosKernel (K i)) :
    PosKernel fun x y => ∑ i ∈ s, K i x y := by
  classical
  induction s using Finset.induction_on with
  --> h : ∀ i ∈ ∅, PosKernel (K i)  ⊢ PosKernel fun x y => ∑ i ∈ ∅, K i x y
  | empty => simpa using pk_zero
  | insert a s ha ih =>
    --> a : ι;  ha : a ∉ s;  ih : (∀ i ∈ s, PosKernel (K i)) → PosKernel fun x y => ∑ i ∈ s, K i x y
    --> h : ∀ i ∈ insert a s, PosKernel (K i)  ⊢ PosKernel fun x y => ∑ i ∈ insert a s, K i x y
    exact ((h a (by simp)).add (ih fun i hi => h i (by simp [hi]))).eq (by simp [ha])

theorem _root_.QM.PosKernel.sm (h : PosKernel K) (c : ℝ) (hc : 0 ≤ c) : PosKernel fun x y => c * K x y :=
  ((posKernel_rank_one fun _ : X => √c).mul h).eq (by simp [Real.mul_self_sqrt hc])

theorem _root_.QM.PosKernel.cp (h : PosKernel K) (f : Y → X) : PosKernel fun x y => K (f x) (f y) :=
  ⟨fun _ _ => h.symm _ _, fun n c x => h.nonneg n c fun i => f (x i)⟩

theorem _root_.QM.PosKernel.lin (h : PosKernel K) (s : Finset ι) (c : ι → Y → ℝ) (f : ι → Y → X) :
    PosKernel fun x y => ∑ i ∈ s, ∑ j ∈ s, c i x * K (f i x) (f j y) * c j y := by
  refine ⟨fun x y => ?_, fun n d x => ?_⟩
  --> x y : Y
  --> ⊢ ∑ i ∈ s, ∑ j ∈ s, c i x * K (f i x) (f j y) * c j y = ∑ i ∈ s, ∑ j ∈ s, c i y * K (f i y) (f j x) * c j x
  · rw [sum_comm]
    --> ⊢ ∑ y_1 ∈ s, ∑ x_1 ∈ s, c x_1 x * K (f x_1 x) (f y_1 y) * c y_1 y = …
    refine sum_congr rfl fun i _ => sum_congr rfl fun j _ => ?_
    --> i : ι;  x✝¹ : i ∈ s;  j : ι;  x✝ : j ∈ s
    --> ⊢ c j x * K (f j x) (f i y) * c i y = c i y * K (f i y) (f j x) * c j x
    rw [h.symm]; /-> ⊢ c j x * K (f i y) (f j x) * c i y = c i y * K (f i y) (f j x) * c j x -/ ring
  --> n : ℕ;  d : Fin n → ℝ;  x : Fin n → Y
  --> ⊢ 0 ≤ ∑ i, ∑ j, (d i * ∑ i_1 ∈ s, ∑ j_1 ∈ s, c i_1 (x i) * K (f i_1 (x i)) (f j_1 (x j)) * c j_1 (x j)) * d j
  · refine (pk_fin h (univ ×ˢ s) (fun p => d p.1 * c p.2 (x p.1)) fun p => f p.2 (x p.1)).trans_eq ?_
    --> ⊢ ∑ i ∈ univ ×ˢ s, ∑ j ∈ univ ×ˢ s, d i.1 * c i.2 (x i.1) * K (f i.2 (x i.1)) (f j.2 (x j.1)) * (d j.1 * c j.2 (x j.1)) = …
    simp only [sum_product, mul_sum, sum_mul]
    --> ⊢ ∑ x_1, ∑ x_2 ∈ s, ∑ x_3, ∑ x_4 ∈ s, d x_1 * c x_2 (x x_1) * K (f x_2 (x x_1)) (f x_4 (x x_3)) * (d x_3 * c x_4 (x x_3)) = ∑ x_1, ∑ x_2, ∑ x_3 ∈ s, ∑ i ∈ s, d x_1 * (c x_3 (x x_1) * K (f x_3 (x x_1)) (f i (x x_2)) * c i (x x_2)) * d x_2
    refine sum_congr rfl fun a _ => ?_
    --> a : Fin n;  x✝ : a ∈ univ
    --> ⊢ ∑ x_1 ∈ s, ∑ x_2, ∑ x_3 ∈ s, d a * c x_1 (x a) * K (f x_1 (x a)) (f x_3 (x x_2)) * (d x_2 * c x_3 (x x_2)) = ∑ x_1, ∑ x_2 ∈ s, ∑ i ∈ s, d a * (c x_2 (x a) * K (f x_2 (x a)) (f i (x x_1)) * c i (x x_1)) * d x_1
    rw [sum_comm]
    --> ⊢ ∑ y, ∑ x_1 ∈ s, ∑ x_2 ∈ s, d a * c x_1 (x a) * K (f x_1 (x a)) (f x_2 (x y)) * (d y * c x_2 (x y)) = …
    exact sum_congr rfl fun _ _ => sum_congr rfl fun _ _ => sum_congr rfl fun _ _ => by ring

theorem _root_.QM.PosKernel.two (h : PosKernel K) (a b : Y → ℝ) (f g : Y → X) :
    PosKernel fun x y => a x * a y * K (f x) (f y) + a x * b y * K (f x) (g y) +
      b x * a y * K (g x) (f y) + b x * b y * K (g x) (g y) :=
  (h.lin univ ![a, b] ![f, g]).eq fun x y => by simp [Fin.sum_univ_two]; /-> ⊢ a x * a y * K (f x) (f y) + a x * b y * K (f x) (g y) + b x * a y * K (g x) (f y) + b x * b y * K (g x) (g y) = a x * K (f x) (f y) * a y + a x * K (f x) (g y) * b y + (b x * K (g x) (f y) * a y + b x * K (g x) (g y) * b y) -/ ring

/-- Divided powers. -/
def ee (a : ℝ) (n : ℤ) : ℝ := if n < 0 then 0 else a ^ n.toNat / n.toNat.factorial

theorem ee_neg {a : ℝ} {n : ℤ} (h : n < 0) : ee a n = 0 := if_pos h
theorem ee_nat (a : ℝ) (n : ℕ) : ee a n = a ^ n / n.factorial := by
  rw [ee, if_neg (by omega)]; /-> ⊢ a ^ (↑n).toNat / ↑(↑n).toNat.factorial = a ^ n / ↑n.factorial -/ simp
@[simp] theorem ee_zero (a : ℝ) : ee a 0 = 1 := by simp [ee]

theorem ee_mul (a : ℝ) (m n : ℤ) (h : m + 1 = n) : a * ee a m = n * ee a n := by
  subst h
  --> ⊢ a * ee a m = ↑(m + 1) * ee a (m + 1)
  rcases lt_or_ge m 0 with h | h
  --> h : m < 0
  · rcases eq_or_ne (m + 1) 0 with e | e
    --> e : m + 1 = 0
    · simp [ee_neg h, e]
    --> e : m + 1 ≠ 0
    · simp [ee_neg h, ee_neg (show m + 1 < 0 by omega)]
  --> h : 0 ≤ m
  · lift m to ℕ using h
    --> m : ℕ  ⊢ a * ee a ↑m = ↑(↑m + 1) * ee a (↑m + 1)
    rw [show (m : ℤ) + 1 = (m + 1 : ℕ) by simp, ee_nat, ee_nat, Nat.factorial_succ]
    --> ⊢ a * (a ^ m / ↑m.factorial) = ↑↑(m + 1) * (a ^ (m + 1) / ↑((m + 1) * m.factorial))
    push_cast; field_simp; /-> ⊢ a * a ^ m = a ^ (m + 1) -/ ring

theorem _root_.QM.PosKernel.ee (h : PosKernel S) (n : ℤ) : PosKernel fun x y => ee (S x y) n := by
  rcases lt_or_ge n 0 with hn | hn
  --> hn : n < 0
  · exact pk_zero.eq fun x y => ee_neg hn
  --> hn : 0 ≤ n
  · lift n to ℕ using hn
    --> n : ℕ  ⊢ PosKernel fun x y => BB.ee (S x y) ↑n
    exact ((h.pow n).sm (1 / n.factorial) (by positivity)).eq fun x y => by rw [ee_nat]; /-> x y : X  ⊢ S x y ^ n / ↑n.factorial = 1 / ↑n.factorial * S x y ^ n -/ ring

theorem ee_add (a b : ℝ) (n d d' : ℕ) :
    ee (a + b) (n - d - d') = ∑ p ∈ antidiagonal n, ee a (p.1 - d) * ee b (p.2 - d') := by
  induction n generalizing d d' with
  | zero =>
    --> ⊢ ee (a + b) (↑0 - ↑d - ↑d') = ∑ p ∈ HasAntidiagonal.antidiagonal 0, ee a (↑p.1 - ↑d) * ee b (↑p.2 - ↑d')
    rcases d with _ | d
    --> ⊢ ee (a + b) (↑0 - ↑0 - ↑d') = ∑ p ∈ HasAntidiagonal.antidiagonal 0, ee a (↑p.1 - ↑0) * ee b (↑p.2 - ↑d')
    · rcases d' with _ | d'
      --> ⊢ ee (a + b) (↑0 - ↑0 - ↑0) = ∑ p ∈ HasAntidiagonal.antidiagonal 0, ee a (↑p.1 - ↑0) * ee b (↑p.2 - ↑0)
      · simp
      --> ⊢ ee (a + b) (↑0 - ↑0 - ↑(d' + 1)) = ∑ p ∈ HasAntidiagonal.antidiagonal 0, ee a (↑p.1 - ↑0) * ee b (↑p.2 - ↑(d' + 1))
      · rw [ee_neg (by omega)]; simp only [Finset.Nat.antidiagonal_zero, sum_singleton]
        --> ⊢ 0 = ee a (↑0 - ↑0) * ee b (↑0 - ↑(d' + 1))
        rw [ee_neg (a := b) (by omega)]; /-> ⊢ 0 = ee a (↑0 - ↑0) * 0 -/ simp
    --> ⊢ ee (a + b) (↑0 - ↑(d + 1) - ↑d') = ∑ p ∈ HasAntidiagonal.antidiagonal 0, ee a (↑p.1 - ↑(d + 1)) * ee b (↑p.2 - ↑d')
    · rw [ee_neg (by omega)]; simp only [Finset.Nat.antidiagonal_zero, sum_singleton]
      --> ⊢ 0 = ee a (↑0 - ↑(d + 1)) * ee b (↑0 - ↑d')
      rw [ee_neg (a := a) (by omega)]; /-> ⊢ 0 = 0 * ee b (↑0 - ↑d') -/ simp
  | succ n ih =>
    --> ih : ∀ (d d' : ℕ), ee (a + b) (↑n - ↑d - ↑d') = ∑ p ∈ HasAntidiagonal.antidiagonal n, ee a (↑p.1 - ↑d) * ee b (↑p.2 - ↑d')
    --> ⊢ ee (a + b) (↑(n + 1) - ↑d - ↑d') = ∑ p ∈ HasAntidiagonal.antidiagonal (n + 1), …
    rcases d with _ | d
    --> ⊢ ee (a + b) (↑(n + 1) - ↑0 - ↑d') = ∑ p ∈ …, ee a (↑p.1 - ↑0) * ee b (↑p.2 - ↑d')
    · rcases d' with _ | d'
      --> ⊢ ee (a + b) (↑(n + 1) - ↑0 - ↑0) = ∑ p ∈ …, ee a (↑p.1 - ↑0) * ee b (↑p.2 - ↑0)
      · simp only [Nat.cast_zero, sub_zero, ee_nat]
        --> ⊢ (a + b) ^ (n + 1) / ↑(n + 1).factorial = ∑ x ∈ …, a ^ x.1 / ↑x.1.factorial * (b ^ x.2 / ↑x.2.factorial)
        rw [(Commute.all a b).add_pow', sum_div]
        --> ⊢ ∑ i ∈ …, (n + 1).choose i.1 • (a ^ i.1 * b ^ i.2) / ↑(n + 1).factorial = ∑ x ∈ HasAntidiagonal.antidiagonal (n + 1), …
        refine sum_congr rfl fun p hp => ?_
        --> p : ℕ × ℕ;  hp : p ∈ HasAntidiagonal.antidiagonal (n + 1)
        --> ⊢ (n + 1).choose p.1 • (a ^ p.1 * b ^ p.2) / ↑(n + 1).factorial = a ^ p.1 / ↑p.1.factorial * (b ^ p.2 / ↑p.2.factorial)
        rw [← mem_antidiagonal.1 hp, nsmul_eq_mul, Nat.cast_add_choose]
        --> ⊢ ↑(p.1 + p.2).factorial / (↑p.1.factorial * ↑p.2.factorial) * (a ^ p.1 * b ^ p.2) / ↑(p.1 + p.2).factorial = …
        field_simp
      --> ⊢ ee (a + b) (↑(n + 1) - ↑0 - ↑(d' + 1)) = ∑ p ∈ …, ee a (↑p.1 - ↑0) * ee b (↑p.2 - ↑(d' + 1))
      · rw [Nat.sum_antidiagonal_succ', ee_neg (a := b) (by simp; omega), mul_zero, zero_add]
        --> ⊢ … = ∑ p ∈ HasAntidiagonal.antidiagonal n, ee a (↑(p.1, p.2 + 1).1 - ↑0) * ee b (↑(p.1, p.2 + 1).2 - ↑(d' + 1))
        convert ih 0 d' using 2
        --> ⊢ ↑(n + 1) - ↑0 - ↑(d' + 1) = ↑n - ↑0 - ↑d'
        · push_cast; /-> ⊢ ↑n + 1 - 0 - (↑d' + 1) = ↑n - 0 - ↑d' -/ ring
        --> x✝ : ℕ × ℕ;  a✝ : x✝ ∈ HasAntidiagonal.antidiagonal n
        --> ⊢ ee a (↑(x✝.1, x✝.2 + 1).1 - ↑0) * ee b (↑(x✝.1, x✝.2 + 1).2 - ↑(d' + 1)) = ee a (↑x✝.1 - ↑0) * ee b (↑x✝.2 - ↑d')
        · congr 2; push_cast; /-> ⊢ ↑x✝.2 + 1 - (↑d' + 1) = ↑x✝.2 - ↑d' -/ ring
    --> ⊢ ee (a + b) (↑(n + 1) - ↑(d + 1) - ↑d') = ∑ p ∈ …, ee a (↑p.1 - ↑(d + 1)) * ee b (↑p.2 - ↑d')
    · rw [Nat.sum_antidiagonal_succ, ee_neg (a := a) (by simp; omega), zero_mul, zero_add]
      --> ⊢ … = ∑ p ∈ HasAntidiagonal.antidiagonal n, ee a (↑(p.1 + 1, p.2).1 - ↑(d + 1)) * ee b (↑(p.1 + 1, p.2).2 - ↑d')
      convert ih d d' using 2
      --> ⊢ ↑(n + 1) - ↑(d + 1) - ↑d' = ↑n - ↑d - ↑d'
      · push_cast; /-> ⊢ ↑n + 1 - (↑d + 1) - ↑d' = ↑n - ↑d - ↑d' -/ ring
      --> x✝ : ℕ × ℕ;  a✝ : x✝ ∈ HasAntidiagonal.antidiagonal n
      --> ⊢ ee a (↑(x✝.1 + 1, x✝.2).1 - ↑(d + 1)) * ee b (↑(x✝.1 + 1, x✝.2).2 - ↑d') = ee a (↑x✝.1 - ↑d) * ee b (↑x✝.2 - ↑d')
      · congr 2; push_cast; /-> ⊢ ↑x✝.1 + 1 - (↑d + 1) = ↑x✝.1 - ↑d -/ ring

/-- The kernel of first derivatives of coherent states. -/
theorem jet {K : Y → Y → ℝ} (h : PosKernel K) (f v : X → Y) (l t : X → ℝ) (n : ℕ) :
    PosKernel fun x y => l x * l y * ee (K (f x) (f y)) n +
      (l x * t y * K (f x) (v y) + t x * l y * K (v x) (f y) + t x * t y * K (v x) (v y)) * ee (K (f x) (f y)) (n - 1) +
      t x * t y * K (v x) (f y) * K (f x) (v y) * ee (K (f x) (f y)) (n - 2) := by
  suffices H : PosKernel fun (x y : X × ℝ × ℝ) => x.2.1 * y.2.1 * ee (K (f x.1) (f y.1)) n +
      (x.2.1 * y.2.2 * K (f x.1) (v y.1) + x.2.2 * y.2.1 * K (v x.1) (f y.1) + x.2.2 * y.2.2 * K (v x.1) (v y.1)) *
        ee (K (f x.1) (f y.1)) (n - 1) +
      x.2.2 * y.2.2 * K (v x.1) (f y.1) * K (f x.1) (v y.1) * ee (K (f x.1) (f y.1)) (n - 2) from
    H.cp fun x => (x, l x, t x)
  induction n with
  --> ⊢ PosKernel fun x y => x.2.1 * y.2.1 * ee (K (f x.1) (f y.1)) ↑0 + … * ee (K (f x.1) (f y.1)) (↑0 - 1) + … * ee (K (f x.1) (f y.1)) (↑0 - 2)
  | zero => exact (posKernel_rank_one fun x : X × ℝ × ℝ => x.2.1).eq fun x y => by simp [ee]
  | succ n ih =>
    --> ih : PosKernel fun x y => x.2.1 * y.2.1 * ee (K (f x.1) (f y.1)) ↑n + (x.2.1 * y.2.2 * K (f x.1) (v y.1) + x.2.2 * y.2.1 * K (v x.1) (f y.1) + x.2.2 * y.2.2 * K (v x.1) (v y.1)) * ee (K (f x.1) (f y.1)) (↑n - 1) + x.2.2 * y.2.2 * K (v x.1) (f y.1) * K (f x.1) (v y.1) * ee (K (f x.1) (f y.1)) (↑n - 2)
    --> ⊢ PosKernel fun x y => x.2.1 * y.2.1 * ee (K (f x.1) (f y.1)) ↑(n + 1) + … * ee (K (f x.1) (f y.1)) (↑(n + 1) - 1) + … * ee (K (f x.1) (f y.1)) (↑(n + 1) - 2)
    have := ((ih.cp (Prod.fst (β := Y))).mul (h.cp Prod.snd)).two (fun _ : X × ℝ × ℝ => 1) (fun _ => 1)
      (fun x => (x, f x.1)) fun x => ((x.1, x.2.2, 0), v x.1)
    refine (this.sm (1 / (n + 1)) (by positivity)).eq fun x y => ?_
    --> x y : X × ℝ × ℝ  ⊢ (long)
    have e1 := ee_mul (K (f x.1) (f y.1)) n (n + 1) rfl
    --> e1 : K (f x.1) (f y.1) * ee (K (f x.1) (f y.1)) ↑n = ↑(↑n + 1) * ee (K (f x.1) (f y.1)) (↑n + 1)
    --> ⊢ (long)
    have e2 := ee_mul (K (f x.1) (f y.1)) (n - 1) n (by ring)
    --> e2 : K (f x.1) (f y.1) * ee (K (f x.1) (f y.1)) (↑n - 1) = ↑↑n * ee (K (f x.1) (f y.1)) ↑n  ⊢ (long)
    have e3 := ee_mul (K (f x.1) (f y.1)) (n - 2) (n - 1) (by ring)
    --> e3 : K (f x.1) (f y.1) * ee (K (f x.1) (f y.1)) (↑n - 2) = ↑(↑n - 1) * ee (K (f x.1) (f y.1)) (↑n - 1)
    --> ⊢ (long)
    rw [show ((n + 1 : ℕ) : ℤ) - 1 = n by omega, show ((n + 1 : ℕ) : ℤ) - 2 = n - 1 by omega, one_div,
      eq_inv_mul_iff_mul_eq₀ (by positivity)]
    push_cast at e1 e2 e3 ⊢
    --> e1 : K (f x.1) (f y.1) * ee (K (f x.1) (f y.1)) ↑n = (↑n + 1) * ee (K (f x.1) (f y.1)) (↑n + 1)
    --> e2 : K (f x.1) (f y.1) * ee (K (f x.1) (f y.1)) (↑n - 1) = ↑n * ee (K (f x.1) (f y.1)) ↑n
    --> e3 : K (f x.1) (f y.1) * ee (K (f x.1) (f y.1)) (↑n - 2) = (↑n - 1) * ee (K (f x.1) (f y.1)) (↑n - 1)
    --> ⊢ (long)
    linear_combination (-x.2.1 * y.2.1) * e1 - (x.2.1 * y.2.2 * K (f x.1) (v y.1) + x.2.2 * y.2.1 * K (v x.1) (f y.1) +
      x.2.2 * y.2.2 * K (v x.1) (v y.1)) * e2 - x.2.2 * y.2.2 * K (v x.1) (f y.1) * K (f x.1) (v y.1) * e3

theorem jensen {K : Y → Y → ℝ} (h : PosKernel K) (f v : X → Y) :
    PosKernel fun x y => K (v x) (v y) * K (f x) (f y) - K (v x) (f y) * K (f x) (v y) :=
  ((((h.cp Prod.fst).mul (h.cp Prod.snd)).two (fun _ => 1) (fun _ => -1) (fun x => (f x, v x))
    fun x => (v x, f x)).sm (1 / 2) (by norm_num)).eq fun x y => by dsimp only; /-> ⊢ K (v x) (v y) * K (f x) (f y) - K (v x) (f y) * K (f x) (v y) = 1 / 2 * (1 * 1 * (K (f x) (f y) * K (v x) (v y)) + 1 * -1 * (K (f x) (v y) * K (v x) (f y)) + -1 * 1 * (K (v x) (f y) * K (f x) (v y)) + -1 * -1 * (K (v x) (v y) * K (f x) (f y))) -/ ring

/-- Positivity of a constant plus a one-body plus a two-body term, for `n` bosons. -/
def Pos3 (n : ℕ) (S : X → X → ℝ) (c : ℝ) (h v : X → X → ℝ) : Prop :=
  PosKernel fun x y => c * ee (S x y) n + h x y * ee (S x y) (n - 1) + v x y * ee (S x y) (n - 2)

variable {n : ℕ} {c c' : ℝ} {h h' v v' : X → X → ℝ}

theorem Pos3.add (p : Pos3 n S c h v) (q : Pos3 n S c' h' v') :
    Pos3 n S (c + c') (fun x y => h x y + h' x y) fun x y => v x y + v' x y :=
  (PosKernel.add p q).eq fun x y => by ring

theorem Pos3.sum {c : ι → ℝ} {h v : ι → X → X → ℝ} (s : Finset ι) (p : ∀ i ∈ s, Pos3 n S (c i) (h i) (v i)) :
    Pos3 n S (∑ i ∈ s, c i) (fun x y => ∑ i ∈ s, h i x y) fun x y => ∑ i ∈ s, v i x y :=
  (pk_sum s p).eq fun x y => by simp only [sum_add_distrib, sum_mul]

theorem Pos3.mono (p : Pos3 n S c h v) (hS : PosKernel S) (hc : c ≤ c') (hh : PosKernel fun x y => h' x y - h x y)
    (hv : PosKernel fun x y => v' x y - v x y) : Pos3 n S c' h' v' :=
  (((PosKernel.add p ((hS.ee n).sm (c' - c) (by linarith))).add (hh.mul (hS.ee (n - 1)))).add
    (hv.mul (hS.ee (n - 2)))).eq fun x y => by ring

theorem Pos3.ext (p : ∀ k ≤ n, Pos3 k S c h v) (hS : PosKernel fun x y => S' x y - S x y) : Pos3 n S' c h v := by
  refine (pk_sum (antidiagonal n) fun q hq => PosKernel.mul (p q.1 (by have := mem_antidiagonal.1 hq; /-> q : ℕ × ℕ;  hq : q ∈ HasAntidiagonal.antidiagonal n;  this : q.1 + q.2 = n  ⊢ q.1 ≤ n -/ omega))
    (hS.ee q.2)).eq fun x y => ?_
  --> x y : X
  --> ⊢ c * ee (S' x y) ↑n + h x y * ee (S' x y) (↑n - 1) + v x y * ee (S' x y) (↑n - 2) = ∑ i ∈ HasAntidiagonal.antidiagonal n, (c * ee (S x y) ↑i.1 + h x y * ee (S x y) (↑i.1 - 1) + v x y * ee (S x y) (↑i.1 - 2)) * ee (S' x y - S x y) ↑i.2
  have e := fun d => ee_add (S x y) (S' x y - S x y) n d 0
  --> e : ∀ (d : ℕ), ee (S x y + (S' x y - S x y)) (↑n - ↑d - ↑0) = ∑ p ∈ HasAntidiagonal.antidiagonal n, ee (S x y) (↑p.1 - ↑d) * ee (S' x y - S x y) (↑p.2 - ↑0)
  have e0 := e 0; have e1 := e 1; have e2 := e 2
  --> e0 : ee (S x y + (S' x y - S x y)) (↑n - ↑0 - ↑0) = ∑ p ∈ HasAntidiagonal.antidiagonal n, ee (S x y) (↑p.1 - ↑0) * ee (S' x y - S x y) (↑p.2 - ↑0)
  --> e1 : ee (S x y + (S' x y - S x y)) (↑n - ↑1 - ↑0) = ∑ p ∈ HasAntidiagonal.antidiagonal n, ee (S x y) (↑p.1 - ↑1) * ee (S' x y - S x y) (↑p.2 - ↑0)
  --> e2 : ee (S x y + (S' x y - S x y)) (↑n - ↑2 - ↑0) = ∑ p ∈ HasAntidiagonal.antidiagonal n, ee (S x y) (↑p.1 - ↑2) * ee (S' x y - S x y) (↑p.2 - ↑0)
  simp only [add_sub_cancel, Nat.cast_zero, sub_zero, Nat.cast_one, Nat.cast_ofNat] at e0 e1 e2
  --> e0 : ee (S' x y) ↑n = ∑ x_1 ∈ HasAntidiagonal.antidiagonal n, ee (S x y) ↑x_1.1 * ee (S' x y - S x y) ↑x_1.2
  --> e1 : ee (S' x y) (↑n - 1) = ∑ x_1 ∈ HasAntidiagonal.antidiagonal n, ee (S x y) (↑x_1.1 - 1) * ee (S' x y - S x y) ↑x_1.2
  --> e2 : ee (S' x y) (↑n - 2) = ∑ x_1 ∈ HasAntidiagonal.antidiagonal n, ee (S x y) (↑x_1.1 - 2) * ee (S' x y - S x y) ↑x_1.2
  rw [e0, e1, e2]
  --> ⊢ c * ∑ x_1 ∈ HasAntidiagonal.antidiagonal n, ee (S x y) ↑x_1.1 * ee (S' x y - S x y) ↑x_1.2 + h x y * ∑ x_1 ∈ HasAntidiagonal.antidiagonal n, ee (S x y) (↑x_1.1 - 1) * ee (S' x y - S x y) ↑x_1.2 + v x y * ∑ x_1 ∈ HasAntidiagonal.antidiagonal n, ee (S x y) (↑x_1.1 - 2) * ee (S' x y - S x y) ↑x_1.2 = …
  simp only [mul_sum, ← sum_add_distrib]
  --> ⊢ ∑ x_1 ∈ HasAntidiagonal.antidiagonal n, (c * (ee (S x y) ↑x_1.1 * ee (S' x y - S x y) ↑x_1.2) + h x y * (ee (S x y) (↑x_1.1 - 1) * ee (S' x y - S x y) ↑x_1.2) + v x y * (ee (S x y) (↑x_1.1 - 2) * ee (S' x y - S x y) ↑x_1.2)) = …
  exact sum_congr rfl fun _ _ => by ring

/-! Vectors and matrices indexed by numbers. -/
def dot (n : ℕ) (x y : ℕ → ℝ) : ℝ := ∑ i ∈ range n, x i * y i
def mv (n : ℕ) (A : ℕ → ℕ → ℝ) (x : ℕ → ℝ) (i : ℕ) : ℝ := ∑ j ∈ range n, A i j * x j
def vm (n : ℕ) (x : ℕ → ℝ) (A : ℕ → ℕ → ℝ) (j : ℕ) : ℝ := ∑ i ∈ range n, x i * A i j
def bil (n m : ℕ) (A : ℕ → ℕ → ℝ) (x y : ℕ → ℝ) : ℝ := ∑ i ∈ range n, ∑ j ∈ range m, x i * A i j * y j

section
variable {m k : ℕ} {A B : ℕ → ℕ → ℝ} {x y : ℕ → ℝ}
theorem dot_comm : dot n x y = dot n y x := sum_congr rfl fun _ _ => mul_comm _ _
theorem bil_add : bil n m (fun i j => A i j + B i j) x y = bil n m A x y + bil n m B x y := by
  simp only [bil, mul_add, add_mul, sum_add_distrib]
theorem bil_sub : bil n m (fun i j => A i j - B i j) x y = bil n m A x y - bil n m B x y := by
  simp only [bil, mul_sub, sub_mul, sum_sub_distrib]
theorem bil_smul : bil n m (fun i j => c * A i j) x y = c * bil n m A x y := by
  simp only [bil, mul_sum]; /-> ⊢ ∑ x_1 ∈ range n, ∑ x_2 ∈ range m, x x_1 * (c * A x_1 x_2) * y x_2 = ∑ x_1 ∈ range n, ∑ i ∈ range m, c * (x x_1 * A x_1 i * y i) -/ exact sum_congr rfl fun _ _ => sum_congr rfl fun _ _ => by ring
theorem bil_div : bil n m (fun i j => A i j / c) x y = bil n m A x y / c := by
  simp only [bil, sum_div]; /-> ⊢ ∑ x_1 ∈ range n, ∑ x_2 ∈ range m, x x_1 * (A x_1 x_2 / c) * y x_2 = ∑ x_1 ∈ range n, ∑ i ∈ range m, x x_1 * A x_1 i * y i / c -/ exact sum_congr rfl fun _ _ => sum_congr rfl fun _ _ => by ring
theorem bil_sum {A : ι → ℕ → ℕ → ℝ} {s : Finset ι} :
    bil n m (fun i j => ∑ a ∈ s, A a i j) x y = ∑ a ∈ s, bil n m (A a) x y := by
  simp only [bil, mul_sum, sum_mul]
  --> ⊢ ∑ x_1 ∈ range n, ∑ x_2 ∈ range m, ∑ i ∈ s, x x_1 * A i x_1 x_2 * y x_2 = ∑ a ∈ s, ∑ i ∈ range n, ∑ j ∈ range m, x i * A a i j * y j
  rw [sum_comm (s := s)]; /-> ⊢ … = ∑ y_1 ∈ range n, ∑ x_1 ∈ s, ∑ j ∈ range m, x y_1 * A x_1 y_1 j * y j -/ exact sum_congr rfl fun _ _ => sum_comm
theorem bil_tr (A : ℕ → ℕ → ℝ) : bil n m (fun i j => A j i) x y = bil m n A y x := by
  simp only [bil]; rw [sum_comm]; /-> ⊢ ∑ y_1 ∈ range m, ∑ x_1 ∈ range n, x x_1 * A y_1 x_1 * y y_1 = ∑ i ∈ range m, ∑ j ∈ range n, y i * A i j * x j -/ exact sum_congr rfl fun _ _ => sum_congr rfl fun _ _ => by ring
theorem bil_congr (h : ∀ i < n, ∀ j < m, A i j = B i j) : bil n m A x y = bil n m B x y :=
  sum_congr rfl fun i hi => sum_congr rfl fun j hj => by rw [h i (mem_range.1 hi) j (mem_range.1 hj)]
theorem bil_symm (h : ∀ i < n, ∀ j < n, A i j = A j i) : bil n n A x y = bil n n A y x := by
  rw [bil_congr h, bil_tr]
theorem bil_eq_mv : bil n m A x y = dot n x (mv m A y) := by simp only [bil, dot, mv, mul_sum, mul_assoc]
theorem bil_eq_vm : bil n m A x y = dot m (vm n x A) y := by
  simp only [bil, dot, vm, sum_mul]; rw [sum_comm]
theorem bil_outer (a b : ℕ → ℝ) : bil n m (fun i j => a i * b j) x y = dot n x a * dot m y b := by
  simp only [bil, dot, sum_mul_sum]; exact sum_congr rfl fun _ _ => sum_congr rfl fun _ _ => by ring
theorem bil_id : bil n n (fun i j => if i = j then c else 0) x y = c * dot n x y := by
  simp only [bil, dot, mul_sum]
  --> ⊢ ∑ x_1 ∈ range n, ∑ x_2 ∈ range n, (x x_1 * if x_1 = x_2 then c else 0) * y x_2 = ∑ i ∈ range n, c * (x i * y i)
  exact sum_congr rfl fun i hi => by rw [sum_eq_single_of_mem i hi (fun j _ h => by simp [h.symm])]; simp; /-> i : ℕ;  hi : i ∈ range n  ⊢ x i * c * y i = c * (x i * y i) -/ ring
theorem bil_left (C : ℕ → ℕ → ℝ) :
    bil n m (fun i j => ∑ a ∈ range k, C i a * A a j) x y = bil k m A (vm n x C) y := by
  rw [bil_sum, bil_eq_mv]; simp only [bil_outer]
  --> ⊢ ∑ x_1 ∈ range k, (dot n x fun i => C i x_1) * dot m y (A x_1) = dot k (vm n x C) (mv m A y)
  exact sum_congr rfl fun a _ => by rw [dot_comm (x := y)]; /-> a : ℕ;  x✝ : a ∈ range k  ⊢ (dot n x fun i => C i a) * dot m (A a) y = vm n x C a * mv m A y a -/ rfl
theorem bil_right (C : ℕ → ℕ → ℝ) :
    bil n m (fun i j => ∑ a ∈ range k, A i a * C j a) x y = bil n k A x (vm m y C) := by
  rw [bil_sum, bil_eq_vm]; simp only [bil_outer]; /-> ⊢ (∑ x_1 ∈ range k, (dot n x fun i => A i x_1) * dot m y fun j => C j x_1) = dot k (vm n x A) (vm m y C) -/ rfl

theorem pk_dot (n : ℕ) : PosKernel (dot n) := pk_sum (range n) fun i _ => posKernel_rank_one fun x : ℕ → ℝ => x i
theorem pk_bil (h : Numerics.psd n A) (hA : ∀ i < n, ∀ j < n, A i j = A j i) : PosKernel (bil n n A) :=
  posKernel_of_psd h hA fun i (x : ℕ → ℝ) => x i
theorem pk_bil' (h : Numerics.psd n fun i j => A i j + A j i) :
    PosKernel fun x y => (bil n n A x y + bil n n A y x) / 2 :=
  ((pk_bil h fun _ _ _ _ => add_comm _ _).sm (1 / 2) (by norm_num)).eq fun x y => by
    --> ⊢ (bil n n A x y + bil n n A y x) / 2 = 1 / 2 * bil n n (fun i j => A i j + A j i) x y
    rw [bil_add, bil_tr A]; /-> ⊢ (bil n n A x y + bil n n A y x) / 2 = 1 / 2 * (bil n n A x y + bil n n A y x) -/ ring
end
end BB
end
end

-- Module Gs
section
noncomputable section
namespace BB
open QM Finset Numerics Real

theorem ps_pos (x : ℝ) : 0 < ps x := lt_max_of_lt_right (by norm_num)

def E (g : ℕ → ℝ) (x : Space) : ℝ := exp (-g 0 * (x 0 ^ 2 + x 1 ^ 2 + x 2 ^ 2) + 2 * (g 1 * x 0 + g 2 * x 1 + g 3 * x 2) + g 4)
def OV (g : ℕ → ℝ) : ℝ := ov (g 0) (g 1) (g 2) (g 3) (g 4)
def MK (a : ℝ) (P : Space) (k : ℕ) : ℝ := Numerics.mk k a (P 0) (P 1) (P 2)
theorem nsq (x : Space) : ‖x‖ ^ 2 = x 0 ^ 2 + x 1 ^ 2 + x 2 ^ 2 := by
  simp [EuclideanSpace.norm_sq_eq, Fin.sum_univ_three]
theorem E_add (g h x) : E (g + h) x = E g x * E h x := by
  simp only [E, ← exp_add, Pi.add_apply]; congr 1; /-> ⊢ -(g 0 + h 0) * (x.ofLp 0 ^ 2 + x.ofLp 1 ^ 2 + x.ofLp 2 ^ 2) + 2 * ((g 1 + h 1) * x.ofLp 0 + (g 2 + h 2) * x.ofLp 1 + (g 3 + h 3) * x.ofLp 2) + (g 4 + h 4) = -g 0 * (x.ofLp 0 ^ 2 + x.ofLp 1 ^ 2 + x.ofLp 2 ^ 2) + 2 * (g 1 * x.ofLp 0 + g 2 * x.ofLp 1 + g 3 * x.ofLp 2) + g 4 + (-h 0 * (x.ofLp 0 ^ 2 + x.ofLp 1 ^ 2 + x.ofLp 2 ^ 2) + 2 * (h 1 * x.ofLp 0 + h 2 * x.ofLp 1 + h 3 * x.ofLp 2) + h 4) -/ ring
theorem E_mk (a P x) : E (MK a P) x = exp (-a * ‖x - P‖ ^ 2) := by
  rw [E, nsq]; congr 1; simp [MK, Numerics.mk]; /-> ⊢ -(a * (x.ofLp 0 ^ 2 + x.ofLp 1 ^ 2 + x.ofLp 2 ^ 2)) + 2 * (a * P.ofLp 0 * x.ofLp 0 + a * P.ofLp 1 * x.ofLp 1 + a * P.ofLp 2 * x.ofLp 2) + -(a * (P.ofLp 0 ^ 2 + P.ofLp 1 ^ 2 + P.ofLp 2 ^ 2)) = -(a * ((x.ofLp 0 - P.ofLp 0) ^ 2 + (x.ofLp 1 - P.ofLp 1) ^ 2 + (x.ofLp 2 - P.ofLp 2) ^ 2)) -/ ring
theorem sq3 {x : ℝ} (h : 0 < x) : √x ^ 3 = exp (3 / 2 * log x) := by
  rw [sqrt_eq_rpow, rpow_def_of_pos h, ← exp_nat_mul]; congr 1; push_cast; /-> ⊢ 3 * (log x * (1 / 2)) = 3 / 2 * log x -/ ring
theorem OV_eq {g : ℕ → ℝ} (h : 0 < g 0) : OV g = exp ((g 1 ^ 2 + g 2 ^ 2 + g 3 ^ 2) / g 0 + g 4 + 3 / 2 * (log π - log (g 0))) := by
  rw [OV, ov, sq3 (by positivity), ← exp_add, log_div pi_ne_zero h.ne']

theorem cg {a : ℝ} (ha : 0 < a) (b1 b2 b3 c : ℂ) :
    ∫ x : Space, Complex.exp (-a * ((x 0 : ℂ) ^ 2 + (x 1 : ℂ) ^ 2 + (x 2 : ℂ) ^ 2) + 2 * (b1 * x 0 + b2 * x 1 + b3 * x 2) + c) =
      Complex.exp ((b1 ^ 2 + b2 ^ 2 + b3 ^ 2) / a + c + 3 / 2 * ((log π : ℝ) - (log a : ℝ))) := by
  have h := GaussianFourier.integral_cexp_neg_mul_sum_add (b := a) (by simpa) ![2 * b1, 2 * b2, 2 * b3]
  --> h : ∫ (v : Fin (Nat.succ 0).succ.succ → ℝ), Complex.exp (-↑a * ∑ i, ↑(v i) ^ 2 + ∑ i, ![2 * b1, 2 * b2, 2 * b3] i * ↑(v i)) = (↑π / ↑a) ^ (↑(Fintype.card (Fin (Nat.succ 0).succ.succ)) / 2) * Complex.exp ((∑ i, ![2 * b1, 2 * b2, 2 * b3] i ^ 2) / (4 * ↑a))
  rw [← (PiLp.volume_preserving_toLp (Fin 3)).integral_comp (MeasurableEquiv.toLp 2 _).measurableEmbedding]
  --> ⊢ ∫ (x : Fin 3 → ℝ), Complex.exp (-↑a * (↑((WithLp.toLp 2 x).ofLp 0) ^ 2 + ↑((WithLp.toLp 2 x).ofLp 1) ^ 2 + ↑((WithLp.toLp 2 x).ofLp 2) ^ 2) + 2 * (b1 * ↑((WithLp.toLp 2 x).ofLp 0) + b2 * ↑((WithLp.toLp 2 x).ofLp 1) + b3 * ↑((WithLp.toLp 2 x).ofLp 2)) + c) ∂volume = …
  have h2 := congrArg (· * Complex.exp c) h
  --> h2 : (∫ (v : Fin (Nat.succ 0).succ.succ → ℝ), Complex.exp (-↑a * ∑ i, ↑(v i) ^ 2 + ∑ i, ![2 * b1, 2 * b2, 2 * b3] i * ↑(v i))) * Complex.exp c = (↑π / ↑a) ^ (↑(Fintype.card (Fin (Nat.succ 0).succ.succ)) / 2) * Complex.exp ((∑ i, ![2 * b1, 2 * b2, 2 * b3] i ^ 2) / (4 * ↑a)) * Complex.exp c
  simp only [← integral_mul_const] at h2
  --> h2 : ∫ (a_1 : Fin (Nat.succ 0).succ.succ → ℝ), Complex.exp (-↑a * ∑ i, ↑(a_1 i) ^ 2 + ∑ i, ![2 * b1, 2 * b2, 2 * b3] i * ↑(a_1 i)) * Complex.exp c = …
  refine (integral_congr_ae (.of_forall fun x => ?_)).trans (h2.trans ?_)
  --> x : Fin 3 → ℝ
  --> ⊢ … = Complex.exp (-↑a * ∑ i, ↑(x i) ^ 2 + ∑ i, ![2 * b1, 2 * b2, 2 * b3] i * ↑(x i)) * Complex.exp c
  · simp only [← Complex.exp_add]; congr 1; simp [Fin.sum_univ_three]; /-> ⊢ 2 * (b1 * ↑(x 0) + b2 * ↑(x 1) + b3 * ↑(x 2)) = 2 * b1 * ↑(x 0) + 2 * b2 * ↑(x 1) + 2 * b3 * ↑(x 2) -/ ring
  --> ⊢ (↑π / ↑a) ^ (↑(Fintype.card (Fin (Nat.succ 0).succ.succ)) / 2) * Complex.exp ((∑ i, ![2 * b1, 2 * b2, 2 * b3] i ^ 2) / (4 * ↑a)) * Complex.exp c = …
  · rw [← Complex.ofReal_div, Complex.cpow_def_of_ne_zero (Complex.ofReal_ne_zero.2 (by positivity)),
      ← Complex.ofReal_log (by positivity), log_div pi_ne_zero ha.ne']
    --> ⊢ Complex.exp (↑(log π - log a) * …) * … * Complex.exp c = …
    simp only [← Complex.exp_add]; congr 1; simp [Fin.sum_univ_three]; /-> ⊢ (↑(log π) - ↑(log a)) * (3 / 2) + ((2 * b1) ^ 2 + (2 * b2) ^ 2 + (2 * b3) ^ 2) / (4 * ↑a) + c = (b1 ^ 2 + b2 ^ 2 + b3 ^ 2) / ↑a + c + 3 / 2 * (↑(log π) - ↑(log a)) -/ ring

theorem int_E {g : ℕ → ℝ} (h : 0 < g 0) : ∫ x, E g x = OV g := by
  apply Complex.ofReal_injective
  --> ⊢ ↑(∫ (x : Space), E g x) = ↑(OV g)
  rw [OV_eq h, ← integral_complex_ofReal]; simp only [E]; push_cast; /-> ⊢ ∫ (x : Space), Complex.exp (-↑(g 0) * (↑(x.ofLp 0) ^ 2 + ↑(x.ofLp 1) ^ 2 + ↑(x.ofLp 2) ^ 2) + 2 * (↑(g 1) * ↑(x.ofLp 0) + ↑(g 2) * ↑(x.ofLp 1) + ↑(g 3) * ↑(x.ofLp 2)) + ↑(g 4)) = Complex.exp ((↑(g 1) ^ 2 + ↑(g 2) ^ 2 + ↑(g 3) ^ 2) / ↑(g 0) + ↑(g 4) + 3 / 2 * (↑(log π) - ↑(log (g 0)))) -/ exact cg h _ _ _ _

theorem trial_E {g : ℕ → ℝ} (h : 0 < g 0) : Trial (E g) := by
  have : E g = fun x => exp ((g 1 ^ 2 + g 2 ^ 2 + g 3 ^ 2) / g 0 + g 4) * exp (-g 0 * ‖x - !₂[g 1 / g 0, g 2 / g 0, g 3 / g 0]‖ ^ 2) := by
    funext x; rw [E, nsq, ← exp_add]; congr 1; simp; field_simp; /-> x : Space  ⊢ g 0 * (-(g 0 * (x.ofLp 0 ^ 2 + x.ofLp 1 ^ 2 + x.ofLp 2 ^ 2)) + 2 * (x.ofLp 0 * g 1 + x.ofLp 1 * g 2 + x.ofLp 2 * g 3) + g 4) = g 1 ^ 2 + g 2 ^ 2 + g 3 ^ 2 + g 0 * g 4 + -((g 0 * x.ofLp 0 - g 1) ^ 2 + (g 0 * x.ofLp 1 - g 2) ^ 2 + (g 0 * x.ofLp 2 - g 3) ^ 2) -/ ring
  rw [this]; /-> ⊢ Trial fun x => rexp ((g 1 ^ 2 + g 2 ^ 2 + g 3 ^ 2) / g 0 + g 4) * rexp (-g 0 * ‖x - !₂[g 1 / g 0, g 2 / g 0, g 3 / g 0]‖ ^ 2) -/ fun_prop (disch := positivity)

def VA : NonUnitalSubalgebra ℝ (Space → ℝ) where
  carrier := {u | Trial u ∧ Differentiable ℝ u}
  add_mem' a b := ⟨a.1.add b.1, a.2.add b.2⟩
  zero_mem' := ⟨Trial.zero, differentiable_const _⟩
  mul_mem' a b := ⟨a.1.mul_tempered b.1.tempered, a.2.mul b.2⟩
  smul_mem' c u a := ⟨by have := a.1; show Trial fun x => c * u x; fun_prop, a.2.const_smul c⟩
def V : Type := VA
instance : NonUnitalCommRing V := inferInstanceAs (NonUnitalCommRing VA)
instance : Module ℝ V := inferInstanceAs (Module ℝ VA)
def V.f (u : V) (x : Space) : ℝ := u.1 x
@[ext] theorem V.ext {u v : V} (h : ∀ x, u.f x = v.f x) : u = v := Subtype.ext (funext h)
def V.d (u : V) (k : Fin 3) (x : Space) : ℝ := pd (unit k) u.f x
section
variable (u v : V) (c : ℝ) (k : Fin 3) (x : Space) {ι : Type*} (s : Finset ι) (w : ι → V)
@[fun_prop] theorem V.tr : Trial fun x => u.f x := u.2.1
@[fun_prop] theorem V.te : Tempered fun x => u.f x := u.tr.tempered
@[fun_prop] theorem V.ra : Rapid fun x => u.f x := u.tr.rapid
@[fun_prop] theorem V.sl : Slow fun x => u.f x := u.ra.slow
@[fun_prop] theorem V.we : Weight fun x => u.f x := u.ra.weight
@[fun_prop] theorem V.co : Continuous fun x => u.f x := u.tr.continuous
@[fun_prop] theorem V.int : Integrable fun x => u.f x := u.ra.integrable
@[fun_prop] theorem V.dra : Rapid fun x => u.d k x := by have : Trial u.f := u.tr; unfold V.d; /-> ⊢ Rapid fun x => pd (unit k) u.f x -/ fun_prop
@[fun_prop] theorem V.dsl : Slow fun x => u.d k x := (u.dra k).slow
@[fun_prop] theorem V.dwe : Weight fun x => u.d k x := (u.dra k).weight
theorem V.df : Differentiable ℝ u.f := u.2.2
@[simp] theorem f_add : (u + v).f x = u.f x + v.f x := rfl
@[simp] theorem f_sub : (u - v).f x = u.f x - v.f x := rfl
@[simp] theorem f_mul : (u * v).f x = u.f x * v.f x := rfl
@[simp] theorem f_smul : (c • u).f x = c * u.f x := rfl
@[simp] theorem f_zero : (0 : V).f x = 0 := rfl
@[simp] theorem f_sum : (∑ i ∈ s, w i).f x = ∑ i ∈ s, (w i).f x := map_sum (AddMonoidHom.mk' (fun u : V => u.f x) fun _ _ => rfl) _ _
instance : IsScalarTower ℝ V V := ⟨fun _ _ _ => V.ext fun _ => mul_assoc _ _ _⟩
instance : SMulCommClass ℝ V V := ⟨fun c a b => V.ext fun x => mul_left_comm c (a.f x) (b.f x)⟩
@[simp] theorem d_add : (u + v).d k x = u.d k x + v.d k x := congrArg (· (unit k)) (fderiv_add (u.df x) (v.df x))
@[simp] theorem d_sub : (u - v).d k x = u.d k x - v.d k x := congrArg (· (unit k)) (fderiv_sub (u.df x) (v.df x))
@[simp] theorem d_smul : (c • u).d k x = c * u.d k x := congrArg (· (unit k)) (fderiv_const_smul (u.df x) c)
@[simp] theorem d_mul : (u * v).d k x = u.f x * v.d k x + v.f x * u.d k x := congrArg (· (unit k)) (fderiv_mul (u.df x) (v.df x))
@[simp] theorem d_sum : (∑ i ∈ s, w i).d k x = ∑ i ∈ s, (w i).d k x := map_sum (AddMonoidHom.mk' (fun u : V => u.d k x) fun _ _ => d_add ..) _ _
def I : V →ₗ[ℝ] ℝ where
  toFun u := ∫ x, u.f x
  map_add' u v := integral_add u.int v.int
  map_smul' c u := integral_const_mul c u.f
theorem I_eq : I u = ∫ x, u.f x := rfl
def gg (u v : V) (x : Space) : ℝ := ∑ k, u.d k x * v.d k x
@[fun_prop] theorem gg_ra : Rapid fun x => gg u v x := by unfold gg; /-> ⊢ Rapid fun x => ∑ k, u.d k x * v.d k x -/ fun_prop
@[fun_prop] theorem gg_sl : Slow fun x => gg u v x := (gg_ra u v).slow
@[fun_prop] theorem gg_int : Integrable fun x => gg u v x := (gg_ra u v).integrable
def AK (κ : ℝ) (u v : V) : ℝ := (∫ x, gg u v x) / 2 + κ * I (u * v)
theorem AK_symm : AK c u v = AK c v u := by simp only [AK, gg, mul_comm]
theorem AK_add (t : V) : AK c t (u + v) = AK c t u + AK c t v := by
  have : ∀ x, gg t (u + v) x = gg t u x + gg t v x := by simp [gg, mul_add, sum_add_distrib]
  simp only [AK, this, integral_add (gg_int _ _) (gg_int _ _), mul_add, map_add]; /-> ⊢ ((∫ (a : Space), gg t u a) + ∫ (a : Space), gg t v a) / 2 + (c * I (t * u) + c * I (t * v)) = (∫ (a : Space), gg t u a) / 2 + c * I (t * u) + ((∫ (a : Space), gg t v a) / 2 + c * I (t * v)) -/ ring
theorem AK_smul (a : ℝ) : AK c u (a • v) = a * AK c u v := by
  have : ∀ x, gg u (a • v) x = a * gg u v x := by simp [gg, mul_sum, mul_left_comm]
  simp only [AK, this, integral_const_mul, mul_smul_comm, map_smul, smul_eq_mul]; /-> ⊢ (a * ∫ (a : Space), gg u v a) / 2 + c * (a * I (u * v)) = a * ((∫ (a : Space), gg u v a) / 2 + c * I (u * v)) -/ ring
def AL (κ : ℝ) : V →ₗ[ℝ] V →ₗ[ℝ] ℝ := .mk₂ ℝ (AK κ) (fun a b t => by simp only [AK_symm _ t, AK_add])
  (fun a b t => by simp only [AK_symm _ t, AK_smul, smul_eq_mul]) (fun _ _ _ => AK_add ..) fun _ _ _ => AK_smul ..
theorem AL_symm : AL c u v = AL c v u := AK_symm ..
theorem AL_eq : AL c u v = (∫ x, gg u v x) / 2 + c * ∫ x, u.f x * v.f x := rfl
end
theorem pk_I : PosKernel fun u v : V => I (u * v) :=
  PosKernel.integral (F := fun x (u v : V) => u.f x * v.f x) (.of_forall fun _ => posKernel_rank_one _) fun u v => (u * v).int

def cb (n : ℕ) (c : ℕ → ℝ) (g : ℕ → V) : V := ∑ i ∈ range n, c i • g i
theorem cb_mul (n c g) (u : V) : cb n c g * u = cb n c fun i => g i * u := by simp only [cb, sum_mul, smul_mul_assoc]
theorem mul_cb (n c g) (u : V) : u * cb n c g = cb n c fun i => u * g i := by simp only [cb, mul_sum, mul_smul_comm]
theorem map_cb (L : V →ₗ[ℝ] ℝ) (n c g) : L (cb n c g) = ∑ i ∈ range n, c i * L (g i) := by simp only [cb, map_sum, map_smul, smul_eq_mul]
theorem I_cbl (n c g) (u : V) : I (cb n c g * u) = ∑ i ∈ range n, c i * I (g i * u) := by rw [cb_mul, map_cb]
theorem I_cbr (n c g) (u : V) : I (u * cb n c g) = ∑ i ∈ range n, c i * I (u * g i) := by rw [mul_cb, map_cb]
theorem f_cb (n c g x) : (cb n c g).f x = ∑ i ∈ range n, c i * (g i).f x := by simp [cb]
theorem d_cb (n c g k x) : (cb n c g).d k x = ∑ i ∈ range n, c i * (g i).d k x := by simp [cb]

structure GP where
  p : ℕ → ℝ
  pos : 0 < p 0
instance : Add GP := ⟨fun g h => ⟨g.p + h.p, add_pos g.pos h.pos⟩⟩
def EV (g : GP) : V := ⟨E g.p, trial_E g.pos, by unfold E; /-> ⊢ Differentiable ℝ fun x => rexp (-g.p 0 * (x.ofLp 0 ^ 2 + x.ofLp 1 ^ 2 + x.ofLp 2 ^ 2) + 2 * (g.p 1 * x.ofLp 0 + g.p 2 * x.ofLp 1 + g.p 3 * x.ofLp 2) + g.p 4) -/ fun_prop⟩
theorem f_EV (g x) : (EV g).f x = E g.p x := rfl
theorem EV_mul (g h : GP) : EV g * EV h = EV (g + h) := V.ext fun x => (E_add ..).symm
theorem I_EV (g : GP) : I (EV g) = OV g.p := int_E g.pos
theorem pd_co (k j : Fin 3) (x : Space) : HasFDerivAt (fun x : Space => x j) (EuclideanSpace.proj (𝕜 := ℝ) j) x :=
  (EuclideanSpace.proj (𝕜 := ℝ) j).hasFDerivAt
theorem d_EV (g : GP) (k x) : (EV g).d k x = 2 * (g.p (k + 1) - g.p 0 * x k) * (EV g).f x := by
  have c := fun j => pd_co k j x
  --> c : ∀ (j : Fin 3), HasFDerivAt (fun x => x.ofLp j) (EuclideanSpace.proj j) x
  have h : HasFDerivAt (EV g).f _ x := ((((((c 0).pow 2).add ((c 1).pow 2)).add ((c 2).pow 2)).const_mul (-g.p 0)).add
    (((((c 0).const_mul (g.p 1)).add ((c 1).const_mul (g.p 2))).add ((c 2).const_mul (g.p 3))).const_mul 2) |>.add_const (g.p 4)).exp
  rw [V.d, pd, h.fderiv, f_EV, E]
  fin_cases k <;> simp [unit] <;> ring

theorem parts1 (u : V) (k : Fin 3) (a b : ℝ) : ∫ x, ((a * x k + b) * u.d k x + a * u.f x) = 0 := by
  have h := by_parts (f := fun x : Space => a * x k + b) (g := u.f) (by fun_prop) u.tr (unit k)
  --> h : ∫ (x : Space), (a * x.ofLp k + b) * pd (unit k) u.f x = -∫ (x : Space), pd (unit k) (fun x => a * x.ofLp k + b) x * u.f x
  have e : ∀ x, pd (unit k) (fun x : Space => a * x k + b) x = a := fun x => by
    --> x : Space  ⊢ pd (unit k) (fun x => a * x.ofLp k + b) x = a
    rw [pd, (((pd_co k k x).const_mul a).add_const b).fderiv]; /-> ⊢ (a • EuclideanSpace.proj k) (unit k) = a -/ simp [unit]
  rw [integral_add (by fun_prop) (by fun_prop)]; simp only [e] at h; /-> h : ∫ (x : Space), (a * x.ofLp k + b) * pd (unit k) u.f x = -∫ (x : Space), a * u.f x  ⊢ (∫ (a_1 : Space), (a * a_1.ofLp k + b) * u.d k a_1) + ∫ (a_1 : Space), a * u.f a_1 = 0 -/ simp only [V.d, h, neg_add_cancel]

theorem moment (g : GP) (α b1 b2 b3 γ : ℝ) :
    ∫ x, (α * (x 0 ^ 2 + x 1 ^ 2 + x 2 ^ 2) + 2 * (b1 * x 0 + b2 * x 1 + b3 * x 2) + γ) * E g.p x =
    (γ + (α * (3 / 2 + (g.p 1 ^ 2 + g.p 2 ^ 2 + g.p 3 ^ 2) / g.p 0) + 2 * (b1 * g.p 1 + b2 * g.p 2 + b3 * g.p 3)) / g.p 0) * OV g.p := by
  have h := sum_eq_zero (s := univ) fun k _ => parts1 (EV g) k (-α / (2 * g.p 0)) (-(α * g.p (k + 1) / (2 * g.p 0) + ![b1, b2, b3] k) / g.p 0)
  --> h : ∑ x, ∫ (x_1 : Space), (-α / (2 * g.p 0) * x_1.ofLp x + -(α * g.p (↑x + 1) / (2 * g.p 0) + ![b1, b2, b3] x) / g.p 0) * (EV g).d x x_1 + -α / (2 * g.p 0) * (EV g).f x_1 = 0
  rw [← integral_finsetSum _ (by intro k _; fun_prop)] at h
  --> h : ∫ (a : Space), ∑ i, ((-α / (2 * g.p 0) * a.ofLp i + -(α * g.p (↑i + 1) / (2 * g.p 0) + ![b1, b2, b3] i) / g.p 0) * (EV g).d i a + -α / (2 * g.p 0) * (EV g).f a) = 0
  rw [← add_zero (_ * OV g.p), ← I_EV, I_eq, ← integral_const_mul]
  --> ⊢ … = (∫ (a : Space), … * (EV g).f a) + 0
  nth_rw 1 [← h]
  --> ⊢ … = … + ∫ (a : Space), ∑ i, ((-α / (2 * g.p 0) * a.ofLp i + -(α * g.p (↑i + 1) / (2 * g.p 0) + ![b1, b2, b3] i) / g.p 0) * (EV g).d i a + -α / (2 * g.p 0) * (EV g).f a)
  rw [← integral_add (by fun_prop) (by fun_prop)]
  --> ⊢ … = ∫ (a : Space), … + …
  congr 1; funext x; have := g.pos
  --> x : Space;  this : 0 < g.p 0
  --> ⊢ … = … * (EV g).f x + ∑ i, ((-α / (2 * g.p 0) * x.ofLp i + …) * (EV g).d i x + -α / (2 * g.p 0) * (EV g).f x)
  simp [Fin.sum_univ_three, d_EV, f_EV]; field_simp; ring

def sy (f : ℕ → ℕ → ℝ) (i j : ℕ) : ℝ := if min i j ≤ max i j then f (max i j) (min i j) else 0
theorem sy_symm (f i j) : sy f i j = sy f j i := by simp only [sy, min_comm, max_comm]
theorem sy_eq {f g : ℕ → ℕ → ℝ} (e : ∀ i j, g i j = f i j) (h : ∀ i j, g i j = g j i) (i j) : g i j = sy f i j := by
  rcases le_total i j with l | l
  --> l : i ≤ j
  · simp [sy, l, ← e, h i j]
  --> l : j ≤ i
  · simp [sy, l, ← e]

/-! Radial checks -/
def env (P : ℝ → ℝ → ℕ → ℝ) (i : ℕ) : ℝ := P (ms i) (ms (i + 1)) 0 + ∑ o ∈ range 8, min 0 (P (ms i) (ms (i + 1)) (o + 1))
def Cell (i : ℕ) (x : ℝ) : Prop := ms i ≤ x ∧ (i + 1 = NM ∨ x ≤ ms (i + 1))
theorem ms_nn (i) : 0 ≤ ms i := by unfold ms; /-> ⊢ 0 ≤ if i = 0 then 0 else if i = NM then 0 else ps (msd i) -/ split_ifs <;> simp [(ps_pos _).le]
theorem ms_NM : ms NM = 0 := by simp [ms]
theorem ex_cell {a b : ℕ} {x : ℝ} (h : a < b) (h1 : ms a ≤ x) (h2 : b = NM ∨ x ≤ ms b) : ∃ i, a ≤ i ∧ i < b ∧ Cell i x := by
  induction b, h using Nat.le_induction with
  --> h2 : a.succ = NM ∨ x ≤ ms a.succ  ⊢ ∃ i, a ≤ i ∧ i < a.succ ∧ Cell i x
  | base => exact ⟨a, le_rfl, by omega, h1, h2⟩
  | succ b hb ih =>
    --> hb : a.succ ≤ b;  ih : b = NM ∨ x ≤ ms b → ∃ i, a ≤ i ∧ i < b ∧ Cell i x
    --> h2 : b + 1 = NM ∨ x ≤ ms (b + 1)  ⊢ ∃ i, a ≤ i ∧ i < b + 1 ∧ Cell i x
    rcases le_total x (ms b) with l | l
    --> l : x ≤ ms b
    · obtain ⟨i, p, q, r⟩ := ih (.inr l); /-> i : ℕ;  p : a ≤ i;  q : i < b;  r : Cell i x -/ exact ⟨i, p, by omega, r⟩
    --> l : ms b ≤ x
    · exact ⟨b, by omega, by omega, l, h2⟩
theorem env_le {f P} (h : Minorant 0 8 f P) {i x} (hx : 0 < x) (c : Cell i x) : env P i ≤ f x := by
  have h3 : ms i < ms (i + 1) → x ≤ ms (i + 1) := fun l => c.2.elim (fun e => by rw [e, ms_NM] at l; linarith [ms_nn i]) id
  refine le_trans ?_ (h (ms i) (ms (i + 1)) x le_rfl (ms_nn i) hx c.1 h3)
  --> ⊢ env P i ≤ ∑ k ∈ range (8 + 1), P (ms i) (ms (i + 1)) k * (if ms i < ms (i + 1) then (x ^ 2 - ms i ^ 2) / (ms (i + 1) ^ 2 - ms i ^ 2) else 0) ^ k
  generalize ht : (if ms i < ms (i + 1) then (x ^ 2 - ms i ^ 2) / (ms (i + 1) ^ 2 - ms i ^ 2) else 0) = t
  --> t : ℝ;  ht : (if ms i < ms (i + 1) then (x ^ 2 - ms i ^ 2) / (ms (i + 1) ^ 2 - ms i ^ 2) else 0) = t
  --> ⊢ env P i ≤ ∑ k ∈ range (8 + 1), P (ms i) (ms (i + 1)) k * t ^ k
  have : 0 ≤ t ∧ t ≤ 1 := by
    have a := ms_nn i; have b := c.1
    --> a : 0 ≤ ms i;  b : ms i ≤ x
    rw [← ht]; split_ifs with l
    --> l : ms i < ms (i + 1)
    --> ⊢ 0 ≤ (x ^ 2 - ms i ^ 2) / (ms (i + 1) ^ 2 - ms i ^ 2) ∧ (x ^ 2 - ms i ^ 2) / (ms (i + 1) ^ 2 - ms i ^ 2) ≤ 1
    · have := h3 l
      --> this : x ≤ ms (i + 1)
      exact ⟨div_nonneg (by nlinarith) (by nlinarith), div_le_one_of_le₀ (by nlinarith) (by nlinarith)⟩
    --> l : ¬ms i < ms (i + 1)  ⊢ 0 ≤ 0 ∧ 0 ≤ 1
    · simp
  rw [sum_range_succ', env, pow_zero, mul_one, add_comm]
  --> ⊢ ∑ o ∈ range 8, min 0 (P (ms i) (ms (i + 1)) (o + 1)) + P (ms i) (ms (i + 1)) 0 ≤ ∑ k ∈ range 8, P (ms i) (ms (i + 1)) (k + 1) * t ^ (k + 1) + P (ms i) (ms (i + 1)) 0
  refine add_le_add (sum_le_sum fun k _ => ?_) le_rfl
  --> k : ℕ;  x✝ : k ∈ range 8
  --> ⊢ min 0 (P (ms i) (ms (i + 1)) (k + 1)) ≤ P (ms i) (ms (i + 1)) (k + 1) * t ^ (k + 1)
  have a := pow_nonneg this.1 (k + 1); have b := pow_le_one₀ this.1 this.2 (n := k + 1)
  --> a : 0 ≤ t ^ (k + 1);  b : t ^ (k + 1) ≤ 1
  rw [min_def]; /-> ⊢ (if 0 ≤ P (ms i) (ms (i + 1)) (k + 1) then 0 else P (ms i) (ms (i + 1)) (k + 1)) ≤ … -/ split_ifs <;> nlinarith
theorem rad_le {f P} (h : Minorant 0 8 f P) {B x} (c : ∀ i < NM, B ≤ env P i) (hx : 0 < x) : B ≤ f x := by
  obtain ⟨i, -, l, e⟩ := ex_cell (a := 0) (b := NM) (x := x) (Nat.succ_pos _) (by simp [ms, hx.le]) (.inl rfl)
  --> i : ℕ;  l : i < NM;  e : Cell i x
  exact (c i l).trans (env_le h hx e)

/-! Linear combinations and dominated functionals -/
variable {X Y ι κ : Type*}
def Lin (Λ : (ι → ℝ) → ℝ) : Prop := ∃ (α : Type) (s : Finset α) (c : α → ℝ) (f : α → ι), ∀ L, Λ L = ∑ i ∈ s, c i * L (f i)
theorem Lin.ev (i : ι) : Lin fun L => L i := ⟨Unit, univ, 1, fun _ => i, by simp⟩
theorem Lin.sum {α : Type} {s : Finset α} {Λ : α → (ι → ℝ) → ℝ} (h : ∀ a, Lin (Λ a)) : Lin fun L => ∑ a ∈ s, Λ a L := by
  choose β t c f e using h
  --> β : α → Type;  t : (a : α) → Finset (β a);  c : (a : α) → β a → ℝ;  f : (a : α) → β a → ι
  --> e : ∀ (a : α) (L : ι → ℝ), Λ a L = ∑ i ∈ t a, c a i * L (f a i)
  exact ⟨Sigma β, s.sigma t, fun p => c p.1 p.2, fun p => f p.1 p.2, by simp [sum_sigma, e]⟩
theorem Lin.mul {Λ : (ι → ℝ) → ℝ} {a : ℝ} (h : Lin Λ) : Lin fun L => a * Λ L := by
  obtain ⟨α, s, c, f, e⟩ := h
  --> α : Type;  s : Finset α;  c : α → ℝ;  f : α → ι;  e : ∀ (L : ι → ℝ), Λ L = ∑ i ∈ s, c i * L (f i)
  exact ⟨α, s, fun i => a * c i, f, by simp [e, mul_sum, mul_assoc]⟩
theorem Lin.add {Λ M : (ι → ℝ) → ℝ} (h : Lin Λ) (g : Lin M) : Lin fun L => Λ L + M L := by
  simpa using Lin.sum (s := univ) (Λ := ![Λ, M]) (by simp [h, g])
theorem Lin.sub {Λ M : (ι → ℝ) → ℝ} (h : Lin Λ) (g : Lin M) : Lin fun L => Λ L - M L := by
  simpa [sub_eq_add_neg] using h.add (g.mul (a := -1))
theorem Lin.cb {α : Type} (s : Finset α) (c : α → ℝ) (f : α → ι) : Lin fun L => ∑ a ∈ s, c a * L (f a) := .sum fun _ => (Lin.ev _).mul
theorem Lin.comm {Λ : (ι → ℝ) → ℝ} {M : (κ → ℝ) → ℝ} (h : Lin Λ) (g : Lin M) (G : ι → κ → ℝ) :
    Λ (fun i => M (G i)) = M fun j => Λ (G · j) := by
  obtain ⟨α, s, c, f, e⟩ := h; obtain ⟨β, t, d, f', e'⟩ := g
  --> α : Type;  s : Finset α;  c : α → ℝ;  f : α → ι;  e : ∀ (L : ι → ℝ), Λ L = ∑ i ∈ s, c i * L (f i)
  --> β : Type;  t : Finset β;  d : β → ℝ;  f' : β → κ;  e' : ∀ (L : κ → ℝ), M L = ∑ i ∈ t, d i * L (f' i)
  simp only [e, e', mul_sum]; rw [sum_comm]; /-> ⊢ ∑ y ∈ t, ∑ x ∈ s, c x * (d y * G (f x) (f' y)) = ∑ x ∈ t, ∑ i ∈ s, d x * (c i * G (f i) (f' x)) -/ simp only [mul_left_comm]
theorem _root_.QM.PosKernel.Lin {K : X → X → ℝ} (h : PosKernel K) {Λ : Y → (X → ℝ) → ℝ} (l : ∀ y, BB.Lin (Λ y)) :
    PosKernel fun a b => Λ a fun i => Λ b (K i) := by
  refine ⟨fun a b => by rw [(l a).comm (l b)]; congr; funext i; congr; funext j; exact h.symm _ _, fun n d y => ?_⟩
  --> n : ℕ;  d : Fin n → ℝ;  y : Fin n → Y  ⊢ 0 ≤ ∑ i, ∑ j, (d i * Λ (y i) fun i => Λ (y j) (K i)) * d j
  have m := Lin.sum (s := univ) fun i => (l (y i)).mul (a := d i)
  --> m : BB.Lin fun L => ∑ a, d a * Λ (y a) L
  have : 0 ≤ ∑ a, d a * Λ (y a) fun i => ∑ b, d b * Λ (y b) (K i) := by
    obtain ⟨α, s, c, f, e⟩ := m
    --> α : Type;  s : Finset α;  c : α → ℝ;  f : α → X
    --> e : ∀ (L : X → ℝ), (fun L => ∑ a, d a * Λ (y a) L) L = ∑ i ∈ s, c i * L (f i)
    simp only at e; simp only [e]; simp only [mul_sum]
    --> e : ∀ (L : X → ℝ), ∑ a, d a * Λ (y a) L = ∑ i ∈ s, c i * L (f i)
    --> ⊢ 0 ≤ ∑ x ∈ s, ∑ i ∈ s, c x * (c i * K (f x) (f i))
    exact (pk_fin h s c f).trans_eq (sum_congr rfl fun _ _ => sum_congr rfl fun _ _ => by ring)
  refine this.trans_eq (sum_congr rfl fun a _ => ?_)
  --> a : Fin n;  x✝ : a ∈ univ
  --> ⊢ (d a * Λ (y a) fun i => ∑ b, d b * Λ (y b) (K i)) = ∑ j, (d a * Λ (y a) fun i => Λ (y j) (K i)) * d j
  have e := (l (y a)).comm (Lin.cb univ d id) fun i b => Λ (y b) (K i)
  --> e : (Λ (y a) fun i => ∑ a, d a * (fun b => Λ (y b) (K i)) (id a)) = ∑ a_1, d a_1 * (fun j => Λ (y a) fun x => Λ (y j) (K x)) (id a_1)
  simp only [id] at e
  --> e : (Λ (y a) fun i => ∑ x, d x * Λ (y x) (K i)) = ∑ x, d x * Λ (y a) fun x_1 => Λ (y x) (K x_1)
  rw [e, mul_sum]; /-> ⊢ ∑ i, d a * (d i * Λ (y a) fun x => Λ (y i) (K x)) = ∑ j, (d a * Λ (y a) fun i => Λ (y j) (K i)) * d j -/ exact sum_congr rfl fun _ _ => by ring
theorem _root_.QM.PosKernel.bessel {K : X → X → ℝ} (h : PosKernel K) {α : Type} (s : Finset α) (e : α → X)
    (g : PosKernel fun a b : α → ℝ => ∑ i ∈ s, a i * b i - ∑ i ∈ s, ∑ j ∈ s, a i * K (e i) (e j) * b j) :
    PosKernel fun x y => K x y - ∑ i ∈ s, K x (e i) * K y (e i) := by
  refine ((h.Lin fun x => (Lin.ev x).sub (.cb s (fun i => K x (e i)) e)).add (g.cp fun x i => K x (e i))).eq fun x y => ?_
  --> x y : X
  --> ⊢ … = (fun i => K i y - ∑ a ∈ s, K y (e a) * K i (e a)) x - ∑ a ∈ s, K x (e a) * (fun i => K i y - ∑ a ∈ s, K y (e a) * K i (e a)) (e a) + (∑ i ∈ s, (fun i => K x (e i)) i * (fun i => K y (e i)) i - ∑ i ∈ s, ∑ j ∈ s, (fun i => K x (e i)) i * K (e i) (e j) * (fun i => K y (e i)) j)
  simp only [mul_sub, sum_sub_distrib, mul_sum, h.symm (e _) y, mul_comm (K y _), mul_assoc]; /-> ⊢ … = K x y - ∑ x_1 ∈ s, K x (e x_1) * K y (e x_1) - (∑ x_1 ∈ s, K x (e x_1) * K y (e x_1) - ∑ x_1 ∈ s, ∑ i ∈ s, K x (e x_1) * (K (e x_1) (e i) * K y (e i))) + (∑ i ∈ s, K x (e i) * K y (e i) - ∑ x_1 ∈ s, ∑ x_2 ∈ s, K x (e x_1) * (K (e x_1) (e x_2) * K y (e x_2))) -/ ring
theorem pk_gram {n : ℕ} {G : ℕ → ℕ → ℝ} (h : psd n fun i j => (if i = j then 1 else 0) - G i j) (s : ∀ i j, G i j = G j i) :
    PosKernel fun a b => dot n a b - bil n n G a b :=
  (pk_bil h fun i _ j _ => by simp only [s i j, eq_comm]).eq fun a b => by rw [bil_sub, bil_id, one_mul]

def dk (N : X → X → ℝ) (L : ι → X → ℝ) (G : ι → ι → ℝ) : X ⊕ ι → X ⊕ ι → ℝ
  | .inl x, .inl y => N x y
  | .inl x, .inr j => L j x
  | .inr i, .inl y => L i y
  | .inr i, .inr j => G i j
def Dom (N : X → X → ℝ) (L : ι → X → ℝ) (G : ι → ι → ℝ) : Prop := PosKernel (dk N L G)
variable {N : X → X → ℝ} {L : ι → X → ℝ} {G : ι → ι → ℝ}
theorem Dom.gs (h : Dom N L G) (i j) : G i j = G j i := PosKernel.symm h (.inr i) (.inr j)
theorem Dom.pk (h : Dom N L G) : PosKernel N := PosKernel.cp h Sum.inl
theorem Dom.pg (h : Dom N L G) : PosKernel G := PosKernel.cp h Sum.inr
theorem Dom.lin (h : Dom N L G) {Λ : κ → (ι → ℝ) → ℝ} (l : ∀ k, Lin (Λ k)) :
    Dom N (fun k u => Λ k (L · u)) fun a b => Λ a fun i => Λ b (G i) := by
  refine (PosKernel.Lin h (Λ := Sum.elim (fun x F => F (.inl x)) fun k F => Λ k fun i => F (.inr i)) ?_).eq (by rintro (_ | _) (_ | _) <;> rfl)
  --> ⊢ ∀ (y : X ⊕ κ), Lin (Sum.elim (fun x F => F (Sum.inl x)) (fun k F => Λ k fun i => F (Sum.inr i)) y)
  rintro (x | k)
  --> x : X
  --> ⊢ Lin (Sum.elim (fun x F => F (Sum.inl x)) (fun k F => Λ k fun i => F (Sum.inr i)) (Sum.inl x))
  · exact .ev _
  --> k : κ
  --> ⊢ Lin (Sum.elim (fun x F => F (Sum.inl x)) (fun k F => Λ k fun i => F (Sum.inr i)) (Sum.inr k))
  · obtain ⟨α, s, c, f, e⟩ := l k; /-> α : Type;  s : Finset α;  c : α → ℝ;  f : α → ι;  e : ∀ (L : ι → ℝ), Λ k L = ∑ i ∈ s, c i * L (f i) -/ exact ⟨α, s, c, fun a => .inr (f a), fun _ => e _⟩
theorem Dom.app (h : Dom N L G) (u : Y → X) (n : ℕ) (f : ℕ → ι) (c : Y → ℕ → ℝ) {γ : ℝ} (hγ : 0 < γ) :
    PosKernel fun x y => N (u x) (u y) / γ + dot n (c x) (fun a => L (f a) (u y)) + dot n (c y) (fun a => L (f a) (u x)) +
      γ * bil n n (fun a b => G (f a) (f b)) (c x) (c y) := by
  refine ((PosKernel.two (h.lin fun y => Lin.cb (range n) (c y) f) (fun _ => 1) (fun _ => γ) (fun y => .inl (u y)) .inr).sm γ⁻¹ (by positivity)).eq fun x y => ?_
  --> x y : Y  ⊢ (long)
  rw [bil_eq_mv]; simp only [dk, dot, mv, mul_comm (G _ _)]; field_simp; /-> ⊢ N (u x) (u y) + γ * ∑ x_1 ∈ range n, c x x_1 * L (f x_1) (u y) + γ * ∑ x_1 ∈ range n, c y x_1 * L (f x_1) (u x) + γ ^ 2 * ∑ x_1 ∈ range n, c x x_1 * ∑ x ∈ range n, c y x * G (f x_1) (f x) = N (u x) (u y) + γ * ∑ x_1 ∈ range n, c y x_1 * L (f x_1) (u x) + γ * ∑ x_1 ∈ range n, c x x_1 * L (f x_1) (u y) + γ ^ 2 * ∑ x_1 ∈ range n, c x x_1 * ∑ x ∈ range n, c y x * G (f x_1) (f x) -/ ring
theorem Dom.sumi {N : ℕ → X → X → ℝ} {L : ℕ → ι → X → ℝ} {G : ℕ → ι → ι → ℝ} (h : ∀ t, Dom (N t) (L t) (G t)) (n : ℕ) (w : ℕ → ℝ)
    (hw : ∀ t, 0 ≤ w t) (T : ι → ℕ) (hT : ∀ i, T i < n) :
    Dom (fun x y => ∑ t ∈ range n, w t * N t x y) (fun i u => w (T i) * L (T i) i u) fun i j => if T i = T j then w (T i) * G (T i) i j else 0 := by
  refine (pk_sum (range n) fun t _ => ((posKernel_rank_one (Sum.elim (fun _ : X => (1 : ℝ)) fun i => if T i = t then 1 else 0)).mul (h t)).sm _ (hw t)).eq ?_
  --> ⊢ ∀ (x y : X ⊕ ι), dk … (fun i u => w (T i) * L (T i) i u) (fun i j => …) x y = ∑ i ∈ range n, w i * (Sum.elim (fun x => 1) (fun i_1 => if T i_1 = i then 1 else 0) x * Sum.elim (fun x => 1) (fun i_1 => if T i_1 = i then 1 else 0) y * dk (N i) (L i) (G i) x y)
  rintro (x | i) (y | j) <;> simp [dk, hT]
  --> i j : ι
  --> ⊢ (if T i = T j then w (T i) * G (T i) i j else 0) = if T i = T j then w (T j) * G (T j) i j else 0
  split_ifs with e <;> simp [e]
end BB
end
end

-- Module Dens
section
noncomputable section
namespace BB
open QM Finset Numerics Real Filter Topology QM.Smoothing QM.Slater
variable {N : ℕ}
def PR (a : Fin N → V) (x : Config N) : ℝ := ∏ i, (a i).f (x i)
theorem PR_tr (a : Fin N → V) : Trial (PR a) := Trial.prod (u := fun i => (a i).f) fun i => (a i).tr
def h1 (v : Space → ℝ) (a b : V) : ℝ := AL 0 a b + ∫ y, v y * (a * b).f y
def W2 (w : Space → Space → ℝ) (a b : V) : ℝ := ∫ y, ∫ z, a.f y * b.f z * w y z
theorem form_PR {S : Particles N} (hm : ∀ i, S.mass i = 1) {c v w} (T : TwoBody S.potential c v w) (a b : Fin N → V) :
    form S (PR a) (PR b) = c * ∏ i, I (a i * b i) + ∑ i, h1 v (a i) (b i) * ∏ m ∈ univ.erase i, I (a m * b m) +
      ∑ i, ∑ j ∈ Iio i, W2 w (a i * b i) (a j * b j) * ∏ m ∈ (univ.erase j).erase i, I (a m * b m) := by
  set f : Fin N → Space → ℝ := fun m => (a m * b m).f with hf
  have r : Rapid fun x : Config N => ∏ m, f m (x m) := Rapid.prod fun i => V.ra _
  have e : ∀ i k, ∫ x, pd (unitOf i k) (PR a) x * pd (unitOf i k) (PR b) x = (∫ y, (a i).d k y * (b i).d k y) * ∏ m ∈ univ.erase i, ∫ y, f m y := fun i k => by
    --> i : Fin N;  k : Fin 3
    --> ⊢ ∫ (x : Config N), pd (unitOf i k) (PR a) x * pd (unitOf i k) (PR b) x = (∫ (y : Space), (a i).d k y * (b i).d k y) * ∏ m ∈ univ.erase i, ∫ (y : Space), f m y
    rw [← integral_replace]; refine integral_congr_ae ?_
    --> ⊢ (fun x => …) =ᵐ[volume] fun x => (a i).d k (x i) * (b i).d k (x i) * ∏ m ∈ univ.erase i, f m (x m)
    filter_upwards [pd_product (φ := fun m => (a m).f) (fun m => (a m).tr) i k, pd_product (φ := fun m => (b m).f) (fun m => (b m).tr) i k] with x p q
    --> x : Config N
    --> p : pd (unitOf i k) (fun x => ∏ m, (a m).f (x m)) x = pd (unit k) (a i).f (x i) * ∏ m ∈ univ.erase i, (a m).f (x m)
    --> q : pd (unitOf i k) (fun x => ∏ m, (b m).f (x m)) x = pd (unit k) (b i).f (x i) * ∏ m ∈ univ.erase i, (b m).f (x m)
    --> ⊢ pd (unitOf i k) (PR a) x * pd (unitOf i k) (PR b) x = (a i).d k (x i) * (b i).d k (x i) * ∏ m ∈ univ.erase i, f m (x m)
    unfold PR; rw [p, q]; simp only [hf, f_mul, prod_mul_distrib, V.d]; /-> ⊢ (pd (unit k) (a i).f (x i) * ∏ m ∈ univ.erase i, (a m).f (x m)) * (pd (unit k) (b i).f (x i) * ∏ m ∈ univ.erase i, (b m).f (x m)) = pd (unit k) (a i).f (x i) * pd (unit k) (b i).f (x i) * ((∏ m ∈ univ.erase i, (a m).f (x m)) * ∏ m ∈ univ.erase i, (b m).f (x m)) -/ ring
  have ta := PR_tr a
  --> ta : Trial (PR a)
  have tb := PR_tr b
  --> tb : Trial (PR b)
  have i0 : ∀ i k, Integrable fun x => pd (unitOf i k) (PR a) x * pd (unitOf i k) (PR b) x / 2 := fun i k => by fun_prop
  have i1 : ∀ i, Integrable fun x : Config N => v (x i) * ∏ m, f m (x m) := fun i => ((T.one.comp (.apply i)).mul_rapid r).integrable
  have i2 : ∀ i j, Integrable fun x : Config N => w (x i) (x j) * ∏ m, f m (x m) := fun i j => ((T.two N i j).mul_rapid r).integrable
  have j0 := fun i => integrable_finsetSum univ fun k _ => i0 i k
  --> j0 : ∀ (i : Fin N), Integrable (fun a_1 => ∑ i_1, pd (unitOf i i_1) (PR a) a_1 * pd (unitOf i i_1) (PR b) a_1 / 2) volume
  have j1 := integrable_finsetSum univ fun i _ => i1 i
  --> j1 : Integrable (fun a => ∑ i, v (a i) * ∏ m, f m (a m)) volume
  have j2 := fun i => integrable_finsetSum (Iio i) fun j _ => i2 i j
  --> j2 : ∀ (i : Fin N), Integrable (fun a => ∑ i_1 < i, w (a i) (a i_1) * ∏ m, f m (a m)) volume
  have k2 := integrable_finsetSum univ fun i _ => j2 i
  --> k2 : Integrable (fun a => ∑ i, ∑ i_1 < i, w (a i) (a i_1) * ∏ m, f m (a m)) volume
  have i3 := r.integrable.const_mul c
  --> i3 : Integrable (fun x => c * ∏ m, f m (x m)) volume
  have p : ∀ x, PR a x * PR b x = ∏ m, f m (x m) := fun x => by simp only [PR, hf, f_mul, prod_mul_distrib]
  simp only [form, hm, mul_one, p]
  --> ⊢ ∫ (x : Config N), ∑ x_1, ∑ x_2, pd (unitOf x_1 x_2) (PR a) x * pd (unitOf x_1 x_2) (PR b) x / 2 + S.potential x * ∏ m, f m (x m) = c * ∏ i, I (a i * b i) + ∑ i, h1 v (a i) (b i) * ∏ i ∈ univ.erase i, I (a i * b i) + ∑ i, ∑ j < i, W2 w (a i * b i) (a j * b j) * ∏ i ∈ (univ.erase j).erase i, I (a i * b i)
  rw [integral_add (integrable_finsetSum _ fun i _ => j0 i) (T.weight.mul_rapid r).integrable]
  --> ⊢ ∫ (a_1 : Config N), ∑ i, ∑ i_1, pd (unitOf i i_1) (PR a) a_1 * pd (unitOf i i_1) (PR b) a_1 / 2 ∂volume + ∫ (a : Config N), S.potential a * ∏ m, f m (a m) ∂volume = …
  simp only [T.eq, add_mul, sum_mul]
  --> ⊢ … + ∫ (a : Config N), c * ∏ m, f m (a m) + ∑ i, v (a i) * ∏ m, f m (a m) + ∑ x, ∑ i < x, w (a x) (a i) * ∏ m, f m (a m) ∂volume = …
  rw [integral_add (f := fun x : Config N => c * ∏ m, f m (x m) + ∑ i, v (x i) * ∏ m, f m (x m)) (i3.add j1) k2, integral_add i3 j1, integral_finsetSum _ fun i _ => j0 i, integral_finsetSum _ fun i _ => i1 i, integral_finsetSum _ fun i _ => j2 i]
  --> ⊢ ∑ i, ∫ (a_1 : Config N), … ∂volume + ((∫ (a : Config N), c * ∏ m, f m (a m)) + ∑ i, ∫ (a : Config N), v (a i) * ∏ m, f m (a m) ∂volume + ∑ i, ∫ (a : Config N), ∑ i_1 < i, w (a i) (a i_1) * ∏ m, f m (a m) ∂volume) = …
  have a0 : ∀ i, ∫ x, ∑ k, pd (unitOf i k) (PR a) x * pd (unitOf i k) (PR b) x / 2 = AL 0 (a i) (b i) * ∏ m ∈ univ.erase i, ∫ y, f m y := fun i => by
    --> i : Fin N
    --> ⊢ ∫ (x : Config N), ∑ k, pd (unitOf i k) (PR a) x * pd (unitOf i k) (PR b) x / 2 = ((AL 0) (a i)) (b i) * ∏ m ∈ univ.erase i, ∫ (y : Space), f m y
    rw [integral_finsetSum _ fun k _ => i0 i k, AL_eq]; simp only [integral_div, e, gg]
    --> ⊢ ∑ x, ((∫ (y : Space), (a i).d x y * (b i).d x y) * …) / 2 = ((∫ (x : Space), ∑ k, (a i).d k x * (b i).d k x) / 2 + 0 * ∫ (x : Space), (a i).f x * (b i).f x) * ∏ m ∈ univ.erase i, ∫ (y : Space), f m y
    rw [integral_finsetSum _ fun k _ => by fun_prop, ← sum_div, ← sum_mul]; /-> ⊢ ((∑ i_1, ∫ (y : Space), (a i).d i_1 y * (b i).d i_1 y) * …) / 2 = ((∑ i_1, ∫ (a_1 : Space), (a i).d i_1 a_1 * (b i).d i_1 a_1) / 2 + …) * … -/ ring
  have a2 : ∀ i, ∫ x : Config N, ∑ j ∈ Iio i, w (x i) (x j) * ∏ m, f m (x m) = ∑ j ∈ Iio i, W2 w (a i * b i) (a j * b j) * ∏ m ∈ (univ.erase j).erase i, I (a m * b m) := fun i => by
    --> i : Fin N
    --> ⊢ ∫ (x : Config N), ∑ j < i, w (x i) (x j) * ∏ m, f m (x m) = ∑ j < i, W2 w (a i * b i) (a j * b j) * ∏ m ∈ (univ.erase j).erase i, I (a m * b m)
    rw [integral_finsetSum _ fun j _ => i2 i j]; /-> ⊢ ∑ i_1 < i, ∫ (a : Config N), w (a i) (a i_1) * ∏ m, f m (a m) ∂volume = … -/ exact sum_congr rfl fun j h => integral_two f (mem_Iio.1 h).ne w (i2 i j)
  simp only [a0, a2, Slater.integral_one, integral_const_mul, integral_fintype_prod_volume_eq_prod, h1, add_mul, sum_add_distrib, I_eq]
  simp only [hf]; ring
theorem near {ψ : Config N → ℝ} (hψ : Continuous ψ) (sym : ∀ (σ : Equiv.Perm (Fin N)) x, ψ (x ∘ σ) = ψ x) {K : Set (Config N)} (hK : IsCompact K) {ε : ℝ} (hε : 0 < ε) :
    ∃ (s : Finset C(Space, ℝ)) (c : C(Space, ℝ) → ℝ), ∀ x ∈ K, |∑ u ∈ s, c u * ∏ i, u (x i) - ψ x| ≤ ε := by
  classical
  let r : Config N → Config N → Prop := fun x y => ∀ u : C(Space, ℝ), ∏ i, u (x i) = ∏ i, u (y i)
  have res : ∀ x y, r x y → ψ x = ψ y := fun x y h => by
    --> x y : Config N;  h : r x y  ⊢ ψ x = ψ y
    have cd : ∀ p, Fintype.card {i // x i = p} = Fintype.card {i // y i = p} := fun p => by
      --> p : Space  ⊢ Fintype.card { i // x i = p } = Fintype.card { i // y i = p }
      obtain ⟨u, u0, u1, -⟩ := exists_continuous_zero_one_of_isClosed (s := (Set.range x ∪ Set.range y) \ {p}) (t := {p}) (Set.toFinite _).isClosed isClosed_singleton Set.disjoint_sdiff_left
      --> u : C(Space, ℝ);  u0 : Set.EqOn (⇑u) 0 ((Set.range x ∪ Set.range y) \ {p});  u1 : Set.EqOn (⇑u) 1 {p}
      have e : ∀ z ∈ Set.range x ∪ Set.range y, (u + 1) z = if z = p then 2 else 1 := fun z hz => by
        --> z : Space;  hz : z ∈ Set.range x ∪ Set.range y  ⊢ (u + 1) z = if z = p then 2 else 1
        split_ifs with q
        --> q : z = p  ⊢ (u + 1) z = 2
        · have := u1 (Set.mem_singleton_iff.2 q); simp at this; simp [this]; /-> this : u z = 1  ⊢ 1 + 1 = 2 -/ norm_num
        --> q : ¬z = p  ⊢ (u + 1) z = 1
        · have := u0 ⟨hz, q⟩; simp at this; /-> this : u z = 0 -/ simp [this]
      have := h (u + 1)
      --> this : ∏ i, (u + 1) (x i) = ∏ i, (u + 1) (y i)
      rw [prod_congr rfl fun i _ => e (x i) (.inl ⟨i, rfl⟩), prod_congr rfl fun i _ => e (y i) (.inr ⟨i, rfl⟩), ← prod_filter, ← prod_filter, prod_const, prod_const] at this
      --> this : 2 ^ #{a | x a = p} = 2 ^ #{a | y a = p}
      simp only [Fintype.card_subtype]; /-> ⊢ #{x_1 | x x_1 = p} = #{x | y x = p} -/ exact pow_right_injective₀ (by norm_num) (by norm_num) this
    rw [← sym (Equiv.ofFiberEquiv fun p => Fintype.equivOfCardEq (cd p)) y]; congr 1; funext i; /-> i : Fin N  ⊢ x i = (y ∘ ⇑(Equiv.ofFiberEquiv fun p => Fintype.equivOfCardEq ⋯)) i -/ exact (Equiv.ofFiberEquiv_map _ i).symm
  let Φ : C(Space, ℝ) →* C(Quot r, ℝ) := ⟨⟨fun u => ⟨Quot.lift (fun x => ∏ i, u (x i)) fun _ _ h => h u, continuous_quot_lift _ (by fun_prop)⟩, by ext ⟨x⟩; simp⟩, fun u v => by ext ⟨x⟩; simp [prod_mul_distrib]⟩
  have sep : (Algebra.adjoin ℝ (MonoidHom.mrange Φ : Set C(Quot r, ℝ))).SeparatesPoints := by
    rintro ⟨x⟩ ⟨y⟩ h
    --> x✝ : Quot r;  x : Config N;  y✝ : Quot r;  y : Config N;  h : Quot.mk r x ≠ Quot.mk r y
    --> ⊢ ∃ f ∈ (fun f => ⇑f) '' ↑(Algebra.adjoin ℝ ↑(MonoidHom.mrange Φ)), f (Quot.mk r x) ≠ f (Quot.mk r y)
    obtain ⟨u, hu⟩ := not_forall.1 fun q : r x y => h (Quot.sound q)
    --> u : C(Space, ℝ);  hu : ¬∏ i, u (x i) = ∏ i, u (y i)
    exact ⟨Φ u, ⟨Φ u, Algebra.subset_adjoin ⟨u, rfl⟩, rfl⟩, hu⟩
  obtain ⟨g, hg, n⟩ := ContinuousMap.exists_mem_subalgebra_near_continuous_of_isCompact_of_separatesPoints sep ⟨Quot.lift ψ res, continuous_quot_lift _ hψ⟩ (hK.image continuous_quot_mk) hε
  --> g : C(Quot r, ℝ);  hg : g ∈ Algebra.adjoin ℝ ↑(MonoidHom.mrange Φ)
  --> n : ∀ x ∈ Quot.mk r '' K, ‖g x - { toFun := Quot.lift ψ res, continuous_toFun := ⋯ } x‖ < ε
  rw [← Subalgebra.mem_toSubmodule, Algebra.adjoin_eq_span, Submonoid.closure_eq, MonoidHom.coe_mrange, Finsupp.mem_span_range_iff_exists_finsupp] at hg
  --> hg : ∃ c, (c.sum fun i a => a • Φ i) = g
  obtain ⟨c, rfl⟩ := hg
  --> c : C(Space, ℝ) →₀ ℝ;  n : ∀ x ∈ Quot.mk r '' K, ‖(c.sum fun i a => a • Φ i) x - …‖ < ε
  refine ⟨c.support, c, fun x hx => ?_⟩
  --> x : Config N;  hx : x ∈ K  ⊢ |∑ u ∈ c.support, c u * ∏ i, u (x i) - ψ x| ≤ ε
  simpa [Finsupp.sum, Φ] using (n _ ⟨x, hx, rfl⟩).le
theorem test_bl {X : Type} [NormedAddCommGroup X] [NormedSpace ℝ X] {a f : X → ℝ} (ha : Test a) (hf : ContDiff ℝ (⊤ : ℕ∞) f) : Test fun x => a x * f x :=
  ⟨ha.smooth.mul hf, ha.compact.mul_right⟩
theorem conv_bl {a b ψ : Config N → ℝ} {F : ℕ → Config N → ℝ} (ha : Test a) (hb : Test b) (n) (hF : ∀ m, Continuous (F m)) (hψ : Continuous ψ)
    (h : ∀ m x y, a x ≠ 0 → b y ≠ 0 → |F m (x - radius n • y) - ψ (x - radius n • y)| ≤ radius m) : Converges (fun m x => a x * blur b n (F m) x) fun x => a x * blur b n ψ x := by
  have it : ∀ f : Config N → ℝ, Continuous f → ∀ x, Integrable fun y => b y * f (x - radius n • y) := fun f hf x =>
    (hb.smooth.continuous.mul (by fun_prop)).integrable_of_hasCompactSupport hb.compact.mul_right
  set B := ∫ y, |b y|
  have B0 : 0 ≤ B := integral_nonneg fun _ => abs_nonneg _
  have est : ∀ m x, |a x * blur b n (F m) x - a x * blur b n ψ x| ≤ |a x| * (B * radius m) := fun m x => by
    --> m : ℕ;  x : Config N  ⊢ |a x * blur b n (F m) x - a x * blur b n ψ x| ≤ |a x| * (B * radius m)
    by_cases z : a x = 0; /-> z : a x = 0 -/ · simp [z]
    --> z : ¬a x = 0
    rw [← mul_sub, abs_mul, blur, blur, ← integral_sub (it _ (hF m) x) (it _ hψ x), ← integral_mul_const]; gcongr
    --> ⊢ |∫ (a : Config N), b a * F m (x - radius n • a) - b a * ψ (x - radius n • a) ∂volume| ≤ ∫ (a : Config N), |b a| * radius m
    refine norm_integral_le_of_norm_le (G := ℝ) ((hb.smooth.continuous.integrable_of_hasCompactSupport hb.compact).abs.mul_const _) (.of_forall fun y => ?_)
    --> y : Config N  ⊢ ‖b y * F m (x - radius n • y) - b y * ψ (x - radius n • y)‖ ≤ |b y| * radius m
    by_cases z' : b y = 0; /-> z' : b y = 0 -/ · simp [z']
    --> z' : ¬b y = 0
    rw [← mul_sub, norm_eq_abs, abs_mul]; gcongr; /-> ⊢ |F m (x - radius n • y) - ψ (x - radius n • y)| ≤ radius m -/ exact h m x y z z'
  refine ⟨fun m => (test_bl ha (contDiff_blur hb (hF m) n)).smooth.continuous.measurable, fun k => ?_, .of_forall fun x => ?_⟩
  --> k : ℕ  ⊢ ∃ C, ∀ (n_1 : ℕ) (x : Config N), (1 + ‖x‖) ^ k * |a x * blur b n (F n_1) x| ≤ C
  · obtain ⟨C, hC⟩ := (test_bl ha (contDiff_blur hb hψ n)).trial.rapid.decay k
    --> C : ℝ;  hC : ∀ (x : Config N), (1 + ‖x‖) ^ k * |a x * blur b n ψ x| ≤ C
    obtain ⟨D, hD⟩ := ha.trial.rapid.decay k
    --> D : ℝ;  hD : ∀ (x : Config N), (1 + ‖x‖) ^ k * |a x| ≤ D
    refine ⟨C + B * D, fun m x => ?_⟩
    --> m : ℕ;  x : Config N  ⊢ (1 + ‖x‖) ^ k * |a x * blur b n (F m) x| ≤ C + B * D
    have e : |a x * blur b n (F m) x| ≤ |a x * blur b n ψ x| + |a x| * B := by
      have := (abs_sub_abs_le_abs_sub _ _).trans (est m x)
      --> this : |a x * blur b n (F m) x| - |a x * blur b n ψ x| ≤ |a x| * (B * radius m)
      nlinarith [mul_le_mul_of_nonneg_left (radius_le m) (mul_nonneg (abs_nonneg (a x)) B0)]
    nlinarith [mul_le_mul_of_nonneg_left e (show 0 ≤ (1 + ‖x‖) ^ k by positivity), hC x, mul_le_mul_of_nonneg_left (hD x) B0]
  --> x : Config N  ⊢ Tendsto (fun x_1 => a x * blur b n (F x_1) x) atTop (𝓝 (a x * blur b n ψ x))
  · refine tendsto_iff_norm_sub_tendsto_zero.2 (squeeze_zero (fun _ => norm_nonneg _) (est · x) ?_)
    --> ⊢ Tendsto (fun x_1 => |a x| * (B * radius x_1)) atTop (𝓝 0)
    simpa [radius] using ((tendsto_one_div_add_atTop_nhds_zero_nat (𝕜 := ℝ)).const_mul B).const_mul |a x|
theorem dense {S : Particles N} (hV : Weight S.potential) (P : PosKernel fun u v : V => form S (PR fun _ => u) (PR fun _ => v)) {ψ : Config N → ℝ} (hψ : Test ψ)
    (sym : ∀ (σ : Equiv.Perm (Fin N)) x, ψ (x ∘ σ) = ψ x) : 0 ≤ S.energy ψ := by
  obtain ⟨η, tη, η0, η1⟩ : ∃ η : Space → ℝ, Test η ∧ η 0 ≠ 0 ∧ ∫ x, η x ≠ 0 := by
    let b : ContDiffBump (0 : Space) := default
    exact ⟨b, ⟨b.contDiff, b.hasCompactSupport⟩, (b.pos_of_mem_ball (Metric.mem_ball_self b.rOut_pos)).ne', b.integral_pos.ne'⟩
  set g : Config N → ℝ := fun x => ∏ i, η (x i) with hg
  have tg : Test g := ⟨contDiff_prod fun i _ => tη.smooth.comp (contDiff_apply ℝ Space i), .intro (isCompact_univ_pi fun _ => tη.compact) fun x hx => by
    --> x : Config N;  hx : x ∉ Set.univ.pi fun x => tsupport η  ⊢ g x = 0
    obtain ⟨i, hi⟩ := not_forall.1 (mt Set.mem_univ_pi.2 hx)
    --> i : Fin N;  hi : x i ∉ tsupport η
    exact prod_eq_zero (mem_univ i) (image_eq_zero_of_notMem_tsupport hi)⟩
  have A := Smoothing.approximates tg (prod_ne_zero_iff.2 fun _ _ => η0) (by rw [hg, integral_fintype_prod_volume_eq_prod fun _ => η]; exact prod_ne_zero_iff.2 fun _ _ => η1) hψ.trial
  --> A : Approximates (fun x => smoothBy g x ψ) ψ
  rw [← form_self]; refine ge_of_tendsto' (A.tendsto_form A hV) fun n => ?_
  --> n : ℕ  ⊢ 0 ≤ form S (smoothBy g n ψ) (smoothBy g n ψ)
  set k := (g 0 * ∫ y, g y)⁻¹
  set a : Config N → ℝ := fun x => k * g (radius n • x) with ha
  have ta : Test a := ⟨contDiff_const.mul (test_scale tg n).smooth, (test_scale tg n).compact.mul_left⟩
  rw [show smoothBy g n ψ = fun x => a x * blur g n ψ x from funext fun x => (mul_assoc ..).symm]
  --> ⊢ 0 ≤ form S (fun x => a x * blur g n ψ x) fun x => a x * blur g n ψ x
  have cψ := hψ.smooth.continuous
  --> cψ : Continuous ψ
  choose s c hs using fun m => near cψ sym ((IsCompact.prod ta.compact tg.compact).image (f := fun p => p.1 - radius n • p.2) (by fun_prop)) (radius_pos m)
  --> s : ℕ → Finset C(Space, ℝ);  c : ℕ → C(Space, ℝ) → ℝ
  --> hs : ∀ (m : ℕ), ∀ x ∈ (fun p => p.1 - radius n • p.2) '' tsupport a ×ˢ tsupport g, |∑ u ∈ s m, c m u * ∏ i, u (x i) - ψ x| ≤ radius m
  set F : ℕ → Config N → ℝ := fun m x => ∑ u ∈ s m, c m u * ∏ i, u (x i) with hF
  have cF : ∀ m, Continuous (F m) := fun m => by fun_prop
  have cv : ∀ {p q : Config N → ℝ}, Test p → Test q → Function.support p ⊆ tsupport a → Function.support q ⊆ tsupport g → Converges (fun m x => p x * blur q n (F m) x) fun x => p x * blur q n ψ x :=
    fun tp tq sp sq => conv_bl tp tq n cF cψ fun m x y hx hy => hs m _ ⟨(x, y), ⟨sp hx, sq hy⟩, rfl⟩
  have sp : ∀ (f : Config N → ℝ) v, Function.support (pd v f) ⊆ tsupport f := fun f v x hx => by_contra fun h => hx (by simp [pd, fderiv_of_notMem_tsupport ℝ h])
  have dd : ∀ {f : Config N → ℝ}, Continuous f → ∀ v x, pd v (fun x => a x * blur g n f x) x = pd v a x * blur g n f x + (radius n)⁻¹ * (a x * blur (pd v g) n f x) := fun hf v x => by
    --> hf : Continuous f✝;  v x : Config N
    --> ⊢ pd v (fun x => a x * blur g n f✝ x) x = pd v a x * blur g n f✝ x + (radius n)⁻¹ * (a x * blur (pd v g) n f✝ x)
    rw [pd_mul (ta.smooth.differentiable (by simp) x) ((contDiff_blur tg hf n).differentiable (by simp) x), pd_blur tg hf]; /-> ⊢ pd v a x * blur g n f✝ x + a x * ((radius n)⁻¹ * blur (pd v g) n f✝ x) = … -/ ring
  have B : Approximates (fun m x => a x * blur g n (F m) x) fun x => a x * blur g n ψ x :=
    ⟨fun m => test_bl ta (contDiff_blur tg (cF m) n), (test_bl ta (contDiff_blur tg cψ n)).trial, cv ta tg (subset_tsupport _) (subset_tsupport _), fun v =>
      ((cv (ta.pd v) tg (sp _ _) (subset_tsupport _)).add ((cv ta (tg.pd v) (subset_tsupport _) (sp _ _)).const_mul (radius n)⁻¹)).congr (fun m => dd (cF m) v) (.of_forall (dd cψ v))⟩
  refine ge_of_tendsto' (B.tendsto_form B hV) fun m => ?_
  --> m : ℕ  ⊢ 0 ≤ form S (fun x => a x * blur g n (F m) x) fun x => a x * blur g n (F m) x
  have tt := fun u : C(Space, ℝ) => test_bl (test_scale tη n) (contDiff_blur tη u.continuous n)
  --> tt : ∀ (u : C(Space, ℝ)), Test fun x => η (radius n • x) * blur η n (⇑u) x
  let T : C(Space, ℝ) → V := fun u => (⟨fun x => η (radius n • x) * blur η n u x, (tt u).trial, (tt u).smooth.differentiable (by simp)⟩ : VA)
  have e : (fun x => a x * blur g n (F m) x) = fun x => ∑ u ∈ s m, (k * c m u) * PR (fun _ => T u) x := funext fun x => by
    --> x : Config N  ⊢ a x * blur g n (F m) x = ∑ u ∈ s m, k * c m u * PR (fun x => T u) x
    have q : ∀ u : C(Space, ℝ), ∫ y, g y * ∏ i, u ((x - radius n • y) i) = ∏ i, blur η n u (x i) := fun u => by
      --> u : C(Space, ℝ)  ⊢ ∫ (y : Config N), g y * ∏ i, u ((x - radius n • y) i) = ∏ i, blur η n (⇑u) (x i)
      simp only [hg, ← prod_mul_distrib]; /-> ⊢ ∫ (y : Config N), ∏ x_1, η (y x_1) * u ((x - radius n • y) x_1) = ∏ i, blur η n (⇑u) (x i) -/ exact integral_fintype_prod_volume_eq_prod fun i y => η y * u (x i - radius n • y)
    rw [blur]; simp only [hF, mul_sum]
    --> ⊢ a x * ∫ (y : Config N), ∑ i ∈ s m, g y * (c m i * ∏ i_1, i ((x - radius n • y) i_1)) = …
    rw [integral_finsetSum _ fun u _ => by exact (tg.smooth.continuous.mul (by fun_prop)).integrable_of_hasCompactSupport tg.compact.mul_right, mul_sum]
    --> ⊢ ∑ i ∈ s m, a x * ∫ (a : Config N), g a * (c m i * ∏ i_1, i ((x - radius n • a) i_1)) = …
    refine sum_congr rfl fun u _ => ?_
    --> u : C(Space, ℝ);  x✝ : u ∈ s m
    --> ⊢ a x * ∫ (a : Config N), g a * (c m u * ∏ i, u ((x - radius n • a) i)) = k * c m u * PR (fun x => T u) x
    simp only [mul_left_comm (g _), integral_const_mul, q]
    --> ⊢ a x * (c m u * ∏ i, blur η n (⇑u) (x i)) = k * c m u * PR (fun x => T u) x
    rw [show PR (fun _ => T u) x = g (radius n • x) * ∏ i, blur η n u (x i) from prod_mul_distrib]; simp only [ha]; /-> ⊢ k * g (radius n • x) * (c m u * ∏ i, blur η n (⇑u) (x i)) = k * c m u * (g (radius n • x) * ∏ i, blur η n (⇑u) (x i)) -/ ring
  --> e : (fun x => a x * blur g n (F m) x) = fun x => ∑ u ∈ s m, k * c m u * PR (fun x => T u) x
  rw [e, form_sum_sum hV _ _ _ _ (fun _ _ => PR_tr _) fun _ _ => PR_tr _]
  --> ⊢ 0 ≤ ∑ i ∈ s m, ∑ j ∈ s m, k * c m i * form S (PR fun x => T i) (PR fun x => T j) * (k * c m j)
  exact P.sum_nonneg _ _ T
end BB
end
end

-- Module KLem
def KLem.Facts : Prop :=
  (∀ «i» : ℕ, «i» < Numerics.«NM» → (∀ «j» : ℕ, «j» < (5 : ℕ) → ((1 : ℝ) ≤ ((Numerics.«kP» «j» (0 : ℕ) (Numerics.«ms» «i») (Numerics.«ms» («i» + (1 : ℕ)))) + (∑ «o» ∈ Finset.range (8 : ℕ), (min (0 : ℝ) (Numerics.«kP» «j» («o» + (1 : ℕ)) (Numerics.«ms» «i») (Numerics.«ms» («i» + (1 : ℕ)))))))))) ∧
  True
section
noncomputable section
namespace BB
open QM Finset Numerics Real

def HI (f : Space → ℝ) (v : ℝ) : Prop := Integrable f ∧ ∫ x, f x = v
theorem HI.eq {f g v w} (h : HI f v) (e : ∀ x, f x = g x) (d : v = w) : HI g w := by rwa [← d, ← funext e]
theorem HI.add {f g v w} (h : HI f v) (k : HI g w) : HI (fun x => f x + g x) (v + w) := ⟨h.1.add k.1, by rw [integral_add h.1 k.1, h.2, k.2]⟩
theorem HI.mul {f v} (h : HI f v) (c : ℝ) : HI (fun x => c * f x) (c * v) := ⟨h.1.const_mul c, by rw [integral_const_mul, h.2]⟩
theorem HI.sum {ι : Type*} (s : Finset ι) {f : ι → Space → ℝ} {v : ι → ℝ} (h : ∀ i, HI (f i) (v i)) : HI (fun x => ∑ i ∈ s, f i x) (∑ i ∈ s, v i) := …  -- left out, as it's much like another proof
theorem HI.le {f g v w} (h : HI f v) (k : HI g w) (l : ∀ᵐ x, f x ≤ g x) : v ≤ w := h.2 ▸ k.2 ▸ integral_mono_ae h.1 k.1 l
theorem V.hi (u : V) : HI u.f (I u) := ⟨u.int, rfl⟩
theorem pk_HI {X : Type*} {F : Space → X → X → ℝ} {K : X → X → ℝ} (h : ∀ t, PosKernel (F t)) (i : ∀ x y, HI (F · x y) (K x y)) : PosKernel K :=
  (PosKernel.integral (F := F) (.of_forall h) fun x y => (i x y).1).eq fun x y => by rw [(i x y).2]
theorem hx_eq {D} (h : 0 < D) (n g) : hx D n g = exp (n / D + g - 3 / 2 * log D) := by
  rw [exp_sub, ← sq3 h, pow_succ, sq_sqrt h.le]; /-> ⊢ hx D n g = rexp (n / D + g) / (D * √D) -/ rfl
theorem P3_eq : P3 = exp (3 / 2 * log π) := sq3 pi_pos
theorem ks_nn (j m) : 0 ≤ ks j m := by unfold ks; /-> ⊢ 0 ≤ if m = 0 then 0 else ps (kd j m 0) -/ split_ifs <;> simp [(ps_pos _).le]
def GG (i : ℕ) : GP := ⟨gp i, by simp [gp, Numerics.mk, ps_pos]⟩
def HK (j : ℕ) (g h : GP) : ℝ := hk j (g.p 0) (g.p 1) (g.p 2) (g.p 3) (g.p 4) (h.p 0) (h.p 1) (h.p 2) (h.p 3) (h.p 4)

section
open FourierTransform
theorem ft_ae {f : Space → ℂ} (h1 : Integrable f) (h2 : MemLp f 2) :
    ⇑(𝓕 (h2.toLp f) : Lp ℂ 2 (volume : Measure Space)) =ᵐ[volume] 𝓕 f := …  -- left out, as it's proved elsewhere
def FT (f : Space → ℝ) : Space → ℂ := 𝓕 fun x => (f x : ℂ)
def ip (a b : ℂ) : ℝ := (b * (starRingEnd ℂ) a).re
theorem planch {f g : Space → ℝ} (hf : Rapid f) (hg : Rapid g) : HI (fun t => ip (FT f t) (FT g t)) (∫ x, f x * g x) := by
  have m : ∀ f : Space → ℝ, Rapid f → MemLp (fun x => (f x : ℂ)) 2 := fun f hf =>
    ((memLp_two_iff_integrable_sq hf.measurable.aestronglyMeasurable).2 (by fun_prop)).ofReal
  have e : (fun t => RCLike.re (inner ℂ ((𝓕 ((m f hf).toLp _) : Lp ℂ 2 (volume : Measure Space)) t) ((𝓕 ((m g hg).toLp _) : Lp ℂ 2 (volume : Measure Space)) t))) =ᵐ[volume] fun t => ip (FT f t) (FT g t) := by
    filter_upwards [ft_ae (f := fun x => (f x : ℂ)) hf.integrable.ofReal (m f hf), ft_ae (f := fun x => (g x : ℂ)) hg.integrable.ofReal (m g hg)] with t a b
    --> t : Space;  a : ↑↑(𝓕 (MemLp.toLp (fun x => ↑(f x)) ⋯)) t = 𝓕 (fun x => ↑(f x)) t
    --> b : ↑↑(𝓕 (MemLp.toLp (fun x => ↑(g x)) ⋯)) t = 𝓕 (fun x => ↑(g x)) t  ⊢ … = ip (FT f t) (FT g t)
    rw [a, b]; /-> ⊢ RCLike.re (inner ℂ (𝓕 (fun x => ↑(f x)) t) (𝓕 (fun x => ↑(g x)) t)) = ip (FT f t) (FT g t) -/ rfl
  --> e : (fun t => RCLike.re (inner ℂ (↑↑(𝓕 (MemLp.toLp (fun x => ↑(f x)) ⋯)) t) (↑↑(𝓕 (MemLp.toLp (fun x => ↑(g x)) ⋯)) t))) =ᵐ[volume] fun t => ip (FT f t) (FT g t)
  refine ⟨(L2.integrable_inner _ _).re.congr e, ?_⟩
  --> ⊢ ∫ (x : Space), (fun t => ip (FT f t) (FT g t)) x = ∫ (x : Space), f x * g x
  rw [← integral_congr_ae e, integral_re (L2.integrable_inner _ _), ← L2.inner_def, Lp.inner_fourier_eq, L2.inner_def, ← integral_re (L2.integrable_inner _ _)]
  --> ⊢ ∫ (x : Space), RCLike.re (inner ℂ (↑↑(MemLp.toLp (fun x => ↑(f x)) ⋯) x) (↑↑(MemLp.toLp (fun x => ↑(g x)) ⋯) x)) ∂volume = ∫ (x : Space), f x * g x
  refine integral_congr_ae ?_
  --> ⊢ (fun x => …) =ᵐ[volume] fun x => f x * g x
  filter_upwards [(m f hf).coeFn_toLp, (m g hg).coeFn_toLp] with t a b
  --> t : Space;  a : ↑↑(MemLp.toLp (fun x => ↑(f x)) ⋯) t = ↑(f t)
  --> b : ↑↑(MemLp.toLp (fun x => ↑(g x)) ⋯) t = ↑(g t)
  --> ⊢ RCLike.re (inner ℂ (↑↑(MemLp.toLp (fun x => ↑(f x)) ⋯) t) (↑↑(MemLp.toLp (fun x => ↑(g x)) ⋯) t)) = f t * g t
  rw [a, b]; /-> ⊢ RCLike.re (inner ℂ ↑(f t) ↑(g t)) = f t * g t -/ simp [mul_comm]
theorem FT_d (u : V) (k t) : FT (u.d k) t = (2 * π * t k : ℝ) * Complex.I * FT u.f t := by
  have d : ∀ x, HasFDerivAt (fun x => (u.f x : ℂ)) (Complex.ofRealCLM.comp (fderiv ℝ u.f x)) x := fun x => Complex.ofRealCLM.hasFDerivAt.comp x (u.df x).hasFDerivAt
  have i : Integrable (fderiv ℝ fun x => (u.f x : ℂ)) := by
    refine (integrable_finsetSum univ fun k _ => (u.dra k).integrable.smul_const (Complex.ofRealCLM.comp (EuclideanSpace.proj k))).congr (.of_forall fun x => ?_)
    --> x : Space
    --> ⊢ (fun a => ∑ i, u.d i a • Complex.ofRealCLM ∘SL EuclideanSpace.proj i) x = fderiv ℝ (fun x => ↑(u.f x)) x
    rw [(d x).fderiv]
    --> ⊢ (fun a => ∑ i, u.d i a • Complex.ofRealCLM ∘SL EuclideanSpace.proj i) x = Complex.ofRealCLM ∘SL fderiv ℝ u.f x
    refine ContinuousLinearMap.coe_injective ((EuclideanSpace.basisFun (Fin 3) ℝ).toBasis.ext fun j => ?_)
    --> j : Fin 3
    --> ⊢ ↑(… x) ((EuclideanSpace.basisFun (Fin 3) ℝ).toBasis j) = ↑(Complex.ofRealCLM ∘SL fderiv ℝ u.f x) ((EuclideanSpace.basisFun (Fin 3) ℝ).toBasis j)
    fin_cases j <;> simp [Fin.sum_univ_three] <;> rfl
  have e := fourier_continuousLinearMap_apply (a := unit k) (v := t) i
  --> e : (𝓕 (fderiv ℝ fun x => ↑(u.f x)) t) (unit k) = 𝓕 (fun x => (fderiv ℝ (fun x => ↑(u.f x)) x) (unit k)) t
  rw [fourier_fderiv (f := fun x => (u.f x : ℂ)) u.int.ofReal (fun x => (d x).differentiableAt) i] at e
  --> e : (VectorFourier.fourierSMulRight (-innerSL ℝ) (𝓕 fun x => ↑(u.f x)) t) (unit k) = …
  simp only [(d _).fderiv] at e
  --> e : … = 𝓕 (fun x => (Complex.ofRealCLM ∘SL fderiv ℝ u.f x) (unit k)) t
  refine e.symm.trans ?_
  --> ⊢ (VectorFourier.fourierSMulRight (-innerSL ℝ) (𝓕 fun x => ↑(u.f x)) t) (unit k) = …
  have : innerSL ℝ t (unit k) = t k := by simp [unit, EuclideanSpace.inner_single_right]
  rw [VectorFourier.fourierSMulRight_apply]
  --> ⊢ -(2 * ↑π * Complex.I) • ((-innerSL ℝ) t) (unit k) • 𝓕 (fun x => ↑(u.f x)) t = …
  show -(2 * π * Complex.I) * (((-(innerSL ℝ t (unit k)) : ℝ) : ℂ) * FT u.f t) = _
  --> ⊢ -(2 * ↑π * Complex.I) * (↑(-((innerSL ℝ) t) (unit k)) * FT u.f t) = ↑(2 * π * t.ofLp k) * Complex.I * FT u.f t
  rw [this]; push_cast; /-> ⊢ -(2 * ↑π * Complex.I) * (-↑(t.ofLp k) * FT u.f t) = 2 * ↑π * ↑(t.ofLp k) * Complex.I * FT u.f t -/ ring
theorem FT_E (g : GP) (t) : FT (EV g).f t = Complex.exp (((g.p 1 - π * t 0 * Complex.I) ^ 2 + (g.p 2 - π * t 1 * Complex.I) ^ 2 +
    (g.p 3 - π * t 2 * Complex.I) ^ 2) / g.p 0 + g.p 4 + 3 / 2 * ((log π : ℝ) - (log (g.p 0) : ℝ))) := by
  rw [← cg g.pos, FT, fourier_eq']; congr 1; funext x
  --> x : Space
  --> ⊢ Complex.exp (↑(-2 * π * inner ℝ x t) * Complex.I) • ↑((EV g).f x) = Complex.exp (-↑(g.p 0) * (↑(x.ofLp 0) ^ 2 + ↑(x.ofLp 1) ^ 2 + ↑(x.ofLp 2) ^ 2) + 2 * (… * ↑(x.ofLp 0) + … * ↑(x.ofLp 1) + … * ↑(x.ofLp 2)) + ↑(g.p 4))
  simp only [f_EV, E, Complex.ofReal_exp, smul_eq_mul, ← Complex.exp_add]; congr 1
  --> ⊢ ↑(-2 * π * inner ℝ x t) * Complex.I + ↑(-g.p 0 * (x.ofLp 0 ^ 2 + x.ofLp 1 ^ 2 + x.ofLp 2 ^ 2) + 2 * (g.p 1 * x.ofLp 0 + g.p 2 * x.ofLp 1 + g.p 3 * x.ofLp 2) + g.p 4) = … + ↑(g.p 4)
  simp [PiLp.inner_apply, Fin.sum_univ_three]; /-> ⊢ -(2 * ↑π * (↑(t.ofLp 0) * ↑(x.ofLp 0) + ↑(t.ofLp 1) * ↑(x.ofLp 1) + ↑(t.ofLp 2) * ↑(x.ofLp 2)) * Complex.I) + (-(↑(g.p 0) * …) + 2 * (↑(g.p 1) * ↑(x.ofLp 0) + ↑(g.p 2) * ↑(x.ofLp 1) + ↑(g.p 3) * ↑(x.ofLp 2)) + ↑(g.p 4)) = -(↑(g.p 0) * (↑(x.ofLp 0) ^ 2 + ↑(x.ofLp 1) ^ 2 + ↑(x.ofLp 2) ^ 2)) + … + ↑(g.p 4) -/ ring
end
theorem FT_heat (g h : GP) {σ : ℝ} (hσ : 0 ≤ σ) : HI (fun t => exp (-(σ / 4) * (2 * π * ‖t‖) ^ 2) * ip (FT (EV g).f t) (FT (EV h).f t))
    (P3 * hx (g.p 0 + h.p 0 + σ * (g.p 0 * h.p 0)) ((g.p 1 + h.p 1) ^ 2 + (g.p 2 + h.p 2) ^ 2 + (g.p 3 + h.p 3) ^ 2 +
      σ * ((g.p 1 ^ 2 + g.p 2 ^ 2 + g.p 3 ^ 2) * h.p 0 + (h.p 1 ^ 2 + h.p 2 ^ 2 + h.p 3 ^ 2) * g.p 0)) (g.p 4 + h.p 4)) := by
  have a := g.pos; have b := h.pos
  --> a : 0 < g.p 0;  b : 0 < h.p 0
  have D : 0 < g.p 0 + h.p 0 + σ * (g.p 0 * h.p 0) := by positivity
  have e := cg (a := π ^ 2 * (g.p 0 + h.p 0 + σ * (g.p 0 * h.p 0)) / (g.p 0 * h.p 0)) (by positivity)
    ((π * (g.p 1 / g.p 0 - h.p 1 / h.p 0) : ℝ) * Complex.I) ((π * (g.p 2 / g.p 0 - h.p 2 / h.p 0) : ℝ) * Complex.I) ((π * (g.p 3 / g.p 0 - h.p 3 / h.p 0) : ℝ) * Complex.I)
    ((g.p 1 ^ 2 + g.p 2 ^ 2 + g.p 3 ^ 2) / g.p 0 + (h.p 1 ^ 2 + h.p 2 ^ 2 + h.p 3 ^ 2) / h.p 0 + g.p 4 + h.p 4 + 3 / 2 * (2 * log π - log (g.p 0) - log (h.p 0)) : ℝ)
  have k : ∀ x y z a c p q : ℝ, (((x * Complex.I) ^ 2 + (y * Complex.I) ^ 2 + (z * Complex.I) ^ 2) / a + c + 3 / 2 * (p - q) : ℂ) = (-(x ^ 2 + y ^ 2 + z ^ 2) / a + c + 3 / 2 * (p - q) : ℝ) := by
    intros; simp only [mul_pow, Complex.I_sq]; push_cast; /-> ⊢ (↑x✝ ^ 2 * -1 + ↑y✝ ^ 2 * -1 + ↑z✝ ^ 2 * -1) / ↑a✝ + ↑c✝ + 3 / 2 * (↑p✝ - ↑q✝) = -(↑x✝ ^ 2 + ↑y✝ ^ 2 + ↑z✝ ^ 2) / ↑a✝ + ↑c✝ + 3 / 2 * (↑p✝ - ↑q✝) -/ ring
  rw [k] at e
  have i := Integrable.of_integral_ne_zero (e.trans_ne (Complex.exp_ne_zero _))
  refine HI.eq ⟨i.re, integral_re i⟩ (fun t => ?_) ?_
  --> t : Space  ⊢ (long)
  · rw [ip, ← Complex.re_ofReal_mul, FT_E, FT_E, Complex.ofReal_exp, ← Complex.exp_conj, ← Complex.exp_add, ← Complex.exp_add, mul_pow _ ‖t‖, nsq]
    refine congrArg (fun z => (Complex.exp z).re) ?_
    simp only [map_neg, map_one, map_add, map_div₀, map_pow, map_sub, map_mul, Complex.conj_ofReal, Complex.conj_I, map_ofNat, sub_sq, mul_pow, neg_sq, Complex.I_sq]
    have := Complex.ofReal_ne_zero.2 a.ne'; have := Complex.ofReal_ne_zero.2 b.ne'
    --> this✝ : ↑(g.p 0) ≠ 0;  this : ↑(h.p 0) ≠ 0  ⊢ (long)
    push_cast; field_simp; ring
  · rw [e, RCLike.re_to_complex, Complex.exp_ofReal_re, hx_eq D, P3_eq, ← exp_add, log_div (by positivity) (by positivity), log_mul (by positivity) D.ne', log_mul a.ne' b.ne', log_pow]
    congr 1; generalize log (g.p 0 + h.p 0 + σ * (g.p 0 * h.p 0)) = L; push_cast; field_simp; /-> L : ℝ  ⊢ (long) -/ ring

theorem K_ge (F : KLem.Facts) {j} (hj : j < 5) {x : ℝ} (hx : 0 < x) : 1 ≤ (x ^ 2 / 2 + kp j) * ∑ m ∈ range (kn j + 1), kc j m * exp (-(ks j m / 4) * x ^ 2) := by
  have p : ∀ m, 0 < ks j (m + 1) / 4 := by simp [ks, ps_pos]
  have m0 : Minorant 0 8 (fun x => kc j 0 * (x ^ 2 / 2 + kp j)) fun r R k => kc j 0 * if k = 0 then r ^ 2 / 2 + kp j else if k = 1 then max 0 (R ^ 2 - r ^ 2) / 2 else 0 := by
    intro r R x _ a b c _
    --> hx : 0 < x✝;  r R : ℝ;  a✝¹ : 0 ≤ 0;  a : 0 ≤ r;  b : 0 < x;  c : r ≤ x;  a✝ : r < R → x ≤ R
    --> ⊢ ∑ k ∈ range (8 + 1), (fun r R k => …) r R k * (if r < R then (x ^ 2 - r ^ 2) / (R ^ 2 - r ^ 2) else 0) ^ k ≤ (fun x => kc j 0 * (x ^ 2 / 2 + kp j)) x
    simp only [mul_assoc, ← mul_sum]
    --> ⊢ kc j 0 * ∑ i ∈ range (8 + 1), (if i = 0 then r ^ 2 / 2 + kp j else if i = 1 then max 0 (R ^ 2 - r ^ 2) / 2 else 0) * … ^ i ≤ kc j 0 * (x ^ 2 / 2 + kp j)
    refine mul_le_mul_of_nonneg_left ?_ (ps_pos _).le
    --> ⊢ … ≤ x ^ 2 / 2 + kp j
    by_cases l : r < R
    --> l : r < R
    · have : 0 < R ^ 2 - r ^ 2 := by nlinarith
      rw [max_eq_right this.le]; apply le_of_eq; simp [sum_range_succ, l]; field_simp; /-> ⊢ r ^ 2 + 2 * kp j + (x ^ 2 - r ^ 2) = x ^ 2 + 2 * kp j -/ ring
    --> l : ¬r < R
    · simp [sum_range_succ, l]; /-> ⊢ r ^ 2 / 2 ≤ x ^ 2 / 2 -/ nlinarith
  refine (rad_le (m0.add (Minorant.sum fun m (_ : m < kn j) => (minorant_gaussian (kc j (m + 1) * kp j) (p m).le).add (minorant_shell (kc j (m + 1) / 2) (p m)))) (fun i hi => F.1 i hi j hj) hx).trans_eq ?_
  --> ⊢ kc j 0 * (x ^ 2 / 2 + kp j) + ∑ j_1 ∈ range (kn j), (kc j (j_1 + 1) * kp j * rexp (-(ks j (j_1 + 1) / 4) * x ^ 2) + kc j (j_1 + 1) / 2 * x ^ 2 * rexp (-(ks j (j_1 + 1) / 4) * x ^ 2)) = …
  rw [mul_sum, sum_range_succ', add_comm]; congr 1
  --> ⊢ … = ∑ k ∈ range (kn j), (x ^ 2 / 2 + kp j) * (kc j (k + 1) * rexp (-(ks j (k + 1) / 4) * x ^ 2))
  · exact sum_congr rfl fun _ _ => by ring
  --> ⊢ kc j 0 * (x ^ 2 / 2 + kp j) = (x ^ 2 / 2 + kp j) * (kc j 0 * rexp (-(ks j 0 / 4) * x ^ 2))
  · simp [ks, mul_comm]

theorem domK (F : KLem.Facts) {j} (hj : j < 5) : Dom (fun u v => AL (kp j) u v) (fun g u => I (EV g * u)) (HK j) := by
  let z (t : Space) : V ⊕ GP → ℂ := Sum.elim (fun u => FT u.f t) fun g => FT (EV g).f t
  let m (t : Space) := (2 * π * ‖t‖) ^ 2 / 2 + kp j
  let K (t : Space) := ∑ m ∈ range (kn j + 1), kc j m * exp (-(ks j m / 4) * (2 * π * ‖t‖) ^ 2)
  have i : ∀ x y, HI (fun t => dk (fun _ _ => m t) (fun _ _ => 1) (fun _ _ => K t) x y * ip (z t x) (z t y)) (dk (fun u v => AL (kp j) u v) (fun g u => I (EV g * u)) (HK j) x y) := by
    rintro (u | g) (v | h)
    --> u v : V
    --> ⊢ HI (fun t => dk (fun x x_1 => m t) (fun x x_1 => 1) (fun x x_1 => K t) (Sum.inl u) (Sum.inl v) * ip (z t (Sum.inl u)) (z t (Sum.inl v))) (dk (fun u v => ((AL (kp j)) u) v) (fun g u => I (EV g * u)) (HK j) (Sum.inl u) (Sum.inl v))
    · refine (((HI.sum univ fun k => planch (u.dra k) (v.dra k)).mul (1 / 2)).add ((planch u.ra v.ra).mul (kp j))).eq (fun t => ?_) ?_
      --> t : Space
      --> ⊢ 1 / 2 * ∑ i, ip (FT (fun x => u.d i x) t) (FT (fun x => v.d i x) t) + kp j * ip (FT (fun x => u.f x) t) (FT (fun x => v.f x) t) = …
      · simp only [dk, m, z, Sum.elim_inl, FT_d, mul_pow _ ‖t‖, nsq]; simp [ip, Fin.sum_univ_three]; ring
      --> ⊢ (1 / 2 * ∑ i, ∫ (x : Space), u.d i x * v.d i x) + kp j * ∫ (x : Space), u.f x * v.f x = dk (fun u v => ((AL (kp j)) u) v) (fun g u => I (EV g * u)) (HK j) (Sum.inl u) (Sum.inl v)
      · rw [← integral_finsetSum _ (by intros; fun_prop)]; simp only [dk, AL_eq, gg]; /-> ⊢ (1 / 2 * ∫ (a : Space), ∑ i, u.d i a * v.d i a) + kp j * ∫ (x : Space), u.f x * v.f x = (∫ (x : Space), ∑ k, u.d k x * v.d k x) / 2 + kp j * ∫ (x : Space), u.f x * v.f x -/ ring
    --> u : V;  h : GP
    --> ⊢ HI (fun t => dk (fun x x_1 => m t) (fun x x_1 => 1) (fun x x_1 => K t) (Sum.inl u) (Sum.inr h) * ip (z t (Sum.inl u)) (z t (Sum.inr h))) (dk (fun u v => ((AL (kp j)) u) v) (fun g u => I (EV g * u)) (HK j) (Sum.inl u) (Sum.inr h))
    · exact (planch u.ra (EV h).ra).eq (fun _ => (one_mul _).symm) (congrArg I (mul_comm u (EV h)))
    --> g : GP;  v : V
    --> ⊢ HI (fun t => dk (fun x x_1 => m t) (fun x x_1 => 1) (fun x x_1 => K t) (Sum.inr g) (Sum.inl v) * ip (z t (Sum.inr g)) (z t (Sum.inl v))) (dk (fun u v => ((AL (kp j)) u) v) (fun g u => I (EV g * u)) (HK j) (Sum.inr g) (Sum.inl v))
    · exact (planch (EV g).ra v.ra).eq (fun _ => (one_mul _).symm) rfl
    --> g h : GP
    --> ⊢ HI (fun t => dk (fun x x_1 => m t) (fun x x_1 => 1) (fun x x_1 => K t) (Sum.inr g) (Sum.inr h) * ip (z t (Sum.inr g)) (z t (Sum.inr h))) (dk (fun u v => ((AL (kp j)) u) v) (fun g u => I (EV g * u)) (HK j) (Sum.inr g) (Sum.inr h))
    · refine (HI.sum (range (kn j + 1)) fun m => (FT_heat g h (ks_nn j m)).mul (kc j m)).eq (fun t => ?_) ?_
      --> t : Space
      --> ⊢ ∑ i ∈ range (kn j + 1), kc j i * (rexp (-(ks j i / 4) * (2 * π * ‖t‖) ^ 2) * ip (FT (EV g).f t) (FT (EV h).f t)) = …
      · simp only [dk, K, z, Sum.elim_inr, sum_mul, mul_assoc]
      --> ⊢ ∑ i ∈ range (kn j + 1), kc j i * (P3 * hx (g.p 0 + h.p 0 + ks j i * (g.p 0 * h.p 0)) ((g.p 1 + h.p 1) ^ 2 + (g.p 2 + h.p 2) ^ 2 + (g.p 3 + h.p 3) ^ 2 + ks j i * ((g.p 1 ^ 2 + g.p 2 ^ 2 + g.p 3 ^ 2) * h.p 0 + (h.p 1 ^ 2 + h.p 2 ^ 2 + h.p 3 ^ 2) * g.p 0)) (g.p 4 + h.p 4)) = dk (fun u v => ((AL (kp j)) u) v) (fun g u => I (EV g * u)) (HK j) (Sum.inr g) (Sum.inr h)
      · simp only [dk, HK, hk, hs, mul_sum, mul_left_comm P3]
  --> i : ∀ (x y : V ⊕ GP), HI (fun t => dk (fun x x_1 => m t) (fun x x_1 => 1) (fun x x_1 => K t) x y * ip (z t x) (z t y)) (dk (fun u v => ((AL (kp j)) u) v) (fun g u => I (EV g * u)) (HK j) x y)
  refine (PosKernel.integral ?_ fun x y => (i x y).1).eq fun x y => by rw [(i x y).2]
  --> ⊢ ∀ᵐ (t : Space), PosKernel fun x y => dk (fun x x_1 => m t) (fun x x_1 => 1) (fun x x_1 => K t) x y * ip (z t x) (z t y)
  filter_upwards [Measure.ae_ne volume (0 : Space)] with t ht
  --> t : Space;  ht : t ≠ 0
  have k : 1 ≤ m t * K t := K_ge F hj (by positivity)
  have p : 0 < m t := add_pos_of_nonneg_of_pos (by positivity) (ps_pos _)
  refine PosKernel.mul ((((posKernel_rank_one (Sum.elim (fun _ : V => m t) fun _ : GP => 1)).add ((posKernel_rank_one (Sum.elim (fun _ : V => (0 : ℝ)) fun _ : GP => 1)).sm _ (sub_nonneg.2 k))).sm (m t)⁻¹ (by positivity)).eq ?_)
    (((posKernel_rank_one fun x => (z t x).re).add (posKernel_rank_one fun x => (z t x).im)).eq fun x y => by simp [ip, mul_comm])
  --> ⊢ ∀ (x y : V ⊕ GP), … = (m t)⁻¹ * (Sum.elim (fun x => m t) (fun x => 1) x * Sum.elim (fun x => m t) (fun x => 1) y + (m t * K t - 1) * (Sum.elim (fun x => 0) (fun x => 1) x * Sum.elim (fun x => 0) (fun x => 1) y))
  rintro (u | g) (v | h) <;> simp only [dk, Sum.elim_inl, Sum.elim_inr] <;> field_simp <;> ring

/-! Two-particle Gaussians -/
def J (c : ℝ) (a b : V) : ℝ := ∫ p : Space × Space, exp (-c * ‖p.1 - p.2‖ ^ 2) * (a.f p.1 * b.f p.2)
theorem J_int {c : ℝ} (h : 0 ≤ c) (a b : V) : Integrable fun p : Space × Space => exp (-c * ‖p.1 - p.2‖ ^ 2) * (a.f p.1 * b.f p.2) :=
  (a.int.mul_prod b.int).bdd_mul (c := 1) (Continuous.aestronglyMeasurable (by fun_prop)) (.of_forall fun p => by simp; /-> ⊢ 0 ≤ c * ‖p.1 - p.2‖ ^ 2 -/ positivity)
theorem J_symm (c a b) : J c a b = J c b a :=
  (integral_prod_swap _).symm.trans (integral_congr_ae (.of_forall fun p => by simp [norm_sub_rev, mul_comm]))
theorem J_hi {c : ℝ} (h : 0 ≤ c) (a b : V) : HI (fun y => b.f y * ∫ x, exp (-c * ‖x - y‖ ^ 2) * a.f x) (J c a b) :=
  HI.eq ⟨(J_int h a b).integral_prod_right, (integral_prod_symm _ (J_int h a b)).symm⟩ (fun y => by rw [← integral_const_mul]; congr 1; funext x; ring) rfl
def JL {c : ℝ} (h : 0 ≤ c) (a : V) : V →ₗ[ℝ] ℝ where
  toFun := J c a
  map_add' u v := by simp only [J, f_add, mul_add]; /-> ⊢ ∫ (p : Space × Space), rexp (-c * ‖p.1 - p.2‖ ^ 2) * (a.f p.1 * u.f p.2) + rexp (-c * ‖p.1 - p.2‖ ^ 2) * (a.f p.1 * v.f p.2) = (∫ (p : Space × Space), rexp (-c * ‖p.1 - p.2‖ ^ 2) * (a.f p.1 * u.f p.2)) + ∫ (p : Space × Space), rexp (-c * ‖p.1 - p.2‖ ^ 2) * (a.f p.1 * v.f p.2) -/ exact integral_add (J_int h ..) (J_int h ..)
  map_smul' r u := by simp only [J, f_smul, mul_left_comm _ r]; /-> ⊢ ∫ (p : Space × Space), r * (rexp (-c * ‖p.1 - p.2‖ ^ 2) * (a.f p.1 * u.f p.2)) = (RingHom.id ℝ) r • ∫ (p : Space × Space), rexp (-c * ‖p.1 - p.2‖ ^ 2) * (a.f p.1 * u.f p.2) -/ exact integral_const_mul ..
theorem pk_J {X : Type*} {v : ℝ} (h : 0 ≤ v) (a b : X → V) (c : X → ℝ) (hc : ∀ x, 0 ≤ c x) : PosKernel fun x y => J (c x + c y + v) (a x * a y) (b x * b y) :=
  PosKernel.integral (.of_forall fun p => ((posKernel_rank_one fun x => exp (-c x * ‖p.1 - p.2‖ ^ 2) * (a x).f p.1 * (b x).f p.2).sm _ (exp_pos (-v * ‖p.1 - p.2‖ ^ 2)).le).eq
    fun x y => by simp only [neg_add, add_mul, exp_add, f_mul]; ring) fun x y => J_int (add_nonneg (add_nonneg (hc x) (hc y)) h) ..
structure TG where
  g : GP
  h : GP
  c : ℝ
  nn : 0 ≤ c
def TG.sl (Γ : TG) (y : Space) : GP := ⟨Γ.g.p + MK Γ.c y, add_pos_of_pos_of_nonneg Γ.g.pos Γ.nn⟩
def TG.B (Γ : TG) (u v : V) : ℝ := J Γ.c (EV Γ.g * u) (EV Γ.h * v)
def TG.cv (Γ : TG) : GP := ⟨fun k => Numerics.cv k (Γ.g.p 0) (Γ.g.p 1) (Γ.g.p 2) (Γ.g.p 3) (Γ.g.p 4) Γ.c + Γ.h.p k, by
  --> ⊢ 0 < Numerics.cv 0 (Γ.g.p 0) (Γ.g.p 1) (Γ.g.p 2) (Γ.g.p 3) (Γ.g.p 4) Γ.c + Γ.h.p 0
  have := Γ.g.pos; have := Γ.h.pos; have := Γ.nn; simp only [Numerics.cv, if_true]; /-> this✝¹ : 0 < Γ.g.p 0;  this✝ : 0 < Γ.h.p 0;  this : 0 ≤ Γ.c  ⊢ 0 < Γ.c * Γ.g.p 0 / (Γ.g.p 0 + Γ.c) + Γ.h.p 0 -/ positivity⟩
def TK (j : ℕ) (Γ Δ : TG) : ℝ := tk j (Γ.g.p 0) (Γ.g.p 1) (Γ.g.p 2) (Γ.g.p 3) (Γ.g.p 4) (Δ.g.p 0) (Δ.g.p 1) (Δ.g.p 2) (Δ.g.p 3) (Δ.g.p 4)
  (Γ.h.p 0 + Δ.h.p 0) (Γ.h.p 1 + Δ.h.p 1) (Γ.h.p 2 + Δ.h.p 2) (Γ.h.p 3 + Δ.h.p 3) (Γ.h.p 4 + Δ.h.p 4) Γ.c Δ.c
theorem TG.J (Γ : TG) (v : V) {w : Space → ℝ} (e : ∀ y, v.f y = E Γ.h.p y * w y) : BB.J Γ.c (EV Γ.g) v = ∫ y, E Γ.cv.p y * w y := by
  rw [← (J_hi Γ.nn _ _).2]; congr 1; funext y
  --> y : Space
  --> ⊢ (fun y => v.f y * ∫ (x : Space), rexp (-Γ.c * ‖x - y‖ ^ 2) * (EV Γ.g).f x) y = E Γ.cv.p y * w y
  simp only [f_EV, ← E_mk, mul_comm _ (E Γ.g.p _), ← E_add]
  --> ⊢ v.f y * ∫ (x : Space), E (Γ.g.p + MK Γ.c y) x = E Γ.cv.p y * w y
  rw [int_E (g := Γ.g.p + MK Γ.c y) (Γ.sl y).pos, OV_eq (g := Γ.g.p + MK Γ.c y) (Γ.sl y).pos, e, mul_right_comm, E, E, ← exp_add]; congr 2
  have := Γ.g.pos; have := Γ.nn
  --> this✝ : 0 < Γ.g.p 0;  this : 0 ≤ Γ.c  ⊢ (long)
  simp [TG.cv, Numerics.cv, MK, Numerics.mk]; field_simp; ring
theorem TG.J1 (Γ : TG) : BB.J Γ.c (EV Γ.g) (EV Γ.h) = OV Γ.cv.p := by
  rw [Γ.J (w := fun _ => 1) _ fun _ => (mul_one _).symm, ← int_E Γ.cv.pos]; /-> ⊢ ∫ (y : Space), E Γ.cv.p y * 1 = ∫ (x : Space), E Γ.cv.p x -/ simp
theorem TG.B_EV (Γ : TG) (p : GP) (v : V) : Γ.B (EV p) v = I (EV (TG.cv ⟨Γ.g + p, Γ.h, Γ.c, Γ.nn⟩) * v) := by
  rw [TG.B, EV_mul]; /-> ⊢ BB.J Γ.c (EV (Γ.g + p)) (EV Γ.h * v) = I (EV { g := Γ.g + p, h := Γ.h, c := Γ.c, nn := ⋯ }.cv * v) -/ exact TG.J ⟨Γ.g + p, Γ.h, Γ.c, Γ.nn⟩ _ (w := v.f) fun _ => rfl
theorem tri1 (a b c d H σ g f h y : ℝ) {D p : ℝ} (hD : D ≠ 0) (hp : p ≠ 0) (e1 : a + c + (b + d) + σ * ((a + c) * (b + d)) = D)
    (e2 : (c + d) * (a + b) + (a + c + (b + d)) * H + σ * (c * (b + d) * a + (a + c) * (d * b + (b + d) * H)) = p) :
    ((g + f + (c + d) * y) ^ 2 + σ * ((b + d) * (g + c * y) ^ 2 + (a + c) * (f + d * y) ^ 2)) / D - (c + d + H) * y ^ 2 + 2 * h * y =
    -(p / D) * (y - ((c + d) * (g + f) + σ * ((b + d) * c * g + (a + c) * d * f) + D * h) / p) ^ 2 +
    (H * (g + f) ^ 2 + (a + b) * h ^ 2 + (c + d) * (g + f + h) ^ 2 + σ * (g * (((b + d) * (H + c + d) - d * d) * g + 2 * c * d * f + 2 * c * (b + d) * h) +
      f * (((a + c) * (H + c + d) - c * c) * f + 2 * d * (a + c) * h) + (a + c) * (b + d) * h ^ 2)) / p := by
  field_simp; subst e1 e2; /-> hD : a + c + (b + d) + σ * ((a + c) * (b + d)) ≠ 0;  hp : (c + d) * (a + b) + (a + c + (b + d)) * H + σ * (c * (b + d) * a + (a + c) * (d * b + (b + d) * H)) ≠ 0  ⊢ (long) -/ ring
theorem TK_hi (j : ℕ) (Γ Δ : TG) : HI (fun y => E Γ.h.p y * E Δ.h.p y * HK j (Γ.sl y) (Δ.sl y)) (TK j Γ Δ) := by
  obtain ⟨⟨g, g0⟩, ⟨h, h0⟩, c, c0⟩ := Γ; obtain ⟨⟨f, f0⟩, ⟨k, k0⟩, d, d0⟩ := Δ
  --> c : ℝ;  c0 : 0 ≤ c;  g : ℕ → ℝ;  g0 : 0 < g 0;  h : ℕ → ℝ;  h0 : 0 < h 0;  d : ℝ;  d0 : 0 ≤ d
  --> f : ℕ → ℝ;  f0 : 0 < f 0;  k : ℕ → ℝ;  k0 : 0 < k 0  ⊢ (long)
  simp only [HK, TK, hk, tk, t2, hs, mul_sum, TG.sl, ← E_add]
  refine HI.sum _ fun t => ?_
  --> t : ℕ  ⊢ (long)
  have s0 := ks_nn j t
  --> s0 : 0 ≤ ks j t  ⊢ (long)
  generalize ks j t = σ at *
  --> σ : ℝ;  s0 : 0 ≤ σ  ⊢ (long)
  have H0 : 0 < (h + k) 0 := add_pos h0 k0
  simp only [← Pi.add_apply h k]; generalize h + k = H at *
  --> H : ℕ → ℝ;  H0 : 0 < H 0  ⊢ (long)
  simp only [Pi.add_apply, MK, Numerics.mk, Nat.reduceEqDiff, ↓reduceIte]
  generalize e1 : g 0 + c + (f 0 + d) + σ * ((g 0 + c) * (f 0 + d)) = D
  --> D : ℝ;  e1 : g 0 + c + (f 0 + d) + σ * ((g 0 + c) * (f 0 + d)) = D  ⊢ (long)
  generalize e2 : (c + d) * (g 0 + f 0) + (g 0 + c + (f 0 + d)) * H 0 + σ * (c * (f 0 + d) * g 0 + (g 0 + c) * (d * f 0 + (f 0 + d) * H 0)) = p
  --> p : ℝ
  --> e2 : (c + d) * (g 0 + f 0) + (g 0 + c + (f 0 + d)) * H 0 + σ * (c * (f 0 + d) * g 0 + (g 0 + c) * (d * f 0 + (f 0 + d) * H 0)) = p
  --> ⊢ (long)
  have hD : 0 < D := by rw [← e1]; /-> ⊢ 0 < g 0 + c + (f 0 + d) + σ * ((g 0 + c) * (f 0 + d)) -/ positivity
  have hp : 0 < p := by rw [← e2]; /-> ⊢ 0 < (c + d) * (g 0 + f 0) + (g 0 + c + (f 0 + d)) * H 0 + σ * (c * (f 0 + d) * g 0 + (g 0 + c) * (d * f 0 + (f 0 + d) * H 0)) -/ positivity
  have T := fun i y => tri1 _ _ _ _ _ _ (g i) (f i) (H i) y hD.ne' hp.ne' e1 e2
  obtain ⟨P, hP⟩ : ∃ P : ℕ → ℝ, ∀ i, ((c + d) * (g i + f i) + σ * ((f 0 + d) * c * g i + (g 0 + c) * d * f i) + D * H i) / p = P i := ⟨_, fun _ => rfl⟩
  simp only [hP] at T
  simp only [hx_eq hD, hx_eq hp]
  generalize e3 : (_ : ℝ) / p = Z
  --> Z : ℝ
  --> e3 : (H 0 * ((g 1 + f 1) ^ 2 + (g 2 + f 2) ^ 2 + (g 3 + f 3) ^ 2) + (g 0 + f 0) * (H 1 ^ 2 + H 2 ^ 2 + H 3 ^ 2) + (c + d) * ((g 1 + f 1 + H 1) ^ 2 + (g 2 + f 2 + H 2) ^ 2 + (g 3 + f 3 + H 3) ^ 2) + σ * t3 (g 1) (g 2) (g 3) (f 1) (f 2) (f 3) (H 1) (H 2) (H 3) ((f 0 + d) * (H 0 + (c + d)) - d * d) ((g 0 + c) * (H 0 + (c + d)) - c * c) ((g 0 + c) * (f 0 + d)) (2 * c * d) (2 * c * (f 0 + d)) (2 * d * (g 0 + c))) / p = Z
  --> ⊢ (long)
  let G : GP := ⟨MK (p / D) !₂[P 1, P 2, P 3], div_pos hp hD⟩
  refine ((((EV G).hi.mul (exp (Z + g 4 + f 4 + H 4 - 3 / 2 * log D))).mul (kc j t)).mul P3).eq (fun y => ?_) ?_
  --> y : Space  ⊢ (long)
  · rw [mul_left_comm (E H y), mul_left_comm (E H y), f_EV, E_mk, E, ← exp_add, ← exp_add, nsq, ← e3]; congr 3
    simp only [t3, PiLp.sub_apply, Matrix.cons_val]
    linear_combination -T 1 (y 0) - T 2 (y 1) - T 3 (y 2)
  --> ⊢ P3 * (kc j t * (rexp (Z + g 4 + f 4 + H 4 - 3 / 2 * log D) * I (EV G))) = P3 * (P3 * (kc j t * rexp (Z + (g 4 + f 4 + H 4) - 3 / 2 * log p)))
  · rw [mul_left_comm P3 (kc j t) (exp _), I_EV, OV_eq G.pos]; congr 2
    --> ⊢ … * rexp ((G.p 1 ^ 2 + G.p 2 ^ 2 + G.p 3 ^ 2) / G.p 0 + G.p 4 + 3 / 2 * (log π - log (G.p 0))) = P3 * …
    rw [P3_eq, ← exp_add, ← exp_add]; congr 1
    --> ⊢ Z + g 4 + f 4 + H 4 - 3 / 2 * log D + … = 3 / 2 * log π + …
    simp [G, MK, Numerics.mk, log_div hp.ne' hD.ne']; field_simp; /-> ⊢ ((Z + g 4 + f 4 + H 4) * 2 - 3 * log D) * D + (2 * p * (P 1 ^ 2 + P 2 ^ 2 + P 3 ^ 2) * (1 + -1) + 3 * D * (log π - (log p - log D))) = D * (3 * log π + (2 * (Z + (g 4 + f 4 + H 4)) - 3 * log p)) -/ ring
theorem dom2 (F : KLem.Facts) {j} (hj : j < 5) : Dom (fun u v => AL (kp j) u v * I (u * v)) (fun (Γ : TG) u => Γ.B u u) (TK j) := by
  have b : ∀ (Γ : TG) (u : V), HI (fun y => E Γ.h.p y * u.f y * I (EV (Γ.sl y) * u)) (Γ.B u u) := fun Γ u =>
    (J_hi Γ.nn _ _).eq (fun y => by simp only [I_eq, f_mul, f_EV, TG.sl, E_add, E_mk]; congr 2; funext x; ring) rfl
  refine pk_HI (fun y => (posKernel_rank_one (Sum.elim (fun u : V => u.f y) fun Γ : TG => E Γ.h.p y)).mul (PosKernel.cp (domK F hj) (Sum.map id (·.sl y)))) ?_
  --> ⊢ ∀ (x y : V ⊕ TG), HI (fun x_1 => Sum.elim (fun u => u.f x_1) (fun Γ => E Γ.h.p x_1) x * Sum.elim (fun u => u.f x_1) (fun Γ => E Γ.h.p x_1) y * dk (fun u v => ((AL (kp j)) u) v) (fun g u => I (EV g * u)) (HK j) (Sum.map id (fun x => x.sl x_1) x) (Sum.map id (fun x => x.sl x_1) y)) (dk … (fun Γ u => Γ.B u u) (TK j) x y)
  rintro (u | Γ) (v | Δ)
  --> u v : V
  --> ⊢ HI (fun x => Sum.elim (fun u => u.f x) (fun Γ => E Γ.h.p x) (Sum.inl u) * Sum.elim (fun u => u.f x) (fun Γ => E Γ.h.p x) (Sum.inl v) * dk (fun u v => ((AL (kp j)) u) v) (fun g u => I (EV g * u)) (HK j) (Sum.map id (fun x_1 => x_1.sl x) (Sum.inl u)) (Sum.map id (fun x_1 => x_1.sl x) (Sum.inl v))) (dk … (fun Γ u => Γ.B u u) (TK j) (Sum.inl u) (Sum.inl v))
  · exact ((u * v).hi.mul (AL (kp j) u v)).eq (fun _ => mul_comm _ _) rfl
  --> u : V;  Δ : TG
  --> ⊢ HI (fun x => Sum.elim (fun u => u.f x) (fun Γ => E Γ.h.p x) (Sum.inl u) * Sum.elim (fun u => u.f x) (fun Γ => E Γ.h.p x) (Sum.inr Δ) * dk (fun u v => ((AL (kp j)) u) v) (fun g u => I (EV g * u)) (HK j) (Sum.map id (fun x_1 => x_1.sl x) (Sum.inl u)) (Sum.map id (fun x_1 => x_1.sl x) (Sum.inr Δ))) (dk … (fun Γ u => Γ.B u u) (TK j) (Sum.inl u) (Sum.inr Δ))
  · exact (b Δ u).eq (fun y => by rw [mul_comm (E _ _)]; rfl) rfl
  --> Γ : TG;  v : V
  --> ⊢ HI (fun x => Sum.elim (fun u => u.f x) (fun Γ => E Γ.h.p x) (Sum.inr Γ) * Sum.elim (fun u => u.f x) (fun Γ => E Γ.h.p x) (Sum.inl v) * dk (fun u v => ((AL (kp j)) u) v) (fun g u => I (EV g * u)) (HK j) (Sum.map id (fun x_1 => x_1.sl x) (Sum.inr Γ)) (Sum.map id (fun x_1 => x_1.sl x) (Sum.inl v))) (dk … (fun Γ u => Γ.B u u) (TK j) (Sum.inr Γ) (Sum.inl v))
  · exact b Γ v
  --> Γ Δ : TG
  --> ⊢ HI (fun x => Sum.elim (fun u => u.f x) (fun Γ => E Γ.h.p x) (Sum.inr Γ) * Sum.elim (fun u => u.f x) (fun Γ => E Γ.h.p x) (Sum.inr Δ) * dk (fun u v => ((AL (kp j)) u) v) (fun g u => I (EV g * u)) (HK j) (Sum.map id (fun x_1 => x_1.sl x) (Sum.inr Γ)) (Sum.map id (fun x_1 => x_1.sl x) (Sum.inr Δ))) (dk … (fun Γ u => Γ.B u u) (TK j) (Sum.inr Γ) (Sum.inr Δ))
  · exact TK_hi j Γ Δ
def TP (g h : GP) : TG := ⟨g, h, 0, le_rfl⟩
theorem TP_B (g h u) : (TP g h).B u u = I (EV g * u) * I (EV h * u) := by
  rw [I_eq, I_eq, ← integral_prod_mul]; simp [TG.B, J, TP]; /-> ⊢ ∫ (p : Space × Space), (EV g).f p.1 * u.f p.1 * ((EV h).f p.2 * u.f p.2) = ∫ (z : Space × Space), (EV g).f z.1 * u.f z.1 * ((EV h).f z.2 * u.f z.2) ∂volume.prod volume -/ rfl
theorem TP_K (j g h g' h') : TK j (TP g h) (TP g' h') = HK j g g' * I (EV h * EV h') := by
  rw [← (TK_hi ..).2, I_eq, ← integral_const_mul]; congr 1; funext y
  --> y : Space
  --> ⊢ (fun y => E (TP g h).h.p y * E (TP g' h').h.p y * HK j ((TP g h).sl y) ((TP g' h').sl y)) y = HK j g g' * (EV h * EV h').f y
  rw [mul_comm]; /-> ⊢ … = (EV h * EV h').f y * HK j g g' -/ simp [HK, TP, TG.sl, MK, Numerics.mk, f_EV]
end BB
end
end

-- Module Sector
section
noncomputable section
namespace BB
open QM Finset
section
variable {X Y ι : Type*} {K L : X → X → ℝ}
section
variable {α β γ δ ε : Type*} {s : Finset α} {t : Finset β} {u : Finset γ} {v : Finset δ} {w : Finset ε}
theorem rot3 (f : α → β → γ → ℝ) : ∑ a ∈ s, ∑ b ∈ t, ∑ c ∈ u, f a b c = ∑ c ∈ u, ∑ a ∈ s, ∑ b ∈ t, f a b c :=
  (sum_congr rfl fun _ _ => sum_comm).trans sum_comm
theorem rot4 (f : α → β → γ → δ → ℝ) : ∑ a ∈ s, ∑ b ∈ t, ∑ c ∈ u, ∑ d ∈ v, f a b c d =
    ∑ d ∈ v, ∑ a ∈ s, ∑ b ∈ t, ∑ c ∈ u, f a b c d := (sum_congr rfl fun _ _ => rot3 _).trans sum_comm
theorem rot5 (f : α → β → γ → δ → ε → ℝ) : ∑ a ∈ s, ∑ b ∈ t, ∑ c ∈ u, ∑ d ∈ v, ∑ e ∈ w, f a b c d e =
    ∑ e ∈ w, ∑ a ∈ s, ∑ b ∈ t, ∑ c ∈ u, ∑ d ∈ v, f a b c d e := (sum_congr rfl fun _ _ => rot4 _).trans sum_comm
end
macro "pl1" : tactic => `(tactic| refine Finset.sum_congr rfl fun _ _ => ?_)
macro "pl2" : tactic => `(tactic| refine Finset.sum_comm.trans (Finset.sum_congr rfl fun _ _ => ?_))
macro "pl3" : tactic => `(tactic| refine (BB.rot3 _).trans (Finset.sum_congr rfl fun _ _ => ?_))
macro "pl4" : tactic => `(tactic| refine (BB.rot4 _).trans (Finset.sum_congr rfl fun _ _ => ?_))
macro "pl5" : tactic => `(tactic| refine (BB.rot5 _).trans (Finset.sum_congr rfl fun _ _ => ?_))
macro "exs" : tactic => `(tactic| simp only [BB.bil, BB.dot, BB.mv, BB.vm, Finset.mul_sum, Finset.sum_mul])

def NN (K : X → X → ℝ) : Prop := PosKernel fun x y => K x y + K y x
theorem _root_.QM.PosKernel.nn (h : PosKernel K) : NN K := (h.add h).eq fun x y => by rw [h.symm y x]
theorem NN.eq (h : NN K) (e : ∀ x y, L x y = K x y) : NN L := PosKernel.eq h fun x y => by rw [e, e]
theorem NN.of (h : NN K) (D : X → X → ℝ) (e : ∀ x y, L x y = K x y + D x y - D y x) : NN L :=
  PosKernel.eq h fun x y => by rw [e, e]; /-> ⊢ K x y + D x y - D y x + (K y x + D y x - D x y) = K x y + K y x -/ ring
theorem NN.add (h : NN K) (g : NN L) : NN fun x y => K x y + L x y := (PosKernel.add h g).eq fun x y => by ring
theorem NN.mul (h : NN K) (g : PosKernel L) : NN fun x y => K x y * L x y :=
  (PosKernel.mul h g).eq fun x y => by simp only [g.symm y x]; /-> ⊢ K x y * L x y + K y x * L x y = (K x y + K y x) * L x y -/ ring
theorem NN.cp (h : NN K) (f : Y → X) : NN fun x y => K (f x) (f y) := PosKernel.cp h f
theorem NN.sum {K : ι → X → X → ℝ} (s : Finset ι) (h : ∀ i ∈ s, NN (K i)) : NN fun x y => ∑ i ∈ s, K i x y :=
  (pk_sum s h).eq fun x y => by rw [sum_add_distrib]
theorem NN.pos (h : NN K) (e : ∀ x y, K x y = K y x) : PosKernel K :=
  (PosKernel.sm h (1 / 2) (by norm_num)).eq fun x y => by rw [e y x]; /-> ⊢ K x y = 1 / 2 * (K x y + K x y) -/ ring

theorem nn_mat {n : ℕ} {A : ℕ → ℕ → ℝ} (h : Numerics.psd n A) (hK : PosKernel K) (f : Y → ℕ → X) :
    NN fun x y => ∑ i ∈ range n, ∑ j ∈ range n, A i j * K (f x i) (f y j) := by
  have h1 : Numerics.psd n fun i j => A i j + A j i := fun x => by
    change 0 ≤ bil n n (fun i j => A i j + A j i) x x
    rw [bil_add, bil_tr A]; /-> ⊢ 0 ≤ bil n n A x x + bil n n A x x -/ exact add_nonneg (h x) (h x)
  refine (((((pk_bil' h1).cp fun (p : Y × ℕ) k => if k = p.2 then 1 else 0).mul (hK.cp fun p : Y × ℕ => f p.1 p.2)).lin
    (range n) (fun _ _ => 1) fun i (y : Y) => (y, i)).sm 2 (by norm_num)).eq fun x y => ?_
  --> x y : Y
  --> ⊢ (fun x y => …) x y + (fun x y => ∑ i ∈ range n, ∑ j ∈ range n, A i j * K (f x i) (f y j)) y x = 2 * ∑ i ∈ range n, ∑ j ∈ range n, 1 * (((bil n n A (fun k => if k = (x, i).2 then 1 else 0) fun k => if k = (y, j).2 then 1 else 0) + bil n n A (fun k => if k = (y, j).2 then 1 else 0) fun k => if k = (x, i).2 then 1 else 0) / 2 * K (f (x, i).1 (x, i).2) (f (y, j).1 (y, j).2)) * 1
  beta_reduce
  --> ⊢ … + ∑ i ∈ range n, ∑ j ∈ range n, A i j * K (f y i) (f x j) = …
  rw [sum_comm (f := fun i j => A i j * K (f y i) (f x j))]
  --> ⊢ … + ∑ y_1 ∈ range n, ∑ x_1 ∈ range n, A x_1 y_1 * K (f y x_1) (f x y_1) = …
  simp only [← sum_add_distrib, mul_sum]
  --> ⊢ ∑ x_1 ∈ range n, ∑ x_2 ∈ range n, (A x_1 x_2 * K (f x x_1) (f y x_2) + A x_2 x_1 * K (f y x_2) (f x x_1)) = ∑ x_1 ∈ range n, ∑ i ∈ range n, 2 * (1 * (((bil n n A (fun k => if k = x_1 then 1 else 0) fun k => if k = i then 1 else 0) + bil n n A (fun k => if k = i then 1 else 0) fun k => if k = x_1 then 1 else 0) / 2 * K (f x x_1) (f y i)) * 1)
  refine sum_congr rfl fun i hi => sum_congr rfl fun j hj => ?_
  --> i : ℕ;  hi : i ∈ range n;  j : ℕ;  hj : j ∈ range n
  --> ⊢ A i j * K (f x i) (f y j) + A j i * K (f y j) (f x i) = 2 * (1 * (((bil n n A (fun k => if k = i then 1 else 0) fun k => if k = j then 1 else 0) + bil n n A (fun k => if k = j then 1 else 0) fun k => if k = i then 1 else 0) / 2 * K (f x i) (f y j)) * 1)
  simp [bil, mem_range.1 hi, mem_range.1 hj, hK.symm (f y j)]; /-> ⊢ A i j * K (f x i) (f y j) + A j i * K (f x i) (f y j) = 2 * ((A i j + A j i) / 2 * K (f x i) (f y j)) -/ ring

def blk (M : ℕ) (N B : ℕ → ℕ → ℝ) (z : ℕ → ℝ) (i j : ℕ) : ℝ :=
  if i < M + 1 then (if j < M + 1 then N i j else 0) else
    if j < M + 1 then (if j < M then (if j = i - (M + 1) then 2 else 0) else 2 * z (i - (M + 1)))
    else B (i - (M + 1)) (j - (M + 1))

theorem nn_blk {M N B z} (h : Numerics.psd (M + 1 + M) (blk M N B z)) (hK : PosKernel K) (f g : Y → ℕ → X) :
    NN fun x y => ∑ i ∈ range (M + 1), ∑ j ∈ range (M + 1), N i j * K (f x i) (f y j) +
      (∑ p ∈ range M, (2 * K (g x p) (f y p) + 2 * z p * K (g x p) (f y M)) +
      ∑ p ∈ range M, ∑ q ∈ range M, B p q * K (g x p) (g y q)) := by
  refine (nn_mat h hK fun x i => if i < M + 1 then f x i else g x (i - (M + 1))).eq fun x y => ?_
  --> x y : Y
  --> ⊢ … = ∑ i ∈ range (M + 1 + M), ∑ j ∈ range (M + 1 + M), blk M N B z i j * K (if i < M + 1 then f x i else g x (i - (M + 1))) (if j < M + 1 then f y j else g y (j - (M + 1)))
  have e (p : ℕ) : ¬ M + 1 + p < M + 1 := by omega
  simp only [sum_range_add _ (M + 1) M, blk, e, if_false, Nat.add_sub_cancel_left]
  rw [← sum_add_distrib]
  congr 1
  --> ⊢ … = ∑ i ∈ range (M + 1), (∑ j ∈ range (M + 1), (if i < M + 1 then if j < M + 1 then N i j else 0 else if j < M + 1 then if j < M then if j = i - (M + 1) then 2 else 0 else 2 * z (i - (M + 1)) else B (i - (M + 1)) (j - (M + 1))) * … + ∑ x_1 ∈ range M, (if i < M + 1 then 0 else B (i - (M + 1)) x_1) * K (if i < M + 1 then f x i else g x (i - (M + 1))) (g y x_1))
  · refine sum_congr rfl fun i hi => ?_
    --> i : ℕ;  hi : i ∈ range (M + 1)  ⊢ (long)
    simp only [mem_range.1 hi, if_true, zero_mul, sum_const_zero, add_zero]
    --> ⊢ … = ∑ x_1 ∈ range (M + 1), (if x_1 < M + 1 then N i x_1 else 0) * K (f x i) (if x_1 < M + 1 then f y x_1 else g y (x_1 - (M + 1)))
    exact sum_congr rfl fun j hj => by simp only [mem_range.1 hj, if_true]
  --> ⊢ ∑ x_1 ∈ range M, (2 * K (g x x_1) (f y x_1) + 2 * z x_1 * K (g x x_1) (f y M) + ∑ q ∈ range M, B x_1 q * K (g x x_1) (g y q)) = ∑ x_1 ∈ range M, (∑ x_2 ∈ range (M + 1), (if x_2 < M + 1 then if x_2 < M then if x_2 = x_1 then 2 else 0 else 2 * z x_1 else B x_1 (x_2 - (M + 1))) * K (g x x_1) (if x_2 < M + 1 then f y x_2 else g y (x_2 - (M + 1))) + ∑ x_2 ∈ range M, B x_1 x_2 * K (g x x_1) (g y x_2))
  · refine sum_congr rfl fun p hp => ?_
    --> p : ℕ;  hp : p ∈ range M
    --> ⊢ 2 * K (g x p) (f y p) + 2 * z p * K (g x p) (f y M) + ∑ q ∈ range M, B p q * K (g x p) (g y q) = ∑ x_1 ∈ range (M + 1), (if x_1 < M + 1 then if x_1 < M then if x_1 = p then 2 else 0 else 2 * z p else B p (x_1 - (M + 1))) * K (g x p) (if x_1 < M + 1 then f y x_1 else g y (x_1 - (M + 1))) + ∑ x_1 ∈ range M, B p x_1 * K (g x p) (g y x_1)
    rw [sum_range_succ, sum_eq_single_of_mem p hp (f := fun j => (if j < M + 1 then _ else _) * _)]
    --> ⊢ … = (if p < M + 1 then if p < M then if p = p then 2 else 0 else 2 * z p else B p (p - (M + 1))) * K (g x p) (if p < M + 1 then f y p else g y (p - (M + 1))) + (if M < M + 1 then if M < M then if M = p then 2 else 0 else 2 * z p else B p (M - (M + 1))) * K (g x p) (if M < M + 1 then f y M else g y (M - (M + 1))) + …
    · simp [mem_range.1 hp, (mem_range.1 hp).le]
    --> ⊢ ∀ b ∈ range M, b ≠ p → (if b < M + 1 then if b < M then if b = p then 2 else 0 else 2 * z p else B p (b - (M + 1))) * K (g x p) (if b < M + 1 then f y b else g y (b - (M + 1))) = 0
    · intro j hj hn; /-> j : ℕ;  hj : j ∈ range M;  hn : j ≠ p  ⊢ (if j < M + 1 then if j < M then if j = p then 2 else 0 else 2 * z p else B p (j - (M + 1))) * K (g x p) (if j < M + 1 then f y j else g y (j - (M + 1))) = 0 -/ simp [mem_range.1 hj, (mem_range.1 hj).le, hn]

def cub (M n : ℕ) (F : ℕ → ℕ → ℕ → ℝ) (x y : ℕ → ℝ) : ℝ := ∑ A ∈ range n, x A * bil M M (F A) y y
section
variable (M : ℕ) (B : ℕ → ℕ → ℝ) (z : ℕ → ℝ) (F : ℕ → ℕ → ℕ → ℝ)
def stT (A p r : ℕ) : ℝ := ∑ q ∈ range M, B p q * F A q r
def stQ (A C : ℕ) : ℝ := ∑ p ∈ range M, ∑ r ∈ range M, F A p r * stT M B F C p r
def stL (A r : ℕ) : ℝ := ∑ p ∈ range M, z p * F A p r
def stX (t A r : ℕ) : ℝ := ∑ p ∈ range M, F A p t * stT M B F M p r
def stC (k : ℝ) (x y : ℕ → ℝ) : ℝ := 2 * bil (M + 1) M (stL M z F) x y + bil (M + 1) (M + 1) (stQ M B F) x y +
  (k - 1) * bil M M (stQ M B F) x y
theorem stQ_symm (hB : ∀ p q, B p q = B q p) (A C : ℕ) : stQ M B F A C = stQ M B F C A := by
  simp only [stQ, stT, mul_sum]; pl3; pl2; pl1; rw [hB]; /-> x✝⁴ : x✝⁵ ∈ range M;  x✝² : x✝³ ∈ range M;  x✝ : x✝¹ ∈ range M  ⊢ F A x✝¹ x✝³ * (B x✝⁵ x✝¹ * F C x✝⁵ x✝³) = F C x✝⁵ x✝³ * (B x✝⁵ x✝¹ * F A x✝¹ x✝³) -/ ring

theorem step {N} (h : Numerics.psd (M + 1 + M) (blk M N B z)) (hB : ∀ p q, B p q = B q p) (k : ℕ) :
    NN fun x y => bil (M + 1) (M + 1) N x y * ee (dot M x y) k +
      (2 * x M * cub M (M + 1) F x y + x M * y M * stC M B z F k x y) * ee (dot M x y) (k - 1) +
      x M * y M * (x M * y M * bil M M (fun t => stX M B F t M) x y + 2 * x M * cub M M (stX M B F) x y) *
        ee (dot M x y) (k - 2) := by
  let W (n : ℕ) (x : ℕ → ℝ) (p r : ℕ) : ℝ := ∑ A ∈ range n, x A * F A p r
  have h1 := nn_blk h (jet (pk_dot M) (fun p : ((ℕ → ℝ) × (ℕ → ℝ)) × ℝ × ℝ => p.1.1) (·.1.2) (·.2.1) (·.2.2) k)
    (fun (x : ℕ → ℝ) i => ((x, x), x i, 0)) fun x p => ((x, W (M + 1) x p), 0, x M)
  have h2 := nn_blk h (jensen (pk_dot M) Prod.fst Prod.snd) (fun (x : ℕ → ℝ) _ => (x, 0)) fun x p => (x, W M x p)
  let U (n : ℕ) (x y : ℕ → ℝ) := bil M M B (fun p => dot M (W n x p) y) fun q => dot M (W n y q) x
  have i1 (x y) : cub M (M + 1) F x y = ∑ p ∈ range M, dot M (W (M + 1) x p) y * y p := by
    simp only [cub, W]; exs; pl2; pl2; pl1; /-> x✝⁴ : x✝⁵ ∈ range M;  x✝² : x✝³ ∈ range M;  x✝ : x✝¹ ∈ range (M + 1)  ⊢ x x✝¹ * (y x✝⁵ * F x✝¹ x✝⁵ x✝³ * y x✝³) = x x✝¹ * F x✝¹ x✝⁵ x✝³ * y x✝³ * y x✝⁵ -/ ring
  have i2 (x y) : bil (M + 1) M (stL M z F) x y = ∑ p ∈ range M, dot M (W (M + 1) x p) y * z p := by
    simp only [bil, stL, W]; exs; pl3; pl2; pl1; /-> x✝⁴ : x✝⁵ ∈ range M;  x✝² : x✝³ ∈ range M;  x✝ : x✝¹ ∈ range (M + 1)  ⊢ x x✝¹ * (z x✝⁵ * F x✝¹ x✝⁵ x✝³) * y x✝³ = x x✝¹ * F x✝¹ x✝⁵ x✝³ * y x✝³ * z x✝⁵ -/ ring
  have i3 (n x y) : bil n n (stQ M B F) x y = ∑ p ∈ range M, ∑ q ∈ range M, B p q * dot M (W n x p) (W n y q) := by
    simp only [bil, dot, stQ, stT, W, sum_mul_sum]; exs; pl3; pl4; pl3; pl1; pl1; /-> x✝⁸ : x✝⁹ ∈ range M;  x✝⁶ : x✝⁷ ∈ range M;  x✝⁴ : x✝⁵ ∈ range M;  x✝² : x✝³ ∈ range n;  x✝ : x✝¹ ∈ range n  ⊢ x x✝³ * (F x✝³ x✝⁹ x✝⁵ * (B x✝⁹ x✝⁷ * F x✝¹ x✝⁷ x✝⁵)) * y x✝¹ = B x✝⁹ x✝⁷ * (x x✝³ * F x✝³ x✝⁹ x✝⁵ * (y x✝¹ * F x✝¹ x✝⁷ x✝⁵)) -/ ring
  have i5 (x y) : bil M M (fun t => stX M B F t M) x y = bil M M B (fun p => dot M (F M p) x) fun q => dot M (F M q) y := by
    simp only [bil, dot, stX, stT, mul_right_comm _ (B _ _), sum_mul_sum]; exs; pl3; pl3; pl1; pl1; /-> x✝⁶ : x✝⁷ ∈ range M;  x✝⁴ : x✝⁵ ∈ range M;  x✝² : x✝³ ∈ range M;  x✝ : x✝¹ ∈ range M  ⊢ x x✝³ * (F M x✝⁷ x✝³ * (B x✝⁷ x✝⁵ * F M x✝⁵ x✝¹)) * y x✝¹ = F M x✝⁷ x✝³ * x x✝³ * (F M x✝⁵ x✝¹ * y x✝¹) * B x✝⁷ x✝⁵ -/ ring
  have i6 (x y) : cub M M (stX M B F) x y = bil M M B (fun p => dot M (W M y p) x) fun q => dot M (F M q) y := by
    simp only [cub, bil, dot, stX, stT, mul_right_comm _ (B _ _), sum_mul_sum]; simp only [W]; exs; pl4; pl4; pl1; pl2; pl1; /-> x✝⁸ : x✝⁹ ∈ range M;  x✝⁶ : x✝⁷ ∈ range M;  x✝⁴ : x✝⁵ ∈ range M;  x✝² : x✝³ ∈ range M;  x✝ : x✝¹ ∈ range M  ⊢ x x✝⁵ * (y x✝¹ * (F x✝¹ x✝⁹ x✝⁵ * (B x✝⁹ x✝⁷ * F M x✝⁷ x✝³)) * y x✝³) = y x✝¹ * F x✝¹ x✝⁹ x✝⁵ * x x✝⁵ * (F M x✝⁷ x✝³ * y x✝³) * B x✝⁹ x✝⁷ -/ ring
  have i4 (x y p) : dot M (W (M + 1) x p) y = dot M (W M x p) y + x M * dot M (F M p) y := by
    simp only [W, dot, sum_range_succ, add_mul, sum_add_distrib, mul_sum, mul_assoc]
  have i7 (x y) : U (M + 1) x y = U M x y + x M * y M * bil M M (fun t => stX M B F t M) x y +
      x M * cub M M (stX M B F) x y + y M * cub M M (stX M B F) y x := by
    have s (u v) : bil M M B u v = bil M M B v u := bil_symm fun _ _ _ _ => hB _ _
    rw [(i5 x y).trans (s _ _), (i6 x y).trans (s _ _), i6]
    --> ⊢ U (M + 1) x y = ((U M x y + x M * y M * bil M M B (fun q => dot M (F M q) y) fun p => dot M (F M p) x) + x M * bil M M B (fun q => dot M (F M q) y) fun p => dot M (W M y p) x) + y M * bil M M B (fun p => dot M (W M x p) y) fun q => dot M (F M q) x
    simp only [U, i4, bil, mul_sum, ← sum_add_distrib]; pl1; pl1; /-> x✝² : x✝³ ∈ range M;  x✝ : x✝¹ ∈ range M  ⊢ (dot M (W M x x✝³) y + x M * dot M (F M x✝³) y) * B x✝³ x✝¹ * (dot M (W M y x✝¹) x + y M * dot M (F M x✝¹) x) = dot M (W M x x✝³) y * B x✝³ x✝¹ * dot M (W M y x✝¹) x + x M * y M * (dot M (F M x✝³) y * B x✝³ x✝¹ * dot M (F M x✝¹) x) + x M * (dot M (F M x✝³) y * B x✝³ x✝¹ * dot M (W M y x✝¹) x) + y M * (dot M (W M x x✝³) y * B x✝³ x✝¹ * dot M (F M x✝¹) x) -/ ring
  have g1 : NN fun x y => bil (M + 1) (M + 1) N x y * ee (dot M x y) k +
      (2 * x M * ee (dot M x y) (k - 1) * (cub M (M + 1) F x y + y M * bil (M + 1) M (stL M z F) x y) +
      x M * y M * (bil (M + 1) (M + 1) (stQ M B F) x y * ee (dot M x y) (k - 1) + U (M + 1) x y * ee (dot M x y) (k - 2))) := by
    refine h1.eq fun x y => ?_
    --> x y : ℕ → ℝ  ⊢ (long)
    rw [i1, i2, i3]
    refine congrArg₂ _ ?_ (congrArg₂ _ ?_ ?_) <;> simp only [U, bil, mul_sum, sum_mul, ← sum_add_distrib, dot_comm (x := x) (y := W _ _ _)]
    --> ⊢ ∑ x_1 ∈ range (M + 1), ∑ i ∈ range (M + 1), x x_1 * N x_1 i * y i * ee (dot M x y) ↑k = ∑ x_1 ∈ range (M + 1), ∑ x_2 ∈ range (M + 1), N x_1 x_2 * (x x_1 * y x_2 * ee (dot M x y) ↑k + (x x_1 * 0 * dot M x y + 0 * y x_2 * dot M x y + 0 * 0 * dot M x y) * ee (dot M x y) (↑k - 1) + 0 * 0 * dot M x y * dot M x y * ee (dot M x y) (↑k - 2))
    · pl1; pl1; /-> x✝² : x✝³ ∈ range (M + 1);  x✝ : x✝¹ ∈ range (M + 1)  ⊢ x x✝³ * N x✝³ x✝¹ * y x✝¹ * ee (dot M x y) ↑k = N x✝³ x✝¹ * (x x✝³ * y x✝¹ * ee (dot M x y) ↑k + (x x✝³ * 0 * dot M x y + 0 * y x✝¹ * dot M x y + 0 * 0 * dot M x y) * ee (dot M x y) (↑k - 1) + …) -/ ring
    · pl1; /-> x✝ : x✝¹ ∈ range M  ⊢ (long) -/ ring
    · pl1; pl1; /-> x✝² : x✝³ ∈ range M;  x✝ : x✝¹ ∈ range M  ⊢ (long) -/ ring
  have g2 : NN fun x y => bil M M (stQ M B F) x y * dot M x y - U M x y := by
    refine h2.eq fun x y => ?_
    --> x y : ℕ → ℝ  ⊢ (long)
    have z1 (u) : dot M u 0 = 0 := by simp [dot]
    rw [i3]
    simp only [z1, mul_zero, zero_mul, sub_self, add_zero, sum_const_zero, zero_add, U, bil, sum_mul, ← sum_sub_distrib,
      dot_comm (x := x) (y := W _ _ _)]
    --> ⊢ ∑ x_1 ∈ range M, ∑ x_2 ∈ range M, (B x_1 x_2 * dot M (W M x x_1) (W M y x_2) * dot M x y - dot M (W M x x_1) y * B x_1 x_2 * dot M (W M y x_2) x) = ∑ x_1 ∈ range M, ∑ x_2 ∈ range M, B x_1 x_2 * (dot M (W M x x_1) (W M y x_2) * dot M x y - dot M (W M x x_1) y * dot M (W M y x_2) x)
    pl1; pl1; /-> x✝² : x✝³ ∈ range M;  x✝ : x✝¹ ∈ range M  ⊢ B x✝³ x✝¹ * dot M (W M x x✝³) (W M y x✝¹) * dot M x y - dot M (W M x x✝³) y * B x✝³ x✝¹ * dot M (W M y x✝¹) x = B x✝³ x✝¹ * (dot M (W M x x✝³) (W M y x✝¹) * dot M x y - dot M (W M x x✝³) y * dot M (W M y x✝¹) x) -/ ring
  refine (g1.add (g2.mul ((posKernel_rank_one fun x : ℕ → ℝ => x M).mul ((pk_dot M).ee (k - 2))))).of
    (fun x y => x M * y M * x M * cub M M (stX M B F) x y * ee (dot M x y) (k - 2)) fun x y => ?_
  --> x y : ℕ → ℝ  ⊢ (long)
  have := ee_mul (dot M x y) (k - 2) (k - 1) (by ring)
  --> this : dot M x y * ee (dot M x y) (↑k - 2) = ↑(↑k - 1) * ee (dot M x y) (↑k - 1)  ⊢ (long)
  push_cast at this
  --> this : dot M x y * ee (dot M x y) (↑k - 2) = (↑k - 1) * ee (dot M x y) (↑k - 1)  ⊢ (long)
  simp only [i7, stC, dot_comm (x := y) (y := x)]
  linear_combination (-(x M * y M * bil M M (stQ M B F) x y)) * this
end

theorem chain {a s Cu : X → X → ℝ} (ha : PosKernel a) (hs : PosKernel s) (n : ℕ) (N C T W : ℕ → X → X → ℝ) (c α β : ℕ → ℝ)
    (h1 : ∀ d ≤ n, d * α (d - 1) + (n - d) * β d ≤ c d)
    (h2 : ∀ d k : ℕ, d + k + 1 = n → NN fun x y =>
      (N d x y + α d * a x y + β d * s x y - d * C (d - 1) x y - d * (d - 1) * T (d - 2) x y) * ee (s x y) k +
      (Cu x y - d * W (d - 1) x y + a x y * C d x y) * ee (s x y) (k - 1) + a x y * (a x y * T d x y + W d x y) * ee (s x y) (k - 2)) :
    NN fun x y => ∑ d ∈ range (n + 1), ee (a x y) d *
      (c d * ee (s x y) (n - d) + N d x y * ee (s x y) (n - d - 1) + Cu x y * ee (s x y) (n - d - 2)) := by
  have h3 (d : ℕ) : NN fun x y =>
      (N d x y + α d * a x y + β d * s x y - d * C (d - 1) x y - d * (d - 1) * T (d - 2) x y) * ee (s x y) (n - d - 1) +
      (Cu x y - d * W (d - 1) x y + a x y * C d x y) * ee (s x y) (n - d - 2) + a x y * (a x y * T d x y + W d x y) * ee (s x y) (n - d - 3) := by
    by_cases h : d < n
    --> h : d < n
    · refine (h2 d (n - d - 1) (by omega)).eq fun x y => ?_
      --> x y : X
      --> ⊢ … = (N d x y + α d * a x y + β d * s x y - ↑d * C (d - 1) x y - ↑d * (↑d - 1) * T (d - 2) x y) * ee (s x y) ↑(n - d - 1) + (Cu x y - ↑d * W (d - 1) x y + a x y * C d x y) * ee (s x y) (↑(n - d - 1) - 1) + a x y * (a x y * T d x y + W d x y) * ee (s x y) (↑(n - d - 1) - 2)
      refine congrArg₂ _ (congrArg₂ _ ?_ ?_) ?_ <;> (congr 2; omega)
    --> h : ¬d < n
    · refine pk_zero.nn.eq fun x y => ?_
      --> x y : X
      --> ⊢ (N d x y + α d * a x y + β d * s x y - ↑d * C (d - 1) x y - ↑d * (↑d - 1) * T (d - 2) x y) * ee (s x y) (↑n - ↑d - 1) + (Cu x y - ↑d * W (d - 1) x y + a x y * C d x y) * ee (s x y) (↑n - ↑d - 2) + a x y * (a x y * T d x y + W d x y) * ee (s x y) (↑n - ↑d - 3) = 0
      rw [ee_neg, ee_neg, ee_neg] <;> first | omega | simp
  refine (NN.sum (range (n + 1)) fun d hd => ((h3 d).add ((hs.ee (n - d)).sm _
    (sub_nonneg.2 (h1 d (mem_range_succ_iff.1 hd)))).nn).mul (ha.ee d)).eq fun x y => ?_
  --> x y : X
  --> ⊢ … = ∑ i ∈ range (n + 1), ((N i x y + α i * a x y + β i * s x y - ↑i * C (i - 1) x y - ↑i * (↑i - 1) * T (i - 2) x y) * ee (s x y) (↑n - ↑i - 1) + (Cu x y - ↑i * W (i - 1) x y + a x y * C i x y) * ee (s x y) (↑n - ↑i - 2) + a x y * (a x y * T i x y + W i x y) * ee (s x y) (↑n - ↑i - 3) + (c i - (↑i * α (i - 1) + (↑n - ↑i) * β i)) * ee (s x y) (↑n - ↑i)) * ee (a x y) ↑i
  let Φ (d : ℕ) := d * ee (a x y) d * (α (d - 1) * ee (s x y) (n - d) + (C (d - 1) x y + (d - 1) * T (d - 2) x y) * ee (s x y) (n - d - 1) +
    (W (d - 1) x y + a x y * T (d - 1) x y) * ee (s x y) (n - d - 2))
  have z : Φ 0 - Φ (n + 1) = 0 := by simp [Φ, ee_neg]
  rw [← sub_eq_zero, ← sum_sub_distrib, ← z, ← sum_range_sub']
  refine sum_congr rfl fun d _ => ?_
  --> d : ℕ;  x✝ : d ∈ range (n + 1)
  --> ⊢ … - ((N d x y + α d * a x y + β d * s x y - ↑d * C (d - 1) x y - ↑d * (↑d - 1) * T (d - 2) x y) * ee (s x y) (↑n - ↑d - 1) + (Cu x y - ↑d * W (d - 1) x y + a x y * C d x y) * ee (s x y) (↑n - ↑d - 2) + a x y * (a x y * T d x y + W d x y) * ee (s x y) (↑n - ↑d - 3) + (c d - (↑d * α (d - 1) + (↑n - ↑d) * β d)) * ee (s x y) (↑n - ↑d)) * ee (a x y) ↑d = Φ d - Φ (d + 1)
  have e1 := ee_mul (a x y) d (d + 1) rfl
  --> e1 : a x y * ee (a x y) ↑d = ↑(↑d + 1) * ee (a x y) (↑d + 1)
  have e2 := ee_mul (s x y) (n - d - 1) (n - d) (by ring)
  --> e2 : s x y * ee (s x y) (↑n - ↑d - 1) = ↑(↑n - ↑d) * ee (s x y) (↑n - ↑d)
  simp only [Φ, Nat.add_sub_cancel, show d + 1 - 2 = d - 1 by omega]
  --> ⊢ … = ↑d * ee (a x y) ↑d * (α (d - 1) * ee (s x y) (↑n - ↑d) + (C (d - 1) x y + (↑d - 1) * T (d - 2) x y) * ee (s x y) (↑n - ↑d - 1) + (W (d - 1) x y + a x y * T (d - 1) x y) * ee (s x y) (↑n - ↑d - 2)) - ↑(d + 1) * ee (a x y) ↑(d + 1) * (α d * ee (s x y) (↑n - ↑(d + 1)) + (C d x y + (↑(d + 1) - 1) * T (d - 1) x y) * ee (s x y) (↑n - ↑(d + 1) - 1) + (W d x y + a x y * T d x y) * ee (s x y) (↑n - ↑(d + 1) - 2))
  push_cast at e1 e2 ⊢
  --> e1 : a x y * ee (a x y) ↑d = (↑d + 1) * ee (a x y) (↑d + 1)
  --> e2 : s x y * ee (s x y) (↑n - ↑d - 1) = (↑n - ↑d) * ee (s x y) (↑n - ↑d)
  --> ⊢ … = … - (↑d + 1) * ee (a x y) (↑d + 1) * (α d * ee (s x y) (↑n - (↑d + 1)) + (C d x y + (↑d + 1 - 1) * T (d - 1) x y) * ee (s x y) (↑n - (↑d + 1) - 1) + (W d x y + a x y * T d x y) * ee (s x y) (↑n - (↑d + 1) - 2))
  rw [← e1, show (n : ℤ) - (d + 1) - 2 = n - d - 3 by ring, show (n : ℤ) - (d + 1) - 1 = n - d - 2 by ring,
    show (n : ℤ) - (d + 1) = n - d - 1 by ring]
  --> ⊢ … = … - a x y * ee (a x y) ↑d * (α d * ee (s x y) (↑n - ↑d - 1) + … * ee (s x y) (↑n - ↑d - 2) + (W d x y + a x y * T d x y) * ee (s x y) (↑n - ↑d - 3))
  linear_combination (-(β d * ee (a x y) d)) * e2

theorem ee_range (a b : ℝ) (n i l : ℕ) : ee (a + b) (n - i - l) = ∑ d ∈ range (n + 1), ee a (d - i) * ee b (n - d - l) := by
  rw [ee_add, Nat.sum_antidiagonal_eq_sum_range_succ_mk]
  --> ⊢ ∑ k ∈ range n.succ, ee a (↑(k, n - k).1 - ↑i) * ee b (↑(k, n - k).2 - ↑l) = …
  exact sum_congr rfl fun d hd => by simp only [Nat.cast_sub (mem_range_succ_iff.1 hd)]

theorem reduce {a s τ Z m G R Bk Cu v : X → X → ℝ} (ha : PosKernel a) (hs : PosKernel s) (hτ : PosKernel τ) (hZ : PosKernel Z)
    (n : ℕ) (e δ dP : ℝ)
    (hv : ∀ γ : ℝ, 0 < γ → NN fun x y => v x y - (a x y * (G x y - γ * R x y - dP * τ x y) + Cu x y -
      (Z x y * (s x y + τ x y) + Bk x y * τ x y) / γ))
    (h : ∀ k j : ℕ, k + j = n → NN fun x y => ∑ d ∈ range (k + 1), ee (a x y) d * ((-e + (δ - d * dP) * j) * ee (s x y) (k - d) +
      (m x y + d * (G x y - (n - d) * R x y) - j / (n - d - 1) * Bk x y) * ee (s x y) (k - d - 1) + Cu x y * ee (s x y) (k - d - 2))) :
    NN fun x y => -e * ee (a x y + (τ x y + s x y)) n + (Z x y + δ * τ x y + m x y) * ee (a x y + (τ x y + s x y)) (n - 1) +
      v x y * ee (a x y + (τ x y + s x y)) (n - 2) := by
  have h1 (r : ℤ) : NN fun x y => Z x y * ee (τ x y + s x y) (r - 1) + (v x y - (a x y * (G x y - (r - 1) * R x y - dP * τ x y) + Cu x y -
      Bk x y * τ x y / (r - 1))) * ee (τ x y + s x y) (r - 2) := by
    by_cases hr : r < 2
    --> hr : r < 2
    · exact (hZ.mul ((hτ.add hs).ee (r - 1))).nn.eq fun x y => by rw [ee_neg (n := r - 2) (by omega)]; /-> x y : X  ⊢ Z x y * ee (τ x y + s x y) (r - 1) + … * 0 = Z x y * ee (τ x y + s x y) (r - 1) -/ ring
    --> hr : ¬r < 2
    have p : (0 : ℝ) < r - 1 := by exact_mod_cast (by omega : 0 < r - 1)
    refine ((hv _ p).mul ((hτ.add hs).ee (r - 2))).eq fun x y => ?_
    --> x y : X
    --> ⊢ … = (v x y - (a x y * (G x y - (↑r - 1) * R x y - dP * τ x y) + Cu x y - (Z x y * (s x y + τ x y) + Bk x y * τ x y) / (↑r - 1))) * ee (τ x y + s x y) (r - 2)
    have := ee_mul (τ x y + s x y) (r - 2) (r - 1) (by ring)
    --> this : (τ x y + s x y) * ee (τ x y + s x y) (r - 2) = ↑(r - 1) * ee (τ x y + s x y) (r - 1)
    push_cast at this
    --> this : (τ x y + s x y) * ee (τ x y + s x y) (r - 2) = (↑r - 1) * ee (τ x y + s x y) (r - 1)
    field_simp
    --> ⊢ Z x y * ee (τ x y + s x y) (r - 1) * (↑r - 1) + (v x y * (↑r - 1) - ((↑r - 1) * (a x y * (G x y - (↑r - 1) * R x y - τ x y * dP) + Cu x y) - τ x y * Bk x y)) * ee (τ x y + s x y) (r - 2) = ee (τ x y + s x y) (r - 2) * (v x y * (↑r - 1) - ((↑r - 1) * (a x y * (G x y - (↑r - 1) * R x y - τ x y * dP) + Cu x y) - (Z x y * (s x y + τ x y) + τ x y * Bk x y)))
    linear_combination (-Z x y) * this
  refine ((NN.sum (range (n + 1)) fun d _ => (h1 (n - d)).mul (ha.ee d)).add (NN.sum (range (n + 1)) fun j hj =>
    (h (n - j) j (by have := mem_range.1 hj; omega)).mul (hτ.ee j))).eq fun x y => ?_
  --> x y : X  ⊢ (long)
  simp only [sum_mul]
  rw [sum_comm' (t' := range (n + 1)) (s' := fun d => range (n - d + 1)) (by simp only [mem_range]; /-> ⊢ ∀ (x y : ℕ), x < n + 1 ∧ y < n - x + 1 ↔ x < n - y + 1 ∧ y < n + 1 -/ omega)]
  have e0 (l : ℕ) := ee_range (a x y) (τ x y + s x y) n 0 l
  --> e0 : ∀ (l : ℕ), ee (a x y + (τ x y + s x y)) (↑n - ↑0 - ↑l) = ∑ d ∈ range (n + 1), ee (a x y) (↑d - ↑0) * ee (τ x y + s x y) (↑n - ↑d - ↑l)
  --> ⊢ (long)
  have e1 := e0 1; have e2 := e0 2; replace e0 := e0 0
  --> e1 : ee (a x y + (τ x y + s x y)) (↑n - ↑0 - ↑1) = ∑ d ∈ range (n + 1), ee (a x y) (↑d - ↑0) * ee (τ x y + s x y) (↑n - ↑d - ↑1)
  --> e2 : ee (a x y + (τ x y + s x y)) (↑n - ↑0 - ↑2) = ∑ d ∈ range (n + 1), ee (a x y) (↑d - ↑0) * ee (τ x y + s x y) (↑n - ↑d - ↑2)
  --> e0 : ee (a x y + (τ x y + s x y)) (↑n - ↑0 - ↑0) = ∑ d ∈ range (n + 1), ee (a x y) (↑d - ↑0) * ee (τ x y + s x y) (↑n - ↑d - ↑0)
  --> ⊢ (long)
  simp only [Nat.cast_zero, sub_zero, Nat.cast_one, Nat.cast_ofNat] at e0 e1 e2
  --> e0 : ee (a x y + (τ x y + s x y)) ↑n = ∑ x_1 ∈ range (n + 1), ee (a x y) ↑x_1 * ee (τ x y + s x y) (↑n - ↑x_1)
  --> e1 : ee (a x y + (τ x y + s x y)) (↑n - 1) = ∑ x_1 ∈ range (n + 1), ee (a x y) ↑x_1 * ee (τ x y + s x y) (↑n - ↑x_1 - 1)
  --> e2 : ee (a x y + (τ x y + s x y)) (↑n - 2) = ∑ x_1 ∈ range (n + 1), ee (a x y) ↑x_1 * ee (τ x y + s x y) (↑n - ↑x_1 - 2)
  --> ⊢ (long)
  let Φ (d : ℕ) := d * ee (a x y) d * (G x y - (n - d) * R x y - dP * τ x y) * ee (τ x y + s x y) (n - d - 1)
  have z : Φ (n + 1) - Φ 0 = 0 := by simp [Φ, ee_neg]
  rw [e0, e1, e2, ← sub_eq_zero, ← z, ← sum_range_sub]
  simp only [mul_sum, ← sum_add_distrib, ← sum_sub_distrib]
  refine sum_congr rfl fun d hd => ?_
  --> d : ℕ;  hd : d ∈ range (n + 1)  ⊢ (long)
  have hd := mem_range_succ_iff.1 hd
  --> hd : d ≤ n  ⊢ (long)
  have f (i l : ℕ) := ee_range (τ x y) (s x y) (n - d) i l
  --> f : ∀ (i l : ℕ), ee (τ x y + s x y) (↑(n - d) - ↑i - ↑l) = ∑ d_1 ∈ range (n - d + 1), ee (τ x y) (↑d_1 - ↑i) * ee (s x y) (↑(n - d) - ↑d_1 - ↑l)
  --> ⊢ (long)
  rw [sum_congr rfl (g := fun j : ℕ => ee (a x y) d * (-e * (ee (τ x y) (j - (0:ℕ)) * ee (s x y) ((n - d : ℕ) - j - (0:ℕ))) +
    (δ - d * dP) * τ x y * (ee (τ x y) (j - (1:ℕ)) * ee (s x y) ((n - d : ℕ) - j - (0:ℕ))) +
    (m x y + d * (G x y - (n - d) * R x y)) * (ee (τ x y) (j - (0:ℕ)) * ee (s x y) ((n - d : ℕ) - j - (1:ℕ))) +
    -Bk x y * τ x y / (n - d - 1) * (ee (τ x y) (j - (1:ℕ)) * ee (s x y) ((n - d : ℕ) - j - (1:ℕ))) +
    Cu x y * (ee (τ x y) (j - (0:ℕ)) * ee (s x y) ((n - d : ℕ) - j - (2:ℕ)))))]
  · simp only [← mul_sum, sum_add_distrib, ← f, Φ]
    have e1 := ee_mul (a x y) d (d + 1) rfl
    --> e1 : a x y * ee (a x y) ↑d = ↑(↑d + 1) * ee (a x y) (↑d + 1)  ⊢ (long)
    push_cast [hd, sub_zero] at e1 ⊢
    --> e1 : a x y * ee (a x y) ↑d = (↑d + 1) * ee (a x y) (↑d + 1)  ⊢ (long)
    rw [← e1, show (n : ℤ) - (d + 1) - 1 = n - d - 2 by ring, show (n : ℤ) - d - 1 - 1 = n - d - 2 by ring]
    ring
  · intro j hj
    --> j : ℕ;  hj : j ∈ range (n - d + 1)  ⊢ (long)
    have hj : j ≤ n := by have := mem_range.1 hj; /-> this : j < n - d + 1 -/ omega
    have e1 := ee_mul (τ x y) (j - 1) j (by ring)
    --> e1 : τ x y * ee (τ x y) (↑j - 1) = ↑↑j * ee (τ x y) ↑j  ⊢ (long)
    push_cast [hd, hj, sub_zero] at e1 ⊢
    --> e1 : τ x y * ee (τ x y) (↑j - 1) = ↑j * ee (τ x y) ↑j  ⊢ (long)
    rw [sub_right_comm (n : ℤ) j d]
    linear_combination (ee (a x y) d * (Bk x y / (n - d - 1) * ee (s x y) (n - d - j - 1) - (δ - d * dP) * ee (s x y) (n - d - j))) * e1
end
end BB
end
end

-- Module Clus
def Clus.Facts : Prop :=
  (∀ «c» : ℕ, «c» < (3 : ℕ) → ((0 : ℝ) < (Numerics.«nrm» «c»))) ∧
  (∀ «c» : ℕ, «c» < (3 : ℕ) → (Numerics.psd Numerics.«M» fun «A» «B» : ℕ => ((Nat.cast (if («A» = «B») then (1 : ℕ) else (0 : ℕ)) : ℝ) - (Numerics.«cSS» «c» «A» «B»)))) ∧
  (∀ «c» : ℕ, «c» < (3 : ℕ) → (Numerics.psd (Numerics.«M» + (1 : ℕ)) fun «A» «B» : ℕ => ((Nat.cast (if («A» = «B») then (1 : ℕ) else (0 : ℕ)) : ℝ) - (Numerics.«cKK» «c» «A» «B»)))) ∧
  True
section
noncomputable section
namespace BB
open QM Finset Numerics Real

theorem sy_id {f : ℕ → ℕ → ℝ} (h : ∀ i j, f i j = f j i) : sy f = f := by funext i j; exact (sy_eq (fun _ _ => rfl) h i j).symm
section
variable {X ι : Type} {N : X → X → ℝ}
theorem Dom.bes {L : ι → X → ℝ} {G} (h : Dom N L G) {α : Type} (s : Finset α) (e : α → ι)
    (g : PosKernel fun a b : α → ℝ => ∑ i ∈ s, a i * b i - ∑ i ∈ s, ∑ j ∈ s, a i * G (e i) (e j) * b j) :
    Dom (fun x y => N x y - ∑ i ∈ s, L (e i) x * L (e i) y) (fun a u => L a u - ∑ i ∈ s, G (e i) a * L (e i) u) fun a b => G a b - ∑ i ∈ s, G (e i) a * G (e i) b := by
  refine (PosKernel.bessel h s (fun i => .inr (e i)) g).eq ?_
  --> ⊢ ∀ (x y : X ⊕ ι), dk … … (fun a b => …) x y = dk N L G x y - ∑ i ∈ s, dk N L G x (Sum.inr (e i)) * dk N L G y (Sum.inr (e i))
  rintro (u | a) (v | b) <;> simp only [dk, h.gs (e _), mul_comm]
theorem Dom.eq {L L' : ι → X → ℝ} {G G' N'} (h : Dom N L G) (a : ∀ x y, N x y = N' x y) (b : ∀ i x, L i x = L' i x) (c : ∀ i j, G i j = G' i j) : Dom N' L' G' := by
  rwa [← funext₂ a, ← funext₂ b, ← funext₂ c]
theorem Dom.cp {L : ι → X → ℝ} {G} (h : Dom N L G) {Y κ : Type} (u : Y → X) (f : κ → ι) : Dom (fun x y => N (u x) (u y)) (fun i x => L (f i) (u x)) fun i j => G (f i) (f j) :=
  (PosKernel.cp h (Sum.map u f)).eq (by rintro (_ | _) (_ | _) <;> rfl)
theorem dom_self (h : PosKernel N) (f : ι → X) : Dom N (fun i => N (f i)) fun i j => N (f i) (f j) :=
  (h.cp (Sum.elim id f)).eq (by rintro (_ | _) (_ | _) <;> first | rfl | exact h.symm _ _)
theorem Dom.ap {L : ℕ → X → ℝ} {G} (h : Dom N L G) (n : ℕ) (l : X → ℝ) (c : X → ℕ → ℝ) {γ : ℝ} (hγ : 0 < γ) :
    PosKernel fun x y => N x y / γ + l x * dot n (c x) (L · y) + l y * dot n (c y) (L · x) + γ * (l x * l y * bil n n G (c x) (c y)) := by
  refine (h.app id n id (fun x a => l x * c x a) hγ).eq fun x y => ?_
  --> x y : X
  --> ⊢ … = ((N (id x) (id y) / γ + dot n (fun a => l x * c x a) fun a => L (id a) (id y)) + dot n (fun a => l y * c y a) fun a => L (id a) (id x)) + γ * bil n n (fun a b => G (id a) (id b)) (fun a => l x * c x a) fun a => l y * c y a
  have : l x * l y * bil n n G (c x) (c y) = bil n n G (fun a => l x * c x a) fun a => l y * c y a := by exs; pl1; pl1; /-> x✝² : x✝³ ∈ range n;  x✝ : x✝¹ ∈ range n  ⊢ l x * l y * (c x x✝³ * G x✝³ x✝¹ * c y x✝¹) = l x * c x x✝³ * G x✝³ x✝¹ * (l y * c y x✝¹) -/ ring
  rw [this]; /-> ⊢ (… + γ * bil n n G (fun a => l x * c x a) fun a => l y * c y a) = … -/ simp only [dot, mul_sum, mul_assoc, id]
end
theorem pk_kron {n : ℕ} {K S : ℕ → ℕ → ℝ} (hK : psd n fun i j => (if i = j then 1 else 0) - K i j) (sK : ∀ i j, K i j = K j i)
    (hS : psd n fun i j => (if i = j then 1 else 0) - S i j) (pS : PosKernel S) :
    PosKernel fun a b : ℕ × ℕ → ℝ => ∑ i ∈ range n ×ˢ range n, a i * b i - ∑ i ∈ range n ×ˢ range n, ∑ j ∈ range n ×ˢ range n, a i * (K i.1 j.1 * S i.2 j.2) * b j := by
  have p : PosKernel (bil n n S) := (pS.Lin fun x : ℕ → ℝ => Lin.cb (range n) x id).eq fun x y => by exs; pl1; pl1; simp only [id]; /-> x y : ℕ → ℝ;  x✝² : x✝³ ∈ range n;  x✝ : x✝¹ ∈ range n  ⊢ x x✝³ * S x✝³ x✝¹ * y x✝¹ = x x✝³ * (y x✝¹ * S x✝³ x✝¹) -/ ring
  refine NN.pos (((nn_mat hK p fun (a : ℕ × ℕ → ℝ) i r => a (i, r)).add (pk_sum (range n) fun i _ => (pk_gram hS pS.symm).cp fun (a : ℕ × ℕ → ℝ) r => a (i, r)).nn).eq fun a b => ?_) fun a b => ?_
  --> a b : ℕ × ℕ → ℝ
  --> ⊢ … = (∑ i ∈ range n, ∑ j ∈ range n, ((if i = j then 1 else 0) - K i j) * bil n n S (fun r => a (i, r)) fun r => b (j, r)) + ∑ i ∈ range n, ((dot n (fun r => a (i, r)) fun r => b (i, r)) - bil n n S (fun r => a (i, r)) fun r => b (i, r))
  · have e : ∑ i ∈ range n, ∑ j ∈ range n, K i j * bil n n S (fun r => a (i, r)) (fun r => b (j, r)) =
        ∑ i ∈ range n ×ˢ range n, ∑ j ∈ range n ×ˢ range n, a i * (K i.1 j.1 * S i.2 j.2) * b j := by simp only [sum_product]; exs; pl1; pl2; pl1; pl1; /-> x✝⁶ : x✝⁷ ∈ range n;  x✝⁴ : x✝⁵ ∈ range n;  x✝² : x✝³ ∈ range n;  x✝ : x✝¹ ∈ range n  ⊢ K x✝⁷ x✝³ * (a (x✝⁷, x✝⁵) * S x✝⁵ x✝¹ * b (x✝³, x✝¹)) = a (x✝⁷, x✝⁵) * (K x✝⁷ x✝³ * S x✝⁵ x✝¹) * b (x✝³, x✝¹) -/ ring
    rw [← e]; simp +contextual only [sub_mul, sum_sub_distrib, ite_mul, one_mul, zero_mul, sum_ite_eq, if_true, sum_product, dot]; /-> ⊢ (∑ x ∈ range n, ∑ y ∈ range n, a (x, y) * b (x, y) - ∑ i ∈ range n, ∑ j ∈ range n, K i j * …) = ((∑ x ∈ range n, bil n n S (fun r => a (x, r)) fun r => b (x, r)) - ∑ x ∈ range n, ∑ x_1 ∈ range n, K x x_1 * bil n n S (fun r => a (x, r)) fun r => b (x_1, r)) + (∑ x ∈ range n, ∑ y ∈ range n, a (x, y) * b (x, y) - ∑ x ∈ range n, bil n n S (fun r => a (x, r)) fun r => b (x, r)) -/ ring
  --> a b : ℕ × ℕ → ℝ
  --> ⊢ … = ∑ i ∈ range n ×ˢ range n, b i * a i - ∑ i ∈ range n ×ˢ range n, ∑ j ∈ range n ×ˢ range n, b i * (K i.1 j.1 * S i.2 j.2) * a j
  · congr 1; simp only [mul_comm]; pl2; pl1; rw [sK, pS.symm]; /-> x✝³ : ℕ × ℕ;  x✝² : x✝³ ∈ range n ×ˢ range n;  x✝¹ : ℕ × ℕ;  x✝ : x✝¹ ∈ range n ×ˢ range n  ⊢ a x✝¹ * (K x✝³.1 x✝¹.1 * S x✝³.2 x✝¹.2) * b x✝³ = b x✝³ * (K x✝³.1 x✝¹.1 * S x✝³.2 x✝¹.2) * a x✝¹ -/ ring

def xx (f : ℕ → V) (w : V) (p : ℕ) : ℝ := I (f p * w)
def tau (n : ℕ) (f : ℕ → V) (u v : V) : ℝ := I (u * v) - dot (n + 1) (xx f u) (xx f v)
def qq (n : ℕ) (f : ℕ → V) (w : V) : V := w - xx f w n • f n
structure Fr (n : ℕ) (f : ℕ → V) : Prop where
  one : I (f n * f n) = 1
  orth : ∀ A < n, I (f A * f n) = 0
  gram : psd n fun i j => (if i = j then 1 else 0) - I (f i * f j)
theorem dot_succ (n x y) : dot (n + 1) x y = dot n x y + x n * y n := sum_range_succ ..
section
variable {n : ℕ} {f : ℕ → V} (r : Fr n f)
include r
theorem Fr.xq (w) {A} (h : A ∈ range n) : I (f A * qq n f w) = xx f w A := by
  simp [qq, mul_sub, mul_smul_comm, r.orth A (mem_range.1 h), xx]
theorem Fr.xn (w) : I (f n * qq n f w) = 0 := by simp [qq, mul_sub, mul_smul_comm, r.one, xx]
theorem Fr.sq (g : ℕ → ℝ) (w) : ∑ p ∈ range (n + 1), g p * I (f p * qq n f w) = ∑ p ∈ range n, g p * xx f w p := by
  simp +contextual only [sum_range_succ, r.xn, r.xq, mul_zero, add_zero]
theorem Fr.gram1 : psd (n + 1) fun i j => (if i = j then 1 else 0) - I (f i * f j) := fun x => by
  have a : ∀ i ∈ range n, (if i = n then 1 else 0) - I (f i * f n) = 0 := fun i h => by simp [(mem_range.1 h).ne, r.orth i (mem_range.1 h)]
  have b : ∀ i ∈ range n, (if n = i then 1 else 0) - I (f n * f i) = 0 := fun i h => by simp [(mem_range.1 h).ne', mul_comm (f n), r.orth i (mem_range.1 h)]
  simp +contextual only [sum_range_succ, a, b, if_true, r.one, sub_self, mul_zero, zero_mul, add_zero, sum_const_zero]; exact r.gram x
theorem Fr.Iq (u v) : I (qq n f u * qq n f v) = tau n f u v + dot n (xx f u) (xx f v) := by
  simp only [qq, tau, dot_succ, mul_sub, sub_mul, mul_smul_comm, smul_mul_assoc, map_sub, map_smul, r.one, smul_eq_mul, xx, mul_comm u (f n)]; /-> ⊢ I (u * v) - I (f n * u) * I (f n * v) - (I (f n * v) * I (f n * u) - I (f n * v) * (I (f n * u) * 1)) = I (u * v) - (dot n (xx f u) (xx f v) + I (f n * u) * I (f n * v)) + dot n (xx f u) (xx f v) -/ ring
theorem Fr.pt : PosKernel (tau n f) := by
  refine (((dom_self pk_I f).bes (range n) id (pk_gram r.gram fun _ _ => pk_I.symm _ _)).pk.cp (qq n f)).eq fun u v => ?_
  --> u v : V
  --> ⊢ tau n f u v = I (qq n f u * qq n f v) - ∑ i ∈ range n, I (f (id i) * qq n f u) * I (f (id i) * qq n f v)
  simp +contextual only [id, r.xq, r.Iq, dot]; /-> ⊢ tau n f u v = tau n f u v + ∑ i ∈ range n, xx f u i * xx f v i - ∑ i ∈ range n, xx f u i * xx f v i -/ ring
end
theorem hv_gen {X : Type} {n : ℕ} {v Q τ : X → X → ℝ} {F L T : ℕ → X → ℝ} {G R P H : ℕ → ℕ → ℝ} {W : ℕ → ℕ → ℕ → ℝ} (x : X → ℕ → ℝ) (d1 : Dom v F G) (d2 : Dom τ T P) (d3 : Dom Q L R)
    (e : ∀ A w, F A w = L A w + bil n n (W A) (x w) (x w) + x w n * (2 * T A w + mv (n + 1) H (x w) A)) (l : ℝ) {d γ : ℝ} (hd : 0 < d) (hγ : 0 < γ) :
    NN fun u w => v u w - 2 * l * x u n * cub n (n + 1) W (x u) (x w) + Q u w / γ + x u n * x w n * (d * τ u w - 2 * l * bil (n + 1) (n + 1) H (x u) (x w) +
      l ^ 2 * (bil (n + 1) (n + 1) G (x u) (x w) + 4 / d * bil (n + 1) (n + 1) P (x u) (x w) + γ * bil (n + 1) (n + 1) R (x u) (x w))) := by
  have E : ∀ y w, dot (n + 1) y (F · w) = dot (n + 1) y (L · w) + cub n (n + 1) W y (x w) + x w n * (2 * dot (n + 1) y (T · w) + bil (n + 1) (n + 1) H y (x w)) := fun y w => by
    --> y : ℕ → ℝ;  w : X
    --> ⊢ (dot (n + 1) y fun x => F x w) = (dot (n + 1) y fun x => L x w) + cub n (n + 1) W y (x w) + x w n * ((2 * dot (n + 1) y fun x => T x w) + bil (n + 1) (n + 1) H y (x w))
    rw [bil_eq_mv]; simp only [dot, cub, e, mul_sum, ← sum_add_distrib]; pl1; /-> x✝ : x✝¹ ∈ range (n + 1)  ⊢ y x✝¹ * (L x✝¹ w + bil n n (W x✝¹) (x w) (x w) + x w n * (2 * T x✝¹ w + mv (n + 1) H (x w) x✝¹)) = y x✝¹ * L x✝¹ w + y x✝¹ * bil n n (W x✝¹) (x w) (x w) + x w n * (2 * (y x✝¹ * T x✝¹ w) + y x✝¹ * mv (n + 1) H (x w) x✝¹) -/ ring
  refine (((d1.ap (n + 1) (fun u => -l * x u n) x one_pos).add ((posKernel_rank_one (x · n)).mul (d2.ap (n + 1) (fun _ => 2 * l) x (inv_pos.2 hd)))).add
    (d3.ap (n + 1) (fun u => l * x u n) x hγ)).nn.of (fun u w => -l * x u n * (cub n (n + 1) W (x u) (x w) + x w n * bil (n + 1) (n + 1) H (x u) (x w))) fun u w => ?_
  --> u w : X  ⊢ (long)
  simp only [E, div_inv_eq_mul]; ring

def ce (c i : ℕ) : GP := GG (ci c i)
def cV (c : ℕ) (a : ℕ → ℝ) : V := cb Numerics.ne a fun i => EV (ce c i)
def cf (c A : ℕ) : V := cV c (fc c A)
theorem I_cV (c a b) : I (cV c a * cV c b) = ∑ i ∈ range Numerics.ne, a i * ∑ j ∈ range Numerics.ne, b j * cS c i j := by
  unfold cV; rw [I_cbl]; simp only [I_cbr, EV_mul, I_EV]; /-> ⊢ ∑ x ∈ range ne, a x * ∑ x_1 ∈ range ne, b x_1 * OV (ce c x + ce c x_1).p = … -/ rfl
theorem cf_M (c) : cf c M = cV c (pc c) := by unfold cf; congr; funext i; /-> i : ℕ  ⊢ fc c M i = pc c i -/ simp [fc]
theorem cf_M' (c) : cf c M = cb nph (pc c) fun i => EV (ce c i) := by
  rw [cf_M, cV, cb, Numerics.ne, sum_range_add, cb, add_eq_left]; /-> ⊢ ∑ x ∈ range (dn 5), pc c (nph + x) • EV (ce c (nph + x)) = 0 -/ exact sum_eq_zero fun i _ => by simp [pc, pz]
def Gam (c t b : ℕ) : TG := ⟨GG (tl c t b), GG (tl c t (1 - b)), tx c t, add_nonneg (le_max_right ..) (ps_pos _).le⟩
def FF (c A : ℕ) (u v : V) : ℝ := ∑ t ∈ range nh, gc c A t * ∑ b ∈ range 2, tw c t * (Gam c t b).B u v
def vS (u v : V) : ℝ := ∑ t ∈ range nv, vc t * J (va t) (u * v) (u * v)
def hT (c t : ℕ) : V := cb 2 (fun _ => tw c t) fun b => cb nph (pc c) fun i => EV (TG.cv ⟨(Gam c t b).g + ce c i, (Gam c t b).h, tx c t, (Gam c t b).nn⟩)
def hh (c A : ℕ) : V := cb nh (gc c A) (hT c)
def TG.L (Γ : TG) (u : V) : V →ₗ[ℝ] ℝ := (JL Γ.nn (EV Γ.g * u)).comp (LinearMap.mulLeft ℝ (EV Γ.h))
theorem FF_symm (c A u v) : FF c A u v = FF c A v u := by
  unfold FF; pl1; simp only [sum_range_succ, sum_range_zero, TG.B, Gam, J_symm _ (_ * u) (_ * v)]; /-> x✝ : x✝¹ ∈ range nh  ⊢ gc c A x✝¹ * (0 + tw c x✝¹ * J (tx c x✝¹) (EV (GG (tl c x✝¹ (1 - 0))) * v) (EV (GG (tl c x✝¹ 0)) * u) + tw c x✝¹ * J (tx c x✝¹) (EV (GG (tl c x✝¹ (1 - 1))) * v) (EV (GG (tl c x✝¹ 1)) * u)) = gc c A x✝¹ * (0 + tw c x✝¹ * J (tx c x✝¹) (EV (GG (tl c x✝¹ 0)) * v) (EV (GG (tl c x✝¹ (1 - 0))) * u) + tw c x✝¹ * J (tx c x✝¹) (EV (GG (tl c x✝¹ 1)) * v) (EV (GG (tl c x✝¹ (1 - 1))) * u)) -/ ring
theorem FF_lin (c A) (u v w : V) (r : ℝ) : FF c A u (v - r • w) = FF c A u v - r * FF c A u w := by
  have : ∀ Γ : TG, Γ.B u (v - r • w) = Γ.B u v - r * Γ.B u w := fun Γ => ((Γ.L u).map_sub ..).trans (by rw [map_smul]; /-> Γ : TG  ⊢ (Γ.L u) v - r • (Γ.L u) w = Γ.B u v - r * Γ.B u w -/ rfl)
  simp only [FF, this, mul_sum, ← sum_sub_distrib]; pl1; pl1; /-> x✝² : x✝³ ∈ range nh;  x✝ : x✝¹ ∈ range 2  ⊢ gc c A x✝³ * (tw c x✝³ * ((Gam c x✝³ x✝¹).B u v - r * (Gam c x✝³ x✝¹).B u w)) = gc c A x✝³ * (tw c x✝³ * (Gam c x✝³ x✝¹).B u v) - r * (gc c A x✝³ * (tw c x✝³ * (Gam c x✝³ x✝¹).B u w)) -/ ring
theorem FF_phi (c A u) : FF c A (cf c M) u = I (hh c A * u) := by
  simp only [FF, hh, hT, I_cbl, cf_M']; pl1; congr 1; refine sum_congr rfl fun b _ => ?_; congr 1
  --> x✝¹ : x✝² ∈ range nh;  b : ℕ;  x✝ : b ∈ range 2
  --> ⊢ (Gam c x✝² b).B (cb nph (pc c) fun i => EV (ce c i)) u = ∑ i ∈ range nph, pc c i * I (EV { g := (Gam c x✝² b).g + ce c i, h := (Gam c x✝² b).h, c := tx c x✝², nn := ⋯ }.cv * u)
  generalize e : Gam c _ b = Γ
  --> Γ : TG;  e : Gam c x✝² b = Γ
  --> ⊢ Γ.B … u = ∑ i ∈ range nph, pc c i * I (EV { g := Γ.g + ce c i, h := Γ.h, c := tx c x✝², nn := ⋯ }.cv * u)
  refine (J_symm ..).trans ((map_cb (TG.L ⟨Γ.h, Γ.g, Γ.c, Γ.nn⟩ u) ..).trans ?_)
  --> ⊢ ∑ i ∈ range nph, pc c i * ({ g := Γ.h, h := Γ.g, c := Γ.c, nn := ⋯ }.L u) (EV (ce c i)) = …
  subst e; pl1; congr 1; /-> x✝³ : x✝⁴ ∈ range nh;  x✝ : x✝¹ ∈ range nph  ⊢ ({ g := (Gam c x✝⁴ b).h, h := (Gam c x✝⁴ b).g, c := (Gam c x✝⁴ b).c, nn := ⋯ }.L u) (EV (ce c x✝¹)) = I (EV { g := (Gam c x✝⁴ b).g + ce c x✝¹, h := (Gam c x✝⁴ b).h, c := tx c x✝⁴, nn := ⋯ }.cv * u) -/ exact (J_symm ..).trans (TG.B_EV (Gam c _ b) _ u)
theorem dom_v (c) : Dom vS (fun A u => FF c A u u) (cG c) := by
  have d : ∀ k, Dom (fun u v => J (va k) (u * v) (u * v)) (fun (p : ℕ × ℕ) u => J (tc c p.1 + va k) (EV (Gam c p.1 p.2).g * u) (EV (Gam c p.1 p.2).h * u))
      fun p q => OV (TG.cv ⟨(Gam c p.1 p.2).g + (Gam c q.1 q.2).g, (Gam c p.1 p.2).h + (Gam c q.1 q.2).h, tc c p.1 + tc c q.1 + va k,
        add_nonneg (add_nonneg (le_max_right ..) (le_max_right ..)) (ps_pos _).le⟩).p := fun k => by
    --> k : ℕ
    --> ⊢ Dom (fun u v => J (va k) (u * v) (u * v)) (fun p u => J (tc c p.1 + va k) (EV (Gam c p.1 p.2).g * u) (EV (Gam c p.1 p.2).h * u)) fun p q => OV { g := (Gam c p.1 p.2).g + (Gam c q.1 q.2).g, h := (Gam c p.1 p.2).h + (Gam c q.1 q.2).h, c := tc c p.1 + tc c q.1 + va k, nn := ⋯ }.cv.p
    refine (pk_J (v := va k) (ps_pos _).le (Sum.elim id fun p : ℕ × ℕ => EV (Gam c p.1 p.2).g) (Sum.elim id fun p => EV (Gam c p.1 p.2).h) (Sum.elim (fun _ => 0) (tc c ·.1))
      (by rintro (_ | _); exacts [le_rfl, le_max_right ..])).eq ?_
    --> ⊢ ∀ (x y : V ⊕ ℕ × ℕ), dk … … (fun p q => …) x y = J (Sum.elim (fun x => 0) (fun x => tc c x.1) x + Sum.elim (fun x => 0) (fun x => tc c x.1) y + va k) (Sum.elim id (fun p => EV (Gam c p.1 p.2).g) x * Sum.elim id (fun p => EV (Gam c p.1 p.2).g) y) (Sum.elim id (fun p => EV (Gam c p.1 p.2).h) x * Sum.elim id (fun p => EV (Gam c p.1 p.2).h) y)
    rintro (u | p) (v | q) <;> simp only [dk, Sum.elim_inl, Sum.elim_inr, id, zero_add, add_zero, ← TG.J1, EV_mul]
    --> u : V;  q : ℕ × ℕ
    --> ⊢ J (tc c q.1 + va k) (EV (Gam c q.1 q.2).g * u) (EV (Gam c q.1 q.2).h * u) = J (tc c q.1 + va k) (u * EV (Gam c q.1 q.2).g) (u * EV (Gam c q.1 q.2).h)
    simp only [mul_comm]
  --> d : ∀ (k : ℕ), Dom (fun u v => J (va k) (u * v) (u * v)) (fun p u => J (tc c p.1 + va k) (EV (Gam c p.1 p.2).g * u) (EV (Gam c p.1 p.2).h * u)) fun p q => OV { g := (Gam c p.1 p.2).g + (Gam c q.1 q.2).g, h := (Gam c p.1 p.2).h + (Gam c q.1 q.2).h, c := tc c p.1 + tc c q.1 + va k, nn := ⋯ }.cv.p
  have h := (Dom.sumi d nv vc (fun _ => (ps_pos _).le) (iv c ·.1) fun _ => Nat.lt_succ_of_le (min_le_right ..)).lin (Λ := fun t L => ∑ b ∈ range 2, L (t, b)) fun _ => .sum fun _ => .ev _
  have e : cG0 c = cG0_f c := sy_id h.gs
  exact (h.lin fun A => .cb (range nh) (gc c A) id).eq (fun _ _ => rfl) (fun _ _ => rfl) fun A B => by simp only [cG, cG1, e]; /-> A B : ℕ  ⊢ (∑ x ∈ range nh, gc c A x * ∑ x_1 ∈ range nh, gc c B x_1 * ∑ x_2 ∈ range 2, ∑ x_3 ∈ range 2, if iv c (id x) = iv c (id x_1) then vc (iv c (id x)) * OV { g := (Gam c (id x) x_2).g + (Gam c (id x_1) x_3).g, h := (Gam c (id x) x_2).h + (Gam c (id x_1) x_3).h, c := tc c (id x) + tc c (id x_1) + va (iv c (id x)), nn := ⋯ }.cv.p else 0) = ∑ x ∈ range nh, gc c A x * ∑ x_1 ∈ range nh, gc c B x_1 * cG0_f c x x_1 -/ rfl
theorem xx_hh (c A) : xx (cf c) (hh c A) = hf c A := by
  funext p; rw [xx, cf, cV, I_cbl]; simp only [hh, hT, I_cbr, EV_mul, I_EV]; /-> p : ℕ  ⊢ ∑ x ∈ range ne, fc c p x * ∑ x_1 ∈ range nh, gc c A x_1 * ∑ x_2 ∈ range 2, tw c x_1 * ∑ x_3 ∈ range nph, pc c x_3 * OV (ce c x + { g := (Gam c x_1 x_2).g + ce c x_3, h := (Gam c x_1 x_2).h, c := tx c x_1, nn := ⋯ }.cv).p = hf c A p -/ rfl
theorem tau_hh (c A B) : tau M (cf c) (hh c A) (hh c B) = cRP c A B := by
  have e := sy_eq (f := cH0_f c) (g := fun t u => I (hT c t * hT c u)) (fun t u => by
    --> t u : ℕ  ⊢ I (hT c t * hT c u) = cH0_f c t u
    rw [hT]; simp only [I_cbl]; simp only [hT, I_cbr, EV_mul, I_EV]; rfl) fun _ _ => pk_I.symm _ _
  --> e : ∀ (i j : ℕ), I (hT c i * hT c j) = sy (cH0_f c) i j
  rw [tau, xx_hh, xx_hh, hh, I_cbl]; simp only [hh, I_cbr, e]; /-> ⊢ ∑ x ∈ range nh, gc c A x * ∑ x_1 ∈ range nh, gc c B x_1 * sy (cH0_f c) x x_1 - dot (M + 1) (hf c A) (hf c B) = cRP c A B -/ rfl
def ZZ (c : ℕ) (u v : V) : ℝ := th c * AL (kp c) (qq M (cf c) u) (qq M (cf c) v) - bil M M (cB c) (xx (cf c) u) (xx (cf c) v)
theorem bil_gram (n m : ℕ) (D : ℕ → ℕ → ℝ) (x y) : bil n n (fun p q => ∑ i ∈ range m, D i p * D i q) x y = dot m (mv n D x) (mv n D y) := by
  rw [bil_sum]; pl1; rw [bil_outer]; /-> x✝ : x✝¹ ∈ range m  ⊢ dot n x (D x✝¹) * dot n y (D x✝¹) = mv n D x x✝¹ * mv n D y x✝¹ -/ simp only [dot, mv, mul_comm]
theorem cB_eq (c x y) : bil M M (cB c) x y = th c * dot (M + 1) (mv M (cD c) x) (mv M (cD c) y) := by rw [← bil_gram, ← bil_smul]; /-> ⊢ bil M M (cB c) x y = bil M M (fun i j => th c * ∑ i_1 ∈ range (M + 1), cD c i_1 i * cD c i_1 j) x y -/ rfl
section
variable (K : KLem.Facts) (F : Clus.Facts) {c : ℕ} (hc : c < 3)
include F hc
theorem cfr : Fr M (cf c) := by
  have p := F.1 c hc
  --> p : 0 < nrm c
  have e : cV c (pc c) = (√(nrm c))⁻¹ • cV c (pz c) := by simp only [cV, cb, pc, smul_sum, smul_smul, div_eq_inv_mul]
  have o : I (cV c (pc c) * cV c (pc c)) = 1 := by
    rw [e, smul_mul_smul_comm, map_smul, ← mul_inv, mul_self_sqrt p.le, I_cV]; /-> ⊢ (nrm c)⁻¹ • ∑ i ∈ range ne, pz c i * ∑ j ∈ range ne, pz c j * cS c i j = 1 -/ exact inv_mul_cancel₀ p.ne'
  refine ⟨by rwa [cf_M], fun A h => ?_, by simpa [cf, I_cV, cSS, cS1] using F.2.1 c hc⟩
  --> A : ℕ;  h : A < M  ⊢ I (cf c A * cf c M) = 0
  have : cf c A = cV c (fd c A) - prj c A • cV c (pc c) := by simp only [cf, cV, cb, fc, if_neg h.ne, sub_smul, sum_sub_distrib, smul_sum, smul_smul]
  rw [this, cf_M, sub_mul, smul_mul_assoc, map_sub, map_smul, o, I_cV, smul_eq_mul, mul_one]; /-> ⊢ ∑ i ∈ range ne, fd c A i * ∑ j ∈ range ne, pc c j * cS c i j - prj c A = 0 -/ exact sub_self _
theorem gi_q (i u) : ∑ a ∈ range Numerics.ne, gi c i a * I (EV (ce c a) * qq M (cf c) u) = mv M (cD c) (xx (cf c) u) i := by
  simp only [gi, sum_mul]; rw [sum_comm, mv, ← (cfr F hc).sq]; refine sum_congr rfl fun p h => ?_
  --> p : ℕ;  h : p ∈ range (M + 1)
  --> ⊢ ∑ x ∈ range ne, cD c i p * fc c p x * I (EV (ce c x) * qq M (cf c) u) = cD c i p * I (cf c p * qq M (cf c) u)
  conv_rhs => rw [cf, cV, I_cbl, mul_sum]
  --> ⊢ … = ∑ i_1 ∈ range ne, cD c i p * (fc c p i_1 * I (EV (ce c i_1) * qq M (cf c) u))
  simp only [mul_assoc]
theorem psdK : psd (M + 1) fun i j => (if i = j then 1 else 0) - cKK c i j := by simpa using F.2.2.1 c hc
include K
theorem pk_Z : PosKernel (ZZ c) := by
  have d := (domK K (show c < 5 by omega)).lin fun i => .cb (range Numerics.ne) (gi c i) (ce c)
  --> d : Dom (fun u v => ((AL (kp c)) u) v) (fun k u => ∑ a ∈ range ne, gi c k a * (fun x => I (EV x * u)) (ce c a)) fun a b => ∑ a_1 ∈ range ne, gi c a a_1 * (fun i => ∑ a ∈ range ne, gi c b a * HK c i (ce c a)) (ce c a_1)
  refine (((d.bes (range (M + 1)) id (pk_gram (psdK F hc) d.gs)).pk.cp (qq M (cf c))).sm (th c) (ps_pos _).le).eq fun u v => ?_
  --> u v : V
  --> ⊢ ZZ c u v = th c * (((AL (kp c)) (qq M (cf c) u)) (qq M (cf c) v) - ∑ i ∈ range (M + 1), (∑ a ∈ range ne, gi c (id i) a * (fun x => I (EV x * qq M (cf c) u)) (ce c a)) * ∑ a ∈ range ne, gi c (id i) a * (fun x => I (EV x * qq M (cf c) v)) (ce c a))
  simp only [id, gi_q F hc, ZZ, cB_eq, dot, mul_sub]
theorem dom_Q : Dom (fun u v => (ZZ c u v * (dot M (xx (cf c) u) (xx (cf c) v) + tau M (cf c) u v) + bil M M (cB c) (xx (cf c) u) (xx (cf c) v) * tau M (cf c) u v) / th c)
    (fun A u => FF c A (qq M (cf c) u) (qq M (cf c) u) - bil M M (Fv c A) (xx (cf c) u) (xx (cf c) u)) (cR c) := by
  have r := cfr F hc
  --> r : Fr M (cf c)
  have h5 : c < 5 := by omega
  have d1 := (dom2 K h5).lin (Λ := Sum.elim (fun t L => ∑ b ∈ range 2, tw c t * L (Gam c t b)) fun (p : ℕ × ℕ) L => L (TP (ce c p.1) (ce c p.2)))
    (by rintro (_ | _); /-> ⊢ Lin (Sum.elim (fun t L => ∑ b ∈ range 2, tw c t * L (Gam c t b)) (fun p L => L (TP (ce c p.1) (ce c p.2))) (Sum.inl val✝)) -/ exacts [.cb .., .ev _])
  --> d1 : Dom (fun u v => ((AL (kp c)) u) v * I (u * v)) (fun k u => Sum.elim (fun t L => ∑ b ∈ range 2, tw c t * L (Gam c t b)) (fun p L => L (TP (ce c p.1) (ce c p.2))) k fun x => x.B u u) fun a b => Sum.elim (fun t L => ∑ b ∈ range 2, tw c t * L (Gam c t b)) (fun p L => L (TP (ce c p.1) (ce c p.2))) a fun i => Sum.elim (fun t L => ∑ b ∈ range 2, tw c t * L (Gam c t b)) (fun p L => L (TP (ce c p.1) (ce c p.2))) b (TK c i)
  have e : cT0 c = cT0_f c := sy_id fun t u => d1.gs (.inl t) (.inl u)
  have d2 := d1.lin (Λ := Sum.elim (fun A L => ∑ t ∈ range nh, gc c A t * L (.inl t)) fun (p : ℕ × ℕ) L => ∑ a ∈ range Numerics.ne, gi c p.1 a * ∑ b ∈ range Numerics.ne, fc c p.2 b * L (.inr (a, b)))
    (by rintro (_ | _); /-> ⊢ Lin (Sum.elim (fun A L => ∑ t ∈ range nh, gc c A t * L (Sum.inl t)) (fun p L => ∑ a ∈ range ne, gi c p.1 a * ∑ b ∈ range ne, fc c p.2 b * L (Sum.inr (a, b))) (Sum.inl val✝)) -/ exacts [.cb .., .sum fun _ => .mul (.cb ..)])
  have sp : ∀ (a b x y : ℕ → ℝ), ∑ i ∈ range Numerics.ne, a i * ∑ j ∈ range Numerics.ne, b j * (x i * y j) = (∑ i ∈ range Numerics.ne, a i * x i) * ∑ j ∈ range Numerics.ne, b j * y j :=
    fun a b x y => by rw [sum_mul]; exs; pl1; pl1; /-> a b x y : ℕ → ℝ;  x✝² : x✝³ ∈ range ne;  x✝ : x✝¹ ∈ range ne  ⊢ a x✝³ * (b x✝¹ * (x x✝³ * y x✝¹)) = a x✝³ * x x✝³ * (b x✝¹ * y x✝¹) -/ ring
  have fq : ∀ p u, ∑ j ∈ range Numerics.ne, fc c p j * I (EV (ce c j) * u) = I (cf c p * u) := fun p u => (I_cbl ..).symm
  have g := pk_kron (psdK F hc) ((domK K h5).lin fun i => .cb (range Numerics.ne) (gi c i) (ce c)).gs r.gram1 (pk_I.cp (cf c))
  --> g : PosKernel fun a b => ∑ i ∈ range (M + 1) ×ˢ range (M + 1), a i * b i - ∑ i ∈ range (M + 1) ×ˢ range (M + 1), ∑ j ∈ range (M + 1) ×ˢ range (M + 1), a i * (cKK c i.1 j.1 * I (cf c i.2 * cf c j.2)) * b j
  refine ((d2.bes (range (M + 1) ×ˢ range (M + 1)) .inr (g.eq fun a b => ?_)).cp (qq M (cf c)) .inl).eq (fun u v => ?_) (fun A u => ?_) fun A B => ?_
  --> a b : ℕ × ℕ → ℝ  ⊢ (long)
  · simp only [Sum.elim_inr, TP_K, sp, cf, I_cV, EV_mul, I_EV]; rfl
  --> u v : V  ⊢ (long)
  · simp +contextual only [Sum.elim_inr, TP_B, sp, gi_q F hc, sum_product, fq, r.Iq]
    --> ⊢ ((AL (kp c)) (qq M (cf c) u)) (qq M (cf c) v) * (tau M (cf c) u v + dot M (xx (cf c) u) (xx (cf c) v)) - ∑ x ∈ range (M + 1), ∑ x_1 ∈ range (M + 1), mv M (cD c) (xx (cf c) u) x * I (cf c x_1 * qq M (cf c) u) * (mv M (cD c) (xx (cf c) v) x * I (cf c x_1 * qq M (cf c) v)) = …
    have : ∀ n (a b d e : ℕ → ℝ), ∑ i ∈ range n, ∑ j ∈ range n, a i * b j * (d i * e j) = dot n a d * dot n b e := fun n a b d e => by
      --> n : ℕ;  a b d e : ℕ → ℝ
      --> ⊢ ∑ i ∈ range n, ∑ j ∈ range n, a i * b j * (d i * e j) = dot n a d * dot n b e
      rw [dot, dot, sum_mul_sum]; pl1; pl1; /-> x✝² : x✝³ ∈ range n;  x✝ : x✝¹ ∈ range n  ⊢ a x✝³ * b x✝¹ * (d x✝³ * e x✝¹) = a x✝³ * d x✝³ * (b x✝¹ * e x✝¹) -/ ring
    have t : dot (M + 1) (fun j => I (cf c j * qq M (cf c) u)) (fun j => I (cf c j * qq M (cf c) v)) = dot M (xx (cf c) u) (xx (cf c) v) := by
      simp +contextual only [dot, sum_range_succ, r.xn, r.xq, mul_zero, add_zero]
    simp only [this, t, ZZ, cB_eq]
    --> ⊢ … - dot (M + 1) (mv M (cD c) (xx (cf c) u)) (mv M (cD c) (xx (cf c) v)) * dot M (xx (cf c) u) (xx (cf c) v) = ((th c * ((AL (kp c)) (qq M (cf c) u)) (qq M (cf c) v) - th c * dot (M + 1) (mv M (cD c) (xx (cf c) u)) (mv M (cD c) (xx (cf c) v))) * … + th c * dot (M + 1) (mv M (cD c) (xx (cf c) u)) (mv M (cD c) (xx (cf c) v)) * tau M (cf c) u v) / th c
    have : th c ≠ 0 := (ps_pos _).ne'
    field_simp; /-> ⊢ … - dot M (xx (cf c) u) (xx (cf c) v) * … = (… - …) * … + tau M (cf c) u v * … -/ ring
  --> A : ℕ;  u : V  ⊢ (long)
  · refine congrArg₂ _ rfl ?_
    simp +contextual only [Sum.elim_inr, TP_B, sp, gi_q F hc, sum_product, fq]
    change ∑ i ∈ range (M + 1), ∑ p ∈ range (M + 1), cX3 c A i p * _ = _
    --> ⊢ ∑ i ∈ range (M + 1), ∑ p ∈ range (M + 1), cX3 c A i p * (mv M (cD c) (xx (cf c) u) i * I (cf c p * qq M (cf c) u)) = …
    simp only [← mul_assoc (cX3 ..), r.sq]
    --> ⊢ ∑ x ∈ range (M + 1), ∑ p ∈ range M, cX3 c A x p * mv M (cD c) (xx (cf c) u) x * xx (cf c) u p = …
    simp only [bil, Fv]; exs; pl3; pl2; pl1; /-> x✝⁴ : x✝⁵ ∈ range M;  x✝² : x✝³ ∈ range M;  x✝ : x✝¹ ∈ range (M + 1)  ⊢ cX3 c A x✝¹ x✝³ * (cD c x✝¹ x✝⁵ * xx (cf c) u x✝⁵) * xx (cf c) u x✝³ = xx (cf c) u x✝⁵ * (cD c x✝¹ x✝⁵ * cX3 c A x✝¹ x✝³) * xx (cf c) u x✝³ -/ ring
  --> A B : ℕ  ⊢ (long)
  · simp only [cR, cT1, e, sum_product]; rfl
omit K in
theorem FF_dec (A w) : FF c A w w = FF c A (qq M (cf c) w) (qq M (cf c) w) + xx (cf c) w M * (2 * tau M (cf c) (hh c A) w + mv (M + 1) (cH c) (xx (cf c) w) A) := by
  have e : mv (M + 1) (cH c) (xx (cf c) w) A = 2 * dot M (hf c A) (xx (cf c) w) + hf c A M * xx (cf c) w M := by
    rw [mv, sum_range_succ, dot, mul_sum, cH, if_neg (lt_irrefl _)]; congr 1
    --> ⊢ ∑ x ∈ range M, cH c A x * xx (cf c) w x = ∑ i ∈ range M, 2 * (hf c A i * xx (cf c) w i)
    exact sum_congr rfl fun p h => by rw [cH, if_pos (mem_range.1 h), mul_assoc]
  have p : I (hh c A * cf c M) = hf c A M := by rw [← xx_hh, mul_comm]; /-> ⊢ I (cf c M * hh c A) = xx (cf c) (hh c A) M -/ rfl
  rw [qq, FF_lin, FF_symm c A (_ - _), FF_symm c A (_ - _), FF_lin, FF_lin, FF_symm c A w (cf c M), FF_phi, FF_phi, p, e, tau, xx_hh, dot_succ]; /-> ⊢ FF c A w w = FF c A w w - xx (cf c) w M * I (hh c A * w) - xx (cf c) w M * (I (hh c A * w) - xx (cf c) w M * hf c A M) + xx (cf c) w M * (2 * (I (hh c A * w) - (dot M (hf c A) (xx (cf c) w) + hf c A M * xx (cf c) w M)) + (2 * dot M (hf c A) (xx (cf c) w) + hf c A M * xx (cf c) w M)) -/ ring
end
end BB
end
end

-- Module Chain
def Chain.Facts : Prop :=
  (∀ «k» : ℕ, «k» < (20 : ℕ) → (∀ «j» : ℕ, «j» < ((20 : ℕ) - «k») → (∀ «c» : ℕ, «c» < (3 : ℕ) → (((Numerics.«hd» (Numerics.«hm» «c» «k» «j») (0 : ℕ)) = «c») ∧ (((Numerics.«hd» (Numerics.«hm» «c» «k» «j») (1 : ℕ)) = «k») ∧ ((Numerics.«hd» (Numerics.«hm» «c» «k» «j») (2 : … (the rest restates the numerics in Lean)
section
noncomputable section
namespace BB
open QM Finset Numerics Real

theorem bil_cutr (n m : ℕ) (A : ℕ → ℕ → ℝ) (x y) : bil n (m + 1) (fun i j => if j < m then A i j else 0) x y = bil n m A x y := by
  unfold bil; pl1; rw [sum_range_succ]; simp only [lt_irrefl, if_false, mul_zero, zero_mul, add_zero]
  --> x✝ : x✝¹ ∈ range n
  --> ⊢ ∑ x_1 ∈ range m, (x x✝¹ * if x_1 < m then A x✝¹ x_1 else 0) * y x_1 = ∑ j ∈ range m, x x✝¹ * A x✝¹ j * y j
  exact sum_congr rfl fun j h => by rw [if_pos (mem_range.1 h)]
theorem bil_cutl (n m : ℕ) (A : ℕ → ℕ → ℝ) (x y) : bil (n + 1) m (fun i j => if i < n then A i j else 0) x y = bil n m A x y := by
  rw [← bil_tr, bil_cutr, bil_tr]
theorem hw_bil (h) (Y : ℕ → ℕ → ℝ) (y) : bil M M (fun p q => (Y p q + Y q p) * hw h p q) y y = bil M M Y y y := by
  simp only [add_mul, bil_add]; rw [bil_tr fun q p => Y q p * hw h p q, ← bil_add]
  --> ⊢ bil M M (fun i j => Y i j * hw h i j + Y i j * hw h j i) y y = bil M M Y y y
  refine bil_congr fun p _ q _ => ?_
  --> p : ℕ;  x✝¹ : p < M;  q : ℕ;  x✝ : q < M  ⊢ Y p q * hw h p q + Y p q * hw h q p = Y p q
  have := ps_pos (hwd h p); have := ps_pos (hwd h q); unfold hw; field_simp; /-> this✝ : 0 < ps (hwd h p);  this : 0 < ps (hwd h q)  ⊢ Y p q * (ps (hwd h p) * (ps (hwd h q) + ps (hwd h p)) + ps (hwd h q) * (ps (hwd h p) + ps (hwd h q))) = Y p q * (ps (hwd h p) + ps (hwd h q)) * (ps (hwd h q) + ps (hwd h p)) -/ ring
theorem cT_eq (h) {d} (l : d < 19) : cT h d = stT M (hB h d) (cF h d) := by interval_cases d <;> rfl
theorem hB_symm (h d p q) : hB h d p q = hB h d q p := by simp only [hB, max_comm, min_comm]
theorem cQ_eq (h) {d} (l : d < 19) : cQ h d = stQ M (hB h d) (cF h d) := by
  rw [← sy_id (f := stQ M (hB h d) (cF h d)) fun _ _ => by apply stQ_symm; exact hB_symm h d]; /-> ⊢ cQ h d = sy (stQ M (hB h d) (cF h d)) -/ interval_cases d <;> rfl
theorem cF_eq (h) {d} (l : d < 18) (A) : cF h (d + 1) A = (fun Y : ℕ → ℕ → ℝ => fun p q => (Y p q + Y q p) * hw h p q)
    fun p q => if A = M then cY_0 h A p q else cY_0 h A p q - (d + 1 : ℕ) * stX M (hB h d) (cF h d) A p q := by interval_cases d <;> rfl
theorem cub_cF (h) {d} (l : d < 19) (x y) : cub M (M + 1) (cF h d) x y = cub M (M + 1) (cY_0 h) x y - d * cub M M (stX M (hB h (d - 1)) (cF h (d - 1))) x y := by
  rcases d with _ | d
  --> l : 0 < 19
  --> ⊢ cub M (M + 1) (cF h 0) x y = cub M (M + 1) (cY_0 h) x y - ↑0 * cub M M (stX M (hB h (0 - 1)) (cF h (0 - 1))) x y
  · rw [Nat.cast_zero, zero_mul, sub_zero]; unfold cub; pl1; congr 1; /-> x✝ : x✝¹ ∈ range (M + 1)  ⊢ bil M M (cF h 0 x✝¹) y y = bil M M (cY_0 h x✝¹) y y -/ exact hw_bil h (cY_0 h _) y
  --> l : d + 1 < 19
  --> ⊢ cub M (M + 1) (cF h (d + 1)) x y = cub M (M + 1) (cY_0 h) x y - ↑(d + 1) * cub M M (stX M (hB h (d + 1 - 1)) (cF h (d + 1 - 1))) x y
  simp only [cub, cF_eq h (show d < 18 by omega), hw_bil h (fun p q => ite ..), sum_range_succ, if_true, Nat.add_sub_cancel]
  --> ⊢ ∑ x_1 ∈ range M, x x_1 * bil M M (fun p q => if x_1 = M then cY_0 h x_1 p q else cY_0 h x_1 p q - ↑(d + 1) * stX M (hB h d) (cF h d) x_1 p q) y y + x M * bil M M (fun p q => cY_0 h M p q) y y = ∑ A ∈ range M, x A * bil M M (cY_0 h A) y y + x M * bil M M (cY_0 h M) y y - ↑(d + 1) * ∑ x_1 ∈ range M, x x_1 * bil M M (stX M (hB h d) (cF h d) x_1) y y
  rw [add_sub_right_comm, mul_sum, ← sum_sub_distrib]; congr 1
  --> ⊢ … = ∑ x_1 ∈ range M, (x x_1 * bil M M (cY_0 h x_1) y y - ↑(d + 1) * (x x_1 * …))
  · refine sum_congr rfl fun A a => ?_
    --> A : ℕ;  a : A ∈ range M
    --> ⊢ x A * bil M M (fun p q => if A = M then cY_0 h A p q else cY_0 h A p q - ↑(d + 1) * stX M (hB h d) (cF h d) A p q) y y = x A * bil M M (cY_0 h A) y y - ↑(d + 1) * (x A * bil M M (stX M (hB h d) (cF h d) A) y y)
    simp only [if_neg (mem_range.1 a).ne, bil_sub, bil_smul]; /-> ⊢ x A * (bil M M (cY_0 h A) y y - ↑(d + 1) * …) = x A * bil M M (cY_0 h A) y y - ↑(d + 1) * (x A * bil M M (stX M (hB h d) (cF h d) A) y y) -/ ring
theorem sect (F : Chain.Facts) {c k j : ℕ} (hc : c < 3) (l : k + j < 20) : NN fun x y : ℕ → ℝ => ∑ d ∈ range (k + 1), ee (x M * y M) d *
    ((-cpar c 3 + (cpar c 2 - d * dP c) * j) * ee (dot M x y) (k - d) +
      bil (M + 1) (M + 1) (fun A C => cN c A C (el (li c (k + j))) (k + j : ℕ) d (j / ((k + j : ℕ) - d - 1))) x y * ee (dot M x y) (k - d - 1) +
      2 * x M * cub M (M + 1) (F0 c (li c (k + j))) x y * ee (dot M x y) (k - d - 2)) := by
  obtain ⟨e0, e1, e2⟩ := F.1 k (by omega) j (by omega) c hc
  --> e0 : hd (hm c k j) 0 = c;  e1 : hd (hm c k j) 1 = k;  e2 : hd (hm c k j) 2 = li c (k + j)
  have f2 := F.2.1 k (by omega) j (by omega) c hc
  --> f2 : ∀ d < k + 1, ↑d * hz (hm c k j) (d - 1) M + (↑k - ↑d) * hz (hm c k j) d (M + 1) ≤ -cpar c 3 + (cpar c 2 - ↑d * dP c) * ↑j
  have f3 := F.2.2.1 k (by omega) j (by omega) c hc
  --> f3 : ∀ d < k, psd (M + 1 + M) fun A C => cbl (hm c k j) (k + j) j d A C
  generalize hm c k j = h at *
  --> h : ℕ;  e0 : hd h 0 = c;  e1 : hd h 1 = k;  e2 : hd h 2 = li c (k + j)
  --> f2 : ∀ d < k + 1, ↑d * hz h (d - 1) M + (↑k - ↑d) * hz h d (M + 1) ≤ -cpar c 3 + (cpar c 2 - ↑d * dP c) * ↑j
  --> f3 : ∀ d < k, psd (M + 1 + M) fun A C => cbl h (k + j) j d A C
  refine chain (posKernel_rank_one fun x : ℕ → ℝ => x M) (pk_dot M) k _ (fun d => stC M (hB h d) (hz h d) (cF h d) (k - d - 1 : ℕ))
    (fun d => bil M M fun t => stX M (hB h d) (cF h d) t M) (fun d x y => 2 * x M * cub M M (stX M (hB h d) (cF h d)) x y) _ (hz h · M) (hz h · (M + 1))
    (fun d a => f2 d (by omega)) fun d i a => ?_
  --> d i : ℕ;  a : d + i + 1 = k  ⊢ (long)
  refine (step (M := M) (B := hB h d) (z := hz h d) (F := cF h d) (N := cN2 h (k + j) j d) ?_ (hB_symm h d) i).eq fun x y => ?_
  --> ⊢ psd (M + 1 + M) (blk M (cN2 h (k + j) j d) (hB h d) (hz h d))
  · convert f3 d (by omega) using 3; simp only [cbl, blk]; norm_num
  --> x y : ℕ → ℝ  ⊢ (long)
  have u : (if j = 0 then 0 else (j : ℝ) / ((k + j : ℕ) - d - 1)) = j / ((k + j : ℕ) - d - 1) := by split_ifs <;> simp [*]
  have v : cY_0 h = F0 c (li c (k + j)) := by rw [← e2, ← e0]; /-> ⊢ cY_0 h = F0 (hd h 0) (hd h 2) -/ rfl
  rw [cub_cF h (show d < 19 by omega), show k - d - 1 = i by omega, v]; delta cN2
  simp only [cC, e0, e1, e2, u, if_pos (show d < k by omega), cC1, cC2, cT_eq h (show d - 2 < 19 by omega), cQ_eq h (show d - 1 < 19 by omega), bil_add, bil_sub, bil_smul, bil_cutr, bil_cutl, bil_id, dot_succ]
  generalize stC M (hB h d) (hz h d) (cF h d) = C
  --> C : ℝ → (ℕ → ℝ) → (ℕ → ℝ) → ℝ  ⊢ (long)
  delta stC stL stX; ring
def hC (c : ℕ) (u v : V) : ℝ := ZZ c u v + cpar c 2 * tau M (cf c) u v + bil (M + 1) (M + 1) (cm c) (xx (cf c) u) (xx (cf c) v)
def vH (c : ℕ) (x y : ℕ → ℝ) : ℝ := (x M ^ 2 * bil M M (ff c) y y + y M ^ 2 * bil M M (ff c) x x) / 2 - x M * y M * bil M M (ff c) x y
theorem ff_eq (c x y) : bil M M (ff c) x y = dot nmu (mv M (fm c) x) (mv M (fm c) y) := bil_gram ..
theorem hC_symm (K : KLem.Facts) (F : Clus.Facts) {c} (hc : c < 3) (u v) : hC c u v = hC c v u := by
  rw [hC, hC, (pk_Z K F hc).symm, (cfr F hc).pt.symm, bil_symm fun _ _ _ _ => by simp only [cm, max_comm, min_comm]]
theorem cluster (K : KLem.Facts) (F : Clus.Facts) (G : Chain.Facts) {c n} (hc : c < 3) (hn : n ≤ 19) :
    Pos3 n (fun u v : V => I (u * v)) (-cpar c 3) (hC c) fun u v => vS u v + vH c (xx (cf c) u) (xx (cf c) v) := by
  have r := cfr F hc
  --> r : Fr M (cf c)
  have t0 : 0 < th c := ps_pos _
  set x := xx (cf c) with hx
  --> ⊢ Pos3 n (fun u v => I (u * v)) (-cpar c 3) (hC c) fun u v => vS u v + vH c (x u) (x v)
  set l := el (li c n) with hl
  have cu : ∀ x y, cub M (M + 1) (F0 c (li c n)) x y = l * cub M (M + 1) (Fv c) x y + x M * bil M M (ff c) y y / 2 := fun x y => by
    --> hx : x✝ = xx (cf c);  x y : ℕ → ℝ
    --> ⊢ cub M (M + 1) (F0 c (li c n)) x y = l * cub M (M + 1) (Fv c) x y + x M * bil M M (ff c) y y / 2
    delta F0; simp only [cub, sum_range_succ, if_true, bil_add, bil_smul, bil_div]
    --> ⊢ ∑ x_1 ∈ range M, x x_1 * bil M M (fun p q => if x_1 = M then el (li c n) * Fv c x_1 p q + ff c p q / 2 else el (li c n) * Fv c x_1 p q) y y + x M * (el (li c n) * bil M M (Fv c M) y y + bil M M (ff c) y y / 2) = l * (∑ A ∈ range M, x A * bil M M (Fv c A) y y + x M * bil M M (Fv c M) y y) + x M * bil M M (ff c) y y / 2
    rw [sum_congr rfl (g := fun A => l * (x A * bil M M (Fv c A) y y)) fun A a => by simp only [if_neg (mem_range.1 a).ne, bil_smul]; ring, ← mul_sum]; /-> ⊢ l * ∑ i ∈ range M, x i * bil M M (Fv c i) y y + … = … -/ ring
  refine NN.pos ((BB.reduce (posKernel_rank_one (x · M)) ((pk_dot M).cp x) r.pt (pk_Z K F hc) n (cpar c 3) (cpar c 2) (dP c) (v := fun u v => vS u v + vH c (x u) (x v))
    (m := fun u v => bil (M + 1) (M + 1) (cm c) (x u) (x v)) (R := fun u v => l ^ 2 / th c * bil (M + 1) (M + 1) (cR c) (x u) (x v))
    (G := fun u v => 2 * l * bil (M + 1) (M + 1) (cH c) (x u) (x v) - l ^ 2 * bil (M + 1) (M + 1) (cG2 c) (x u) (x v) - bil M M (ff c) (x u) (x v))
    (Bk := fun u v => bil M M (cB c) (x u) (x v)) (Cu := fun u v => 2 * x u M * cub M (M + 1) (F0 c (li c n)) (x u) (x v)) (fun γ g => ?_) fun k j e => ?_).eq fun u v => ?_) fun u v => ?_
  --> γ : ℝ;  g : 0 < γ  ⊢ (long)
  · refine (hv_gen (n := M) (W := Fv c) (H := cH c) x (dom_v c) (dom_self r.pt (hh c)) (dom_Q K F hc) (fun A w => by rw [sub_add_cancel]; exact FF_dec F hc A w) l (d := dP c) (ps_pos _) (div_pos g t0)).of
      (fun u v => -x u M ^ 2 * bil M M (ff c) (x v) (x v) / 2) fun u v => ?_
    --> u v : V  ⊢ (long)
    delta cG2; simp only [cu, vH, tau_hh, bil_add, bil_smul, div_div_div_cancel_right₀ t0.ne', ← hx]; ring
  --> k j : ℕ;  e : k + j = n  ⊢ (long)
  · subst e
    --> hn : k + j ≤ 19;  hl : l = el (li c (k + j))
    --> cu : ∀ (x y : ℕ → ℝ), cub M (M + 1) (F0 c (li c (k + j))) x y = …  ⊢ (long)
    refine ((sect G hc (show k + j < 20 by omega)).cp x).eq fun u v => ?_
    --> u v : V  ⊢ (long)
    pl1; simp only [cN, bil_add, bil_sub, bil_smul, bil_cutr, bil_cutl, ← hl]; /-> x✝ : x✝¹ ∈ range (k + 1)  ⊢ (long) -/ ring
  --> u v : V  ⊢ (long)
  · rw [show x u M * x v M + (tau M (cf c) u v + dot M (x u) (x v)) = I (u * v) by rw [tau, dot_succ]; ring]; /-> ⊢ -cpar c 3 * ee ((fun u v => I (u * v)) u v) ↑n + hC c u v * ee ((fun u v => I (u * v)) u v) (↑n - 1) + (fun u v => vS u v + vH c (x u) (x v)) u v * ee ((fun u v => I (u * v)) u v) (↑n - 2) = -cpar c 3 * ee (I (u * v)) ↑n + (ZZ c u v + cpar c 2 * tau M (cf c) u v + bil (M + 1) (M + 1) (cm c) (x u) (x v)) * ee (I (u * v)) (↑n - 1) + (vS u v + vH c (x u) (x v)) * ee (I (u * v)) (↑n - 2) -/ rfl
  --> u v : V
  --> ⊢ -cpar c 3 * ee ((fun u v => I (u * v)) u v) ↑n + hC c u v * ee ((fun u v => I (u * v)) u v) (↑n - 1) + (fun u v => vS u v + vH c (x u) (x v)) u v * ee ((fun u v => I (u * v)) u v) (↑n - 2) = -cpar c 3 * ee ((fun u v => I (u * v)) v u) ↑n + hC c v u * ee ((fun u v => I (u * v)) v u) (↑n - 1) + (fun u v => vS u v + vH c (x u) (x v)) v u * ee ((fun u v => I (u * v)) v u) (↑n - 2)
  · simp only [vH, ff_eq, mul_comm u v, hC_symm K F hc u v, (dom_v c).pk.symm u v]; rw [dot_comm (x := mv M (fm c) (x u)) (y := mv M (fm c) (x v))]; ring
end BB
end
end

-- Module Heis
def Heis.Facts : Prop :=
  (Numerics.psd ((3 : ℕ) * Numerics.«nmu») fun «i» «j» : ℕ => ((Nat.cast (if («i» = «j») then (1 : ℕ) else (0 : ℕ)) : ℝ) - (Numerics.«uG» («i» / Numerics.«nmu») («i» % Numerics.«nmu») («j» / Numerics.«nmu») («j» % Numerics.«nmu»)))) ∧
  (∀ «i» : ℕ, «i» < Numerics.«NM» → ((-(Numerics.«dr» (1 : ℕ))) ≤ ((Numerics.«wP» (0 : ℕ) (Numerics.«ms» «i») (Numerics.«ms» («i» + (1 : ℕ)))) + (∑ «o» ∈ Finset.range (8 : ℕ), (min (0 : ℝ) (Numerics.«wP» («o» + (1 : ℕ)) (Numerics.«ms» «i») (Numerics.«ms» («i» + (1 : ℕ))))))))) ∧
  True
section
noncomputable section
namespace BB
open QM Finset Numerics Real

def pt (P : ℕ → ℝ) : Space := !₂[P 0, P 1, P 2]
def RN (c : ℕ) : Space := pt (rn c)
def RG (a : ℝ) (h : 0 < a) (P : ℕ → ℝ) : GP := ⟨fun k => Numerics.mk k a (P 0) (P 1) (P 2), by simpa [Numerics.mk] using h⟩
theorem f_RG (a h P x) : (EV (RG a h P)).f x = exp (-a * ‖x - pt P‖ ^ 2) := (f_EV ..).trans (E_mk a (pt P) x)
theorem nsq_pt (x : Space) (P) : ‖x - pt P‖ ^ 2 = (x 0 - P 0) ^ 2 + (x 1 - P 1) ^ 2 + (x 2 - P 2) ^ 2 := nsq _
theorem sw_nn (s) : 0 ≤ sw s := le_max_right ..
theorem wa_pos (t) : 0 < wa t := ps_pos _
def SG (s : ℕ) : GP := RG (wa (sT s) / (1 + wa (sT s) * sw s)) (by have := sw_nn s; have := wa_pos (sT s); positivity) (sd s)
def UU (c m : ℕ) : V := cb (nu c) (uc c m) fun a => EV (SG (ui c a))
def WK (x y : Space) : ℝ := ∑ t ∈ range nw, wc t * exp (-wa t * ‖x - y‖ ^ 2)
def vK (x y : Space) : ℝ := ∑ t ∈ range nv, vc t * exp (-va t * ‖x - y‖ ^ 2)
theorem pk_cld {X : Type} {a : ℝ} (ha : 0 < a) (p : X → Space) (s : X → ℝ) (hs : ∀ x, 0 ≤ s x) : PosKernel fun x y => cld a (s x + s y) (‖p x - p y‖ ^ 2) := by
  refine ((posKernel_cloud_overlap p (s := fun x => s x + 1 / (2 * a)) fun x => by have := hs x; positivity).sm (1 / √a ^ 3) (by positivity)).eq fun x y => ?_
  --> x y : X
  --> ⊢ cld a (s x + s y) (‖p x - p y‖ ^ 2) = 1 / √a ^ 3 * (rexp (-‖p x - p y‖ ^ 2 / (s x + 1 / (2 * a) + (s y + 1 / (2 * a)))) / √(s x + 1 / (2 * a) + (s y + 1 / (2 * a))) ^ 3)
  have := hs x; have := hs y
  --> this✝ : 0 ≤ s x;  this : 0 ≤ s y
  have h : 0 < 1 + a * (s x + s y) := by positivity
  have e : s x + 1 / (2 * a) + (s y + 1 / (2 * a)) = (1 + a * (s x + s y)) / a := by field_simp; /-> ⊢ s x * 2 * a + 1 + (2 * a * s y + 1) = 2 * (1 + a * (s x + s y)) -/ ring
  simp only [e, cld]; rw [sqrt_div h.le]; /-> ⊢ rexp (-(a / (1 + a * (s x + s y))) * ‖p x - p y‖ ^ 2) / √(1 + a * (s x + s y)) ^ 3 = 1 / √a ^ 3 * (rexp (-‖p x - p y‖ ^ 2 / ((1 + a * (s x + s y)) / a)) / (√(1 + a * (s x + s y)) / √a) ^ 3) -/ field_simp
theorem dom_W : Dom WK (fun (p : ℕ × ℕ) x => (UU p.1 p.2).f x) fun p q => uG p.1 p.2 q.1 q.2 := by
  have d : ∀ t, Dom (fun x y : Space => exp (-wa t * ‖x - y‖ ^ 2)) (fun s x => cld (wa t) (sw s) (‖x - pt (sd s)‖ ^ 2))
      fun s u => cld (wa t) (sw s + sw u) (‖pt (sd s) - pt (sd u)‖ ^ 2) := fun t => by
    --> t : ℕ
    --> ⊢ Dom (fun x y => rexp (-wa t * ‖x - y‖ ^ 2)) (fun s x => cld (wa t) (sw s) (‖x - pt (sd s)‖ ^ 2)) fun s u => cld (wa t) (sw s + sw u) (‖pt (sd s) - pt (sd u)‖ ^ 2)
    refine (pk_cld (wa_pos t) (Sum.elim id fun s => pt (sd s)) (Sum.elim (fun _ => 0) sw) (by rintro (_ | _); exacts [le_rfl, sw_nn _])).eq ?_
    --> ⊢ ∀ (x y : Space ⊕ ℕ), dk … … (fun s u => …) x y = cld (wa t) (Sum.elim (fun x => 0) sw x + Sum.elim (fun x => 0) sw y) (‖Sum.elim id (fun s => pt (sd s)) x - Sum.elim id (fun s => pt (sd s)) y‖ ^ 2)
    rintro (u | p) (v | q) <;> simp [dk, cld, norm_sub_rev]
  refine ((Dom.sumi d nw wc (fun _ => (ps_pos _).le) sT fun _ => Nat.lt_succ_of_le (min_le_right ..)).lin
    fun p : ℕ × ℕ => .cb (range (nu p.1)) (ud p.1 p.2) (ui p.1)).eq (fun _ _ => rfl) (fun p x => ?_) fun p q => by simp only [nsq_pt]; /-> p q : ℕ × ℕ  ⊢ (∑ x ∈ range (nu p.1), ud p.1 p.2 x * ∑ x_1 ∈ range (nu q.1), ud q.1 q.2 x_1 * if sT (ui p.1 x) = sT (ui q.1 x_1) then wc (sT (ui p.1 x)) * cld (wa (sT (ui p.1 x))) (sw (ui p.1 x) + sw (ui q.1 x_1)) (((pt (sd (ui p.1 x))).ofLp 0 - sd (ui q.1 x_1) 0) ^ 2 + ((pt (sd (ui p.1 x))).ofLp 1 - sd (ui q.1 x_1) 1) ^ 2 + ((pt (sd (ui p.1 x))).ofLp 2 - sd (ui q.1 x_1) 2) ^ 2) else 0) = uG p.1 p.2 q.1 q.2 -/ rfl
  --> p : ℕ × ℕ;  x : Space
  --> ⊢ ∑ a ∈ range (nu p.1), ud p.1 p.2 a * (fun x_1 => wc (sT x_1) * cld (wa (sT x_1)) (sw x_1) (‖x - pt (sd x_1)‖ ^ 2)) (ui p.1 a) = (UU p.1 p.2).f x
  simp only [UU, f_cb, SG, f_RG, cld, uc, sc]; pl1; ring
theorem sum_dm (a n : ℕ) (f : ℕ → ℕ → ℝ) : ∑ i ∈ range (a * n), f (i / n) (i % n) = ∑ c ∈ range a, ∑ m ∈ range n, f c m := by
  induction a with
  | zero => simp
  | succ a ih =>
    rw [Nat.succ_mul, sum_range_add, ih, sum_range_succ]; congr 1; refine sum_congr rfl fun m h => ?_
    have h := mem_range.1 h
    rw [add_comm, Nat.add_mul_div_right _ _ (by omega), Nat.add_mul_mod_self_right, Nat.div_eq_of_lt h, Nat.mod_eq_of_lt h, zero_add]
theorem sum_pairs {n : ℕ} (K : Fin n → Fin n → ℝ) (h : ∀ i j, K i j = K j i) : ∑ i, ∑ j, K i j = ∑ i, K i i + 2 * ∑ i, ∑ j ∈ Iio i, K i j := …  -- left out, as it's proved elsewhere
def uK (x y : Space) : ℝ := ∑ c ∈ range 3, ∑ m ∈ range nmu, ((UU c m).f x - ub c m) * ((UU c m).f y - ub c m)
theorem pair_le (H : Heis.Facts) {x y : Space} (h : x ≠ y) : WK x y + 2 * vK x y - dr 1 ≤ 1 / ‖x - y‖ := by
  have := rad_le (((minorant_poles 0 1 (.inr ⟨rfl, zero_le_one⟩)).add (Minorant.sum fun t (_ : t < nw) => minorant_gaussian (-wc t) (wa_pos t).le)).add
    (Minorant.sum fun t (_ : t < nv) => minorant_gaussian (a := va t) (-(2 * vc t)) (ps_pos _).le)) H.2.1 (norm_pos_iff.2 (sub_ne_zero.2 h))
  --> this : -dr 1 ≤ 0 / ‖x - y‖ ^ 2 + 1 / ‖x - y‖ + ∑ j ∈ range nw, -wc j * rexp (-wa j * ‖x - y‖ ^ 2) + ∑ j ∈ range nv, -(2 * vc j) * rexp (-va j * ‖x - y‖ ^ 2)
  simp only [neg_mul (wc _), neg_mul (2 * vc _), sum_neg_distrib, mul_assoc (2 : ℝ), ← mul_sum, zero_div] at this
  --> this : -dr 1 ≤ 0 + 1 / ‖x - y‖ + -∑ x_1 ∈ range nw, wc x_1 * rexp (-wa x_1 * ‖x - y‖ ^ 2) + -(2 * ∑ i ∈ range nv, vc i * rexp (-va i * ‖x - y‖ ^ 2))
  unfold WK vK; /-> ⊢ ∑ t ∈ range nw, wc t * rexp (-wa t * ‖x - y‖ ^ 2) + 2 * ∑ t ∈ range nv, vc t * rexp (-va t * ‖x - y‖ ^ 2) - dr 1 ≤ 1 / ‖x - y‖ -/ linarith
theorem onsager (H : Heis.Facts) (x : Fin 19 → Space) :
    ∑ i, ((UU 3 0).f (x i) + uK (x i) (x i) / 2) + ∑ i, ∑ j ∈ Iio i, uK (x i) (x j) - 19 * (∑ t ∈ range nw, wc t) / 2 - uG 3 0 3 0 / 2 ≤ ∑ i, ∑ j ∈ Iio i, WK (x i) (x j) := by
  have d := dom_W.bes (range (3 * nmu)) (fun i => (i / nmu, i % nmu)) (pk_gram (by simpa using H.1) fun _ _ => dom_W.gs _ _)
  have o := PosKernel.onsager d (fun i => .inl (x i)) {()} (fun _ => 1) fun _ => .inr (3, 0)
  have e : ∀ (u : Fin 19 → ℝ) (b : ℝ), ∑ i, (u i - b / 19) * (u i - b / 19) / 2 + ∑ i, ∑ j ∈ Iio i, (u i - b / 19) * (u j - b / 19) =
      ∑ i, u i * u i / 2 + ∑ i, ∑ j ∈ Iio i, u i * u j - ∑ i, b * u i + b * b / 2 := fun u b => by
    --> u : Fin 19 → ℝ;  b : ℝ
    --> ⊢ ∑ i, (u i - b / 19) * (u i - b / 19) / 2 + ∑ i, ∑ j < i, (u i - b / 19) * (u j - b / 19) = ∑ i, u i * u i / 2 + ∑ i, ∑ j < i, u i * u j - ∑ i, b * u i + b * b / 2
    have h1 := sum_pairs (fun i j => u i * u j) fun _ _ => mul_comm ..
    --> h1 : ∑ i, ∑ j, u i * u j = ∑ i, u i * u i + 2 * ∑ i, ∑ j < i, u i * u j
    have h2 := sum_pairs (fun i j => (u i - b / 19) * (u j - b / 19)) fun _ _ => mul_comm ..
    --> h2 : ∑ i, ∑ j, (u i - b / 19) * (u j - b / 19) = ∑ i, (u i - b / 19) * (u i - b / 19) + 2 * ∑ i, ∑ j < i, (u i - b / 19) * (u j - b / 19)
    rw [← sum_mul_sum] at h1 h2
    --> h1 : (∑ i, u i) * ∑ j, u j = ∑ i, u i * u i + 2 * ∑ i, ∑ j < i, u i * u j
    --> h2 : (∑ i, (u i - b / 19)) * ∑ j, (u j - b / 19) = …
    rw [sum_sub_distrib, sum_const, card_univ, Fintype.card_fin, nsmul_eq_mul] at h2
    --> h2 : (∑ x, u x - ↑19 * (b / 19)) * (∑ x, u x - ↑19 * (b / 19)) = …
    rw [← sum_div, ← sum_div, ← mul_sum]; push_cast at h2; /-> h2 : (∑ x, u x - 19 * (b / 19)) * (∑ x, u x - 19 * (b / 19)) = …  ⊢ (∑ i, (u i - b / 19) * (u i - b / 19)) / 2 + … = (∑ i, u i * u i) / 2 + ∑ i, ∑ j < i, u i * u j - b * ∑ i, u i + b * b / 2 -/ linarith
  have s := sum_congr (s₁ := range (3 * nmu)) rfl fun k _ => e (fun i => (UU (k / nmu) (k % nmu)).f (x i)) (uG (k / nmu) (k % nmu) 3 0)
  simp only [uK, ← sum_dm, ub]
  simp only [dk, sum_singleton, one_mul, mul_one, sub_div, sum_add_distrib, sum_sub_distrib, sum_div, sum_comm (s := range (3 * nmu))] at o s ⊢
  have w : ∑ i, WK (x i) (x i) / 2 = 19 * (∑ t ∈ range nw, wc t) / 2 := by simp [WK]; /-> ⊢ 19 * ((∑ x ∈ range nw, wc x) / 2) = (19 * ∑ x ∈ range nw, wc x) / 2 -/ ring
  linarith

def XG (c t : ℕ) : GP := RG _ (ps_pos (xd c t 0)) (rn c)
def chi (c : ℕ) : V := cb nx (xc c) fun t => EV (XG c t)
def XE (c i : ℕ) : V := cb nx (xc c) fun t => EV (XG c t + ce c i)
def XF (c p : ℕ) : V := cb Numerics.ne (fc c p) (XE c)
def xw (c : ℕ) (u : V) : ℕ → ℝ := xx (cf c) (chi c * u)
theorem XE_eq (c i) : XE c i = chi c * EV (ce c i) := by simp only [XE, chi, cb_mul, EV_mul]
theorem I_XF (c p u) : I (XF c p * u) = xw c u p := by
  rw [xw, xx, XF, cf, cV, I_cbl, I_cbl]; /-> ⊢ ∑ i ∈ range ne, fc c p i * I (XE c i * u) = ∑ i ∈ range ne, fc c p i * I (EV (ce c i) * (chi c * u)) -/ simp only [XE_eq, mul_comm (chi c) (EV _), mul_assoc]
def av (c m A : ℕ) : V := cb (M + 1) (ac c m A) (XF c)
def aa (c m : ℕ) (u : V) : V := cb (M + 1) (xw c u) (av c m)
def UP (c m : ℕ) (u : V) : V := UU c m * u - ub c m • u
theorem I_aa (c m u v) : I (aa c m u * v) = mv M (fm c) (xw c u) m * xw c v M - xw c u M * mv M (fm c) (xw c v) m := by
  have e : ∀ x : ℕ → ℝ, ∑ p ∈ range (M + 1), fz c m p * x p = mv M (fm c) x m := fun x => by
    --> x : ℕ → ℝ  ⊢ ∑ p ∈ range (M + 1), fz c m p * x p = mv M (fm c) x m
    rw [sum_range_succ, fz, if_neg (lt_irrefl _), zero_mul, add_zero]; /-> ⊢ ∑ x_1 ∈ range M, fz c m x_1 * x x_1 = mv M (fm c) x m -/ exact sum_congr rfl fun p h => by rw [fz, if_pos (mem_range.1 h)]
  simp only [aa, av, I_cbl, I_XF, ac, sub_mul, sum_sub_distrib, ite_mul, zero_mul, sum_ite_eq', self_mem_range_succ, if_true, sum_ite_irrel, sum_const_zero, mul_sub, mul_ite, mul_zero, e]
  --> ⊢ ∑ x ∈ range (M + 1), xw c u x * (fz c m x * xw c v M) - xw c u M * mv M (fm c) (xw c v) m = …
  rw [← e (xw c u), sum_mul]; congr 1; pl1; /-> x✝ : x✝¹ ∈ range (M + 1)  ⊢ xw c u x✝¹ * (fz c m x✝¹ * xw c v M) = fz c m x✝¹ * xw c u x✝¹ * xw c v M -/ ring
def hA (c : ℕ) (u v : V) : ℝ := ∑ m ∈ range nmu, (I (aa c m u * (UU c m * v)) + I (aa c m v * (UU c m * u)) + I (aa c m u * aa c m v)) / 2
theorem heis (c) : Pos3 19 (fun u v : V => I (u * v)) 0 (fun u v => ∑ m ∈ range nmu, I (UP c m u * UP c m v) / 2 + hA c u v)
    fun u v => ∑ m ∈ range nmu, I (UP c m u * v) ^ 2 / 2 - vH c (xw c u) (xw c v) := by
  have p : ∀ m ∈ range nmu, Pos3 19 (fun u v : V => I (u * v)) 0 (fun u v => I (UP c m u * UP c m v) / 2 + (I (aa c m u * (UU c m * v)) + I (aa c m v * (UU c m * u)) + I (aa c m u * aa c m v)) / 2)
      fun u v => I (UP c m u * v) ^ 2 / 2 - I (aa c m u * v) ^ 2 / 2 := fun m _ => by
    --> m : ℕ;  x✝ : m ∈ range nmu
    --> ⊢ Pos3 19 (fun u v => I (u * v)) 0 (fun u v => I (UP c m u * UP c m v) / 2 + (I (aa c m u * (UU c m * v)) + I (aa c m v * (UU c m * u)) + I (aa c m u * aa c m v)) / 2) fun u v => I (UP c m u * v) ^ 2 / 2 - I (aa c m u * v) ^ 2 / 2
    refine ((jet pk_I id (fun u => UP c m u + aa c m u) (fun _ => 0) (fun _ => 1) 19).sm (1 / 2) (by norm_num)).eq fun u v => ?_
    --> u v : V  ⊢ (long)
    have h1 : I (aa c m v * u) = -I (aa c m u * v) := by rw [I_aa, I_aa]; /-> ⊢ mv M (fm c) (xw c v) m * xw c u M - xw c v M * mv M (fm c) (xw c u) m = -(mv M (fm c) (xw c u) m * xw c v M - xw c u M * mv M (fm c) (xw c v) m) -/ ring
    have h2 : u * UP c m v = UP c m u * v := by simp only [UP, mul_sub, sub_mul, mul_smul_comm, smul_mul_assoc, mul_assoc, mul_left_comm]
    have h3 : ∀ u v, I (aa c m u * UP c m v) = I (aa c m u * (UU c m * v)) - ub c m * I (aa c m u * v) := fun u v => by simp [UP, mul_sub, mul_smul_comm]
    simp only [id, mul_add, add_mul, map_add, h2, mul_comm u (aa c m v), mul_comm (UP c m u) (aa c m v), h3, h1]; ring
  refine (Pos3.sum _ p).eq fun u v => ?_
  --> u v : V  ⊢ (long)
  have : ∑ m ∈ range nmu, I (aa c m u * v) ^ 2 / 2 = vH c (xw c u) (xw c v) := by
    simp only [vH, ff_eq, dot, I_aa, mul_sum, ← sum_add_distrib, sum_div, ← sum_sub_distrib]; pl1; /-> x✝ : x✝¹ ∈ range nmu  ⊢ (mv M (fm c) (xw c u) x✝¹ * xw c v M - xw c u M * mv M (fm c) (xw c v) x✝¹) ^ 2 / 2 = (xw c u M ^ 2 * (mv M (fm c) (xw c v) x✝¹ * mv M (fm c) (xw c v) x✝¹) + xw c v M ^ 2 * (mv M (fm c) (xw c u) x✝¹ * mv M (fm c) (xw c u) x✝¹)) / 2 - xw c u M * xw c v M * (mv M (fm c) (xw c u) x✝¹ * mv M (fm c) (xw c v) x✝¹) -/ ring
  simp only [sum_add_distrib, sum_sub_distrib, this, hA, sum_const_zero]
def YY (c t : ℕ) : V := cb (yn c t) (yc c t) fun i => EV (SG (ys c t) + ce c i)
def eta (c A : ℕ) : V := cb (nu c) (ec c A) fun a => YY c (ei c A a)
theorem I_cb2 (n m a b f g) : I (cb n a f * cb m b g) = ∑ i ∈ range n, a i * ∑ j ∈ range m, b j * I (f i * g j) := by rw [I_cbl]; /-> ⊢ ∑ i ∈ range n, a i * I (f i * cb m b g) = ∑ i ∈ range n, a i * ∑ j ∈ range m, b j * I (f i * g j) -/ simp only [I_cbr]
theorem bil_nest (n m A x y) : ∑ i ∈ range n, x i * ∑ j ∈ range m, y j * A i j = bil n m A x y := by exs; pl1; pl1; /-> x✝² : x✝³ ∈ range n;  x✝ : x✝¹ ∈ range m  ⊢ x x✝³ * (y x✝¹ * A x✝³ x✝¹) = x x✝³ * A x✝³ x✝¹ * y x✝¹ -/ ring
theorem hA_le (F : Clus.Facts) {c} (hc : c < 3) (u) : hA c u u ≤ dH c * tau M (cf c) (chi c * u) (chi c * u) + bil (M + 1) (M + 1) (Hm c) (xw c u) (xw c u) := by
  have p : 0 < dH c := ps_pos _
  have e1 : ∀ A, xx (cf c) (eta c A) = eF c A := fun A => by
    --> A : ℕ  ⊢ xx (cf c) (eta c A) = eF c A
    funext p; rw [xx, cf, cV, I_cbl]; simp only [eta, YY, I_cbr, EV_mul, I_EV]; /-> p : ℕ  ⊢ ∑ x ∈ range ne, fc c p x * ∑ x_1 ∈ range (nu c), ec c A x_1 * ∑ x_2 ∈ range (yn c (ei c A x_1)), yc c (ei c A x_1) x_2 * OV (ce c x + (SG (ys c (ei c A x_1)) + ce c x_2)).p = eF c A p -/ rfl
  have e2 : ∀ A B, tau M (cf c) (eta c A) (eta c B) = eG c A B := fun A B => by
    --> A B : ℕ  ⊢ tau M (cf c) (eta c A) (eta c B) = eG c A B
    have e := sy_eq (f := yG_f c) (g := fun t u => I (YY c t * YY c u)) (fun t u => by simp only [YY, I_cb2, EV_mul, I_EV]; rfl) fun _ _ => pk_I.symm _ _
    --> e : ∀ (i j : ℕ), I (YY c i * YY c j) = sy (yG_f c) i j
    rw [tau, e1, e1]; simp only [eta, I_cb2, e]; /-> ⊢ ∑ x ∈ range (nu c), ec c A x * ∑ x_1 ∈ range (nu c), ec c B x_1 * sy (yG_f c) (ei c A x) (ei c B x_1) - dot (M + 1) (eF c A) (eF c B) = eG c A B -/ rfl
  have e3 : ∀ m, I (aa c m u * aa c m u) = bil (M + 1) (M + 1) (aO c m) (xw c u) (xw c u) := fun m => by
    --> m : ℕ  ⊢ I (aa c m u * aa c m u) = bil (M + 1) (M + 1) (aO c m) (xw c u) (xw c u)
    rw [← bil_nest]; simp only [aa, av, XF, XE, I_cb2, EV_mul, I_EV]; /-> ⊢ ∑ x ∈ range (M + 1), xw c u x * ∑ x_1 ∈ range (M + 1), xw c u x_1 * ∑ x_2 ∈ range (M + 1), ac c m x x_2 * ∑ x ∈ range (M + 1), ac c m x_1 x * ∑ x_3 ∈ range ne, fc c x_2 x_3 * ∑ x_4 ∈ range ne, fc c x x_4 * ∑ x ∈ range nx, xc c x * ∑ x_5 ∈ range nx, xc c x_5 * OV (XG c x + ce c x_3 + (XG c x_5 + ce c x_4)).p = ∑ i ∈ range (M + 1), xw c u i * ∑ j ∈ range (M + 1), xw c u j * aO c m i j -/ rfl
  let Z := fun a p => I (EV (SG (ui c a)) * cf c p * (chi c * u))
  have z1 : ∀ m p, xw c (UU c m * u) p = ∑ a ∈ range (nu c), uc c m a * Z a p := fun m p => by
    --> m p : ℕ  ⊢ xw c (UU c m * u) p = ∑ a ∈ range (nu c), uc c m a * Z a p
    rw [xw, xx, mul_left_comm (chi c), mul_left_comm, UU, I_cbl]; /-> ⊢ ∑ i ∈ range (nu c), uc c m i * I (EV (SG (ui c i)) * (cf c p * (chi c * u))) = … -/ simp only [Z, mul_assoc]
  have z2 : ∀ A ∈ range M, I (eta c A * (chi c * u)) = ∑ a ∈ range (nu c), eu c A a * Z a M := fun A h => by
    --> A : ℕ;  h : A ∈ range M  ⊢ I (eta c A * (chi c * u)) = ∑ a ∈ range (nu c), eu c A a * Z a M
    rw [eta, I_cbl]; refine sum_congr rfl fun a k => ?_
    --> a : ℕ;  k : a ∈ range (nu c)  ⊢ ec c A a * I (YY c (ei c A a) * (chi c * u)) = eu c A a * Z a M
    simp only [ec, ei, YY, yn, ys, Z, cf_M', mul_cb, I_cbl, yc, mem_range.1 h, mem_range.1 k, if_true, EV_mul]
  have z3 : I (eta c M * (chi c * u)) = -∑ a ∈ range (nu c), ∑ p ∈ range M, eu c p a * Z a p := by
    rw [eta, I_cbl, ← sum_neg_distrib]; refine sum_congr rfl fun a k => ?_
    --> a : ℕ;  k : a ∈ range (nu c)
    --> ⊢ ec c M a * I (YY c (ei c M a) * (chi c * u)) = -∑ p ∈ range M, eu c p a * Z a p
    simp only [ec, ei, YY, yn, ys, Z, cf, cV, mul_cb, I_cbl, yc, lt_irrefl, show ¬nu c + a < nu c by omega, if_false, EV_mul, Nat.add_sub_cancel_left, neg_one_mul]
    --> ⊢ -∑ x ∈ range ne, (∑ x_1 ∈ range M, eu c x_1 a * fc c x_1 x) * I (EV (SG (ui c a) + ce c x) * (chi c * u)) = -∑ x ∈ range M, eu c x a * ∑ i ∈ range ne, fc c x i * I (EV (SG (ui c a) + ce c i) * (chi c * u))
    congr 1; simp only [sum_mul, mul_sum]; pl2; pl1; /-> x✝² : x✝³ ∈ range M;  x✝ : x✝¹ ∈ range ne  ⊢ eu c x✝³ a * fc c x✝³ x✝¹ * I (EV (SG (ui c a) + ce c x✝¹) * (chi c * u)) = eu c x✝³ a * (fc c x✝³ x✝¹ * I (EV (SG (ui c a) + ce c x✝¹) * (chi c * u))) -/ ring
  have e4 : ∑ m ∈ range nmu, I (aa c m u * (UU c m * u)) = ∑ A ∈ range (M + 1), xw c u A * I (eta c A * (chi c * u)) := by
    simp +contextual only [I_aa, sum_range_succ, z2, z3, sum_sub_distrib, mul_neg, ← sub_eq_add_neg, mv, z1, eu]
    --> ⊢ ∑ x ∈ range nmu, (∑ j ∈ range M, fm c x j * xw c u j) * ∑ a ∈ range (nu c), uc c x a * Z a M - ∑ x ∈ range nmu, xw c u M * ∑ x_1 ∈ range M, fm c x x_1 * ∑ a ∈ range (nu c), uc c x a * Z a x_1 = ∑ x ∈ range M, xw c u x * ∑ a ∈ range (nu c), (∑ m ∈ range nmu, fm c m x * uc c m a) * Z a M - xw c u M * ∑ a ∈ range (nu c), ∑ p ∈ range M, (∑ m ∈ range nmu, fm c m p * uc c m a) * Z a p
    congr 1
    --> ⊢ ∑ x ∈ range nmu, (∑ j ∈ range M, fm c x j * xw c u j) * ∑ a ∈ range (nu c), uc c x a * Z a M = ∑ x ∈ range M, xw c u x * ∑ a ∈ range (nu c), (∑ m ∈ range nmu, fm c m x * uc c m a) * Z a M
    · simp only [sum_mul]; simp only [mul_sum]; (iterate 3 (first | pl1 | pl2 | pl3)); /-> x✝⁴ : x✝⁵ ∈ range M;  x✝² : x✝³ ∈ range (nu c);  x✝ : x✝¹ ∈ range nmu  ⊢ fm c x✝¹ x✝⁵ * xw c u x✝⁵ * (uc c x✝¹ x✝³ * Z x✝³ M) = xw c u x✝⁵ * (fm c x✝¹ x✝⁵ * uc c x✝¹ x✝³ * Z x✝³ M) -/ ring
    --> ⊢ ∑ x ∈ range nmu, xw c u M * ∑ x_1 ∈ range M, fm c x x_1 * ∑ a ∈ range (nu c), uc c x a * Z a x_1 = xw c u M * ∑ a ∈ range (nu c), ∑ p ∈ range M, (∑ m ∈ range nmu, fm c m p * uc c m a) * Z a p
    · simp only [sum_mul, mul_sum]; (iterate 3 (first | pl1 | pl2 | pl3)); /-> x✝⁴ : x✝⁵ ∈ range (nu c);  x✝² : x✝³ ∈ range M;  x✝ : x✝¹ ∈ range nmu  ⊢ xw c u M * (fm c x✝¹ x✝³ * (uc c x✝¹ x✝⁵ * Z x✝⁵ x✝³)) = xw c u M * (fm c x✝¹ x✝³ * uc c x✝¹ x✝⁵ * Z x✝⁵ x✝³) -/ ring
  have h := ((dom_self (cfr F hc).pt (eta c)).ap (M + 1) (fun _ => -1) (xx (cf c)) (γ := 1 / (2 * dH c)) (by positivity)).nonneg 1 (fun _ => 1) fun _ => chi c * u
  --> h : 0 ≤ ∑ i, ∑ j, 1 * (((tau M (cf c) (chi c * u) (chi c * u) / (1 / (2 * dH c)) + -1 * dot (M + 1) (xx (cf c) (chi c * u)) fun x => tau M (cf c) (eta c x) (chi c * u)) + -1 * dot (M + 1) (xx (cf c) (chi c * u)) fun x => tau M (cf c) (eta c x) (chi c * u)) + 1 / (2 * dH c) * (-1 * -1 * bil (M + 1) (M + 1) (fun i j => tau M (cf c) (eta c i) (eta c j)) (xx (cf c) (chi c * u)) (xx (cf c) (chi c * u)))) * 1
  have e5 : dot (M + 1) (xw c u) (fun A => tau M (cf c) (eta c A) (chi c * u)) = ∑ m ∈ range nmu, I (aa c m u * (UU c m * u)) - bil (M + 1) (M + 1) (eF c) (xw c u) (xw c u) := by
    rw [e4, ← bil_nest]; simp only [dot, tau, e1, mul_sub, sum_sub_distrib, mul_comm (eF ..)]; /-> ⊢ ∑ x ∈ range (M + 1), xw c u x * I (eta c x * (chi c * u)) - ∑ x ∈ range (M + 1), xw c u x * ∑ x_1 ∈ range (M + 1), xx (cf c) (chi c * u) x_1 * eF c x x_1 = ∑ A ∈ range (M + 1), xw c u A * I (eta c A * (chi c * u)) - ∑ i ∈ range (M + 1), xw c u i * ∑ j ∈ range (M + 1), xw c u j * eF c i j -/ rfl
  simp only [Fin.sum_univ_one, e2] at h; rw [← xw, e5, div_div_eq_mul_div, show 1 / (2 * dH c) = 2 * (1 / (4 * dH c)) by ring] at h
  --> h : 0 ≤ 1 * (… * (2 * dH c) / 1 + -1 * (∑ m ∈ range nmu, I (aa c m u * (UU c m * u)) - bil (M + 1) (M + 1) (eF c) (xw c u) (xw c u)) + -1 * (∑ m ∈ range nmu, I (aa c m u * (UU c m * u)) - bil (M + 1) (M + 1) (eF c) (xw c u) (xw c u)) + 2 * (1 / (4 * dH c)) * (-1 * -1 * bil (M + 1) (M + 1) (fun i j => eG c i j) (xw c u) (xw c u))) * 1
  unfold Hm; simp only [hA, bil_add, bil_smul, bil_div, bil_sum, ← sum_div, sum_add_distrib, e3]; /-> ⊢ (∑ x ∈ range nmu, I (aa c x u * (UU c x * u)) + ∑ x ∈ range nmu, I (aa c x u * (UU c x * u)) + ∑ x ∈ range nmu, bil (M + 1) (M + 1) (aO c x) (xw c u) (xw c u)) / 2 ≤ … + (bil (M + 1) (M + 1) (eF c) (xw c u) (xw c u) + 1 / (4 * dH c) * bil (M + 1) (M + 1) (eG c) (xw c u) (xw c u) + (∑ x ∈ range nmu, bil (M + 1) (M + 1) (aO c x) (xw c u) (xw c u)) / 2) -/ linarith

theorem pk_chi {w : V} (h : ∀ x, w.f x ^ 2 ≤ 1) : PosKernel fun u v : V => I (u * v) - I (w * u * (w * v)) := by
  refine (PosKernel.integral (m := volume) (F := fun t (u v : V) => (u * v - w * u * (w * v)).f t) (.of_forall fun t => ?_) fun _ _ => V.int _).eq fun u v => by rw [← I_eq, map_sub]
  --> t : Space  ⊢ PosKernel fun u v => (u * v - w * u * (w * v)).f t
  exact ((posKernel_rank_one fun u : V => u.f t).sm _ (sub_nonneg.2 (h t))).eq fun u v => by simp; /-> u v : V  ⊢ u.f t * v.f t - w.f t * u.f t * (w.f t * v.f t) = (1 - w.f t ^ 2) * (u.f t * v.f t) -/ ring
theorem pk_vS (h : ∀ x, ∑ c ∈ range 3, (chi c).f x ^ 4 ≤ 1) : PosKernel fun u v : V => vS u v - ∑ c ∈ range 3, vS (chi c * u) (chi c * v) := by
  have : ∀ a, 0 ≤ a → PosKernel fun u v : V => J a (u * v) (u * v) - ∑ c ∈ range 3, J a (chi c * u * (chi c * v)) (chi c * u * (chi c * v)) := fun a ha => by
    --> a : ℝ;  ha : 0 ≤ a
    --> ⊢ PosKernel fun u v => J a (u * v) (u * v) - ∑ c ∈ range 3, J a (chi c * u * (chi c * v)) (chi c * u * (chi c * v))
    have i := fun u v : V => integrable_finsetSum (range 3) fun c _ => J_int ha (chi c * u * (chi c * v)) (chi c * u * (chi c * v))
    --> i : ∀ (u v : V), Integrable (fun a_1 => ∑ i ∈ range 3, rexp (-a * ‖a_1.1 - a_1.2‖ ^ 2) * ((chi i * u * (chi i * v)).f a_1.1 * (chi i * u * (chi i * v)).f a_1.2)) volume
    refine (PosKernel.integral (F := fun (p : Space × Space) (u v : V) => exp (-a * ‖p.1 - p.2‖ ^ 2) * ((u * v).f p.1 * (u * v).f p.2) -
      ∑ c ∈ range 3, exp (-a * ‖p.1 - p.2‖ ^ 2) * ((chi c * u * (chi c * v)).f p.1 * (chi c * u * (chi c * v)).f p.2)) (.of_forall fun p => ?_) fun u v => (J_int ha _ _).sub (i u v)).eq fun u v => ?_
    --> p : Space × Space
    --> ⊢ PosKernel fun u v => rexp (-a * ‖p.1 - p.2‖ ^ 2) * ((u * v).f p.1 * (u * v).f p.2) - ∑ c ∈ range 3, rexp (-a * ‖p.1 - p.2‖ ^ 2) * ((chi c * u * (chi c * v)).f p.1 * (chi c * u * (chi c * v)).f p.2)
    · have : ∑ c ∈ range 3, (chi c).f p.1 ^ 2 * (chi c).f p.2 ^ 2 ≤ ∑ c ∈ range 3, ((chi c).f p.1 ^ 4 + (chi c).f p.2 ^ 4) / 2 :=
        sum_le_sum fun c _ => by linarith [sq_nonneg ((chi c).f p.1 ^ 2 - (chi c).f p.2 ^ 2)]
      rw [← sum_div, sum_add_distrib] at this
      --> this : … ≤ (∑ x ∈ range 3, (chi x).f p.1 ^ 4 + ∑ x ∈ range 3, (chi x).f p.2 ^ 4) / 2
      refine ((posKernel_rank_one fun u : V => u.f p.1 * u.f p.2).sm (exp (-a * ‖p.1 - p.2‖ ^ 2) * (1 - ∑ c ∈ range 3, (chi c).f p.1 ^ 2 * (chi c).f p.2 ^ 2))
        (mul_nonneg (exp_nonneg _) (by linarith [h p.1, h p.2]))).eq fun u v => ?_
      --> u v : V
      --> ⊢ … = rexp (-a * ‖p.1 - p.2‖ ^ 2) * (1 - ∑ c ∈ range 3, (chi c).f p.1 ^ 2 * (chi c).f p.2 ^ 2) * (u.f p.1 * u.f p.2 * (v.f p.1 * v.f p.2))
      simp [sum_range_succ]; ring
    --> u v : V
    --> ⊢ … = ∫ (t : Space × Space), rexp (-a * ‖t.1 - t.2‖ ^ 2) * ((u * v).f t.1 * (u * v).f t.2) - ∑ c ∈ range 3, rexp (-a * ‖t.1 - t.2‖ ^ 2) * ((chi c * u * (chi c * v)).f t.1 * (chi c * u * (chi c * v)).f t.2)
    · rw [integral_sub (J_int ha _ _) (i u v), integral_finsetSum _ fun _ _ => J_int ha _ _]; /-> ⊢ … = (∫ (a_1 : Space × Space), rexp (-a * ‖a_1.1 - a_1.2‖ ^ 2) * ((u * v).f a_1.1 * (u * v).f a_1.2)) - ∑ i ∈ range 3, ∫ (a_1 : Space × Space), rexp (-a * ‖a_1.1 - a_1.2‖ ^ 2) * ((chi i * u * (chi i * v)).f a_1.1 * (chi i * u * (chi i * v)).f a_1.2) -/ rfl
  refine (pk_sum (range nv) fun t _ => (this (va t) (ps_pos _).le).sm (vc t) (ps_pos _).le).eq fun u v => ?_
  --> u v : V
  --> ⊢ … = ∑ i ∈ range nv, vc i * (J (va i) (u * v) (u * v) - ∑ c ∈ range 3, J (va i) (chi c * u * (chi c * v)) (chi c * u * (chi c * v)))
  simp only [vS, mul_sub, sum_sub_distrib, mul_sum]; /-> ⊢ ∑ t ∈ range nv, vc t * J (va t) (u * v) (u * v) - ∑ c ∈ range 3, ∑ t ∈ range nv, vc t * J (va t) (chi c * u * (chi c * v)) (chi c * u * (chi c * v)) = ∑ x ∈ range nv, vc x * J (va x) (u * v) (u * v) - ∑ x ∈ range nv, ∑ i ∈ range 3, vc x * J (va x) (chi i * u * (chi i * v)) (chi i * u * (chi i * v)) -/ rw [sum_comm]
theorem lower3 (K : KLem.Facts) (F : Clus.Facts) (G : Chain.Facts) (h4 : ∀ x, ∑ c ∈ range 3, (chi c).f x ^ 4 ≤ 1) {h : V → V → ℝ}
    (one : PosKernel fun u v => h u v - ∑ c ∈ range 3, (hC c (chi c * u) (chi c * v) + hA c u v)) :
    Pos3 19 (fun u v : V => I (u * v)) (-∑ c ∈ range 3, cpar c 3) (fun u v => h u v + ∑ c ∈ range 3, ∑ m ∈ range nmu, I (UP c m u * UP c m v) / 2)
      fun u v => vS u v + ∑ c ∈ range 3, ∑ m ∈ range nmu, I (UP c m u * v) ^ 2 / 2 := by
  have p : ∀ c ∈ range 3, Pos3 19 (fun u v : V => I (u * v)) (-cpar c 3) (fun u v => hC c (chi c * u) (chi c * v)) fun u v => vS (chi c * u) (chi c * v) + vH c (xw c u) (xw c v) := fun c hc => by
    --> c : ℕ;  hc : c ∈ range 3
    --> ⊢ Pos3 19 (fun u v => I (u * v)) (-cpar c 3) (fun u v => hC c (chi c * u) (chi c * v)) fun u v => vS (chi c * u) (chi c * v) + vH c (xw c u) (xw c v)
    refine Pos3.ext (S := fun u v => I (chi c * u * (chi c * v))) (fun k hk => PosKernel.cp (cluster K F G (mem_range.1 hc) hk) (chi c * ·)) (pk_chi fun x => ?_)
    --> x : Space  ⊢ (chi c).f x ^ 2 ≤ 1
    have := (single_le_sum (f := fun c => (chi c).f x ^ 4) (fun _ _ => by positivity) hc).trans (h4 x)
    --> this : (chi c).f x ^ 4 ≤ 1
    nlinarith [sq_nonneg ((chi c).f x ^ 2 - 1)]
  refine (Pos3.sum _ fun c hc => (p c hc).add (heis c)).mono pk_I (by simp) (one.eq fun u v => ?_) ((pk_vS h4).eq fun u v => ?_) <;>
    simp only [sum_add_distrib, sum_sub_distrib] <;> ring
end BB
end
end

-- Module Mol
section
noncomputable section
namespace BB
open QM Finset Numerics Real
def KIN (g h s : ℕ → ℝ) : ℝ := Numerics.kin (g 0) (g 1) (g 2) (g 3) (h 0) (h 1) (h 2) (h 3) (s 0) (s 1) (s 2) (s 3) (s 4)
theorem flux (g h s : GP) (w : Space → ℝ) (hs : ∀ x, w x * (E g.p x * E h.p x) = E s.p x) :
    (∫ x, w x * gg (EV g) (EV h) x) / 2 = KIN g.p h.p s.p := by
  rw [← integral_div]
  --> ⊢ ∫ (a : Space), w a * gg (EV g) (EV h) a / 2 = KIN g.p h.p s.p
  refine Eq.trans ?_ ((BB.moment s (2 * g.p 0 * h.p 0) (-(g.p 0 * h.p 1 + h.p 0 * g.p 1)) (-(g.p 0 * h.p 2 + h.p 0 * g.p 2)) (-(g.p 0 * h.p 3 + h.p 0 * g.p 3))
    (2 * (g.p 1 * h.p 1 + g.p 2 * h.p 2 + g.p 3 * h.p 3))).trans ?_)
  --> ⊢ … = ∫ (x : Space), (2 * g.p 0 * h.p 0 * (x.ofLp 0 ^ 2 + x.ofLp 1 ^ 2 + x.ofLp 2 ^ 2) + 2 * (-(g.p 0 * h.p 1 + h.p 0 * g.p 1) * x.ofLp 0 + -(g.p 0 * h.p 2 + h.p 0 * g.p 2) * x.ofLp 1 + -(g.p 0 * h.p 3 + h.p 0 * g.p 3) * x.ofLp 2) + 2 * (g.p 1 * h.p 1 + g.p 2 * h.p 2 + g.p 3 * h.p 3)) * E s.p x
  · congr 1; ext x; rw [← hs]; simp [gg, d_EV, Fin.sum_univ_three, f_EV]; /-> x : Space  ⊢ (long) -/ ring
  --> ⊢ (2 * (g.p 1 * h.p 1 + g.p 2 * h.p 2 + g.p 3 * h.p 3) + (2 * g.p 0 * h.p 0 * (3 / 2 + (s.p 1 ^ 2 + s.p 2 ^ 2 + s.p 3 ^ 2) / s.p 0) + 2 * (-(g.p 0 * h.p 1 + h.p 0 * g.p 1) * s.p 1 + -(g.p 0 * h.p 2 + h.p 0 * g.p 2) * s.p 2 + -(g.p 0 * h.p 3 + h.p 0 * g.p 3) * s.p 3)) / s.p 0) * OV s.p = KIN g.p h.p s.p
  · simp only [KIN, Numerics.kin, OV]; /-> ⊢ … * ov (s.p 0) (s.p 1) (s.p 2) (s.p 3) (s.p 4) = (2 * (g.p 1 * h.p 1 + g.p 2 * h.p 2 + g.p 3 * h.p 3) + (g.p 0 * h.p 0 * (3 + 2 * (s.p 1 ^ 2 + s.p 2 ^ 2 + s.p 3 ^ 2) / s.p 0) - 2 * (g.p 0 * (h.p 1 * s.p 1 + h.p 2 * s.p 2 + h.p 3 * s.p 3) + h.p 0 * (g.p 1 * s.p 1 + g.p 2 * s.p 2 + g.p 3 * s.p 3))) / s.p 0) * ov (s.p 0) (s.p 1) (s.p 2) (s.p 3) (s.p 4) -/ ring
theorem V.wi (u : V) {v : Space → ℝ} (hv : Weight v) : Integrable fun y => v y * u.f y := (hv.mul_rapid u.ra).integrable
def IW (v : Space → ℝ) (hv : Weight v) : V →ₗ[ℝ] ℝ where
  toFun u := ∫ y, v y * u.f y
  map_add' a b := by simp only [f_add, mul_add]; /-> ⊢ ∫ (y : Space), v y * a.f y + v y * b.f y = (∫ (y : Space), v y * a.f y) + ∫ (y : Space), v y * b.f y -/ exact integral_add (a.wi hv) (b.wi hv)
  map_smul' c a := by simp only [f_smul, mul_left_comm _ c, integral_const_mul]; /-> ⊢ c * ∫ (a_1 : Space), v a_1 * a.f a_1 = (RingHom.id ℝ) c • ∫ (y : Space), v y * a.f y -/ rfl
abbrev BF := V →ₗ[ℝ] V →ₗ[ℝ] ℝ
def BL (L : V →ₗ[ℝ] ℝ) : BF := (LinearMap.mul ℝ V).compr₂ L
theorem BL_eq (L u v) : BL L u v = L (u * v) := rfl
theorem map_cbl (B : BF) (n c g u) : B (cb n c g) u = ∑ i ∈ range n, c i * B (g i) u := map_cb (B.flip u) n c g
theorem map_cb2 (B : BF) (n m c d g h) : B (cb n c g) (cb m d h) = ∑ i ∈ range n, c i * ∑ j ∈ range m, d j * B (g i) (h j) := by
  rw [map_cbl]; /-> ⊢ ∑ i ∈ range n, c i * (B (g i)) (cb m d h) = ∑ i ∈ range n, c i * ∑ j ∈ range m, d j * (B (g i)) (h j) -/ simp only [map_cb]
theorem cb_cb (n m c) (C : ℕ → ℕ → ℝ) (g) : cb n c (fun j => cb m (C j) g) = cb m (fun p => ∑ j ∈ range n, c j * C j p) g := by
  simp only [cb, smul_sum, sum_smul, mul_smul]; /-> ⊢ ∑ i ∈ range n, ∑ x ∈ range m, c i • C i x • g x = ∑ x ∈ range m, ∑ x_1 ∈ range n, c x_1 • C x_1 x • g x -/ exact sum_comm
def VN (y : Space) : ℝ := -∑ c ∈ range 6, zn c * (1 / ‖y - RN c‖)
@[fun_prop] theorem VN_we : Weight fun y => VN y := by unfold VN; /-> ⊢ Weight fun y => -∑ c ∈ range 6, zn c * (1 / ‖y - RN c‖) -/ fun_prop
theorem nuc_eq : nuclei = nucleiOf 6 zn rn := by
  norm_num [nuclei, nucleiOf, List.range_succ, zn, rn]
def TB (c : ℝ) (v : Space → ℝ) (w : Space → Space → ℝ) : Particles 19 :=
  ⟨fun _ => 1, fun x => c + ∑ i, v (x i) + ∑ i, ∑ j ∈ Iio i, w (x i) (x j), fun _ => True⟩
theorem par_eq : particles = moving 19 (fun _ => 1) (fun _ => -1) (fun _ => 0) [0] nuclei := by
  unfold particles; congr 1 <;> (ext i; fin_cases i <;> rfl)
theorem par_mass : particles.mass = fun _ => 1 := by rw [par_eq]; /-> ⊢ (moving 19 (fun x => 1) (fun x => -1) (fun x => 0) [0] nuclei).mass = fun x => 1 -/ rfl
theorem pot_c : particles.potential = fun x => coulomb nuclei x + nuclearRepulsion nuclei := by
  ext x; rw [par_eq]; /-> x : Fin 19 → Space  ⊢ (moving 19 (fun x => 1) (fun x => -1) (fun x => 0) [0] nuclei).potential x = … -/ simp only [moving, coulomb, nuc_eq, sum_nucleiOf, neg_mul, one_mul, neg_neg, neg_div, sum_neg_distrib, sub_eq_add_neg]
theorem pot_eq (x) : particles.potential x = ENN + ∑ i, VN (x i) + ∑ i, ∑ j ∈ Iio i, 1 / ‖x i - x j‖ := by
  have e : nuclearRepulsion nuclei = ENN := by rw [nuc_eq, nuclearRepulsion_nucleiOf]; /-> ⊢ ∑ a ∈ range 6, ∑ b ∈ range a, zn a * zn b / √(∑ k ∈ range 3, (rn a k - rn b k) ^ 2) = ENN -/ rfl
  rw [pot_c, e]; simp only [coulomb, nuc_eq, sum_nucleiOf, VN, RN, pt, mul_one_div, sum_sub_distrib, sum_neg_distrib]; /-> ⊢ ∑ x_1, ∑ j < x_1, 1 / ‖x x_1 - x j‖ - ∑ x_1, ∑ x_2 ∈ range 6, zn x_2 / ‖x x_1 - !₂[rn x_2 0, rn x_2 1, rn x_2 2]‖ + ENN = ENN + -∑ x_1, ∑ c ∈ range 6, zn c / ‖x x_1 - !₂[rn c 0, rn c 1, rn c 2]‖ + ∑ x_1, ∑ j < x_1, 1 / ‖x x_1 - x j‖ -/ ring
theorem reg : Regular particles :=
  Mild.regular (pot_c ▸ (Mild.coulomb nuclei).add (.const _)) (fun i => by rw [par_mass]; exact one_pos) (sector_labels _ _)
theorem energy_le {S T : Particles 19} (hm : S.mass = T.mass) (hS : Weight S.potential) (hT : Weight T.potential) {e : ℝ}
    (h : ∀ᵐ x, S.potential x + e ≤ T.potential x) {ψ} (hψ : Trial ψ) : S.energy ψ + e * ∫ x, ψ x ^ 2 ≤ T.energy ψ := by
  have r : Rapid fun x => ψ x ^ 2 := by fun_prop
  rw [QM.energy_eq hS hψ, QM.energy_eq hT hψ, hm, add_assoc, add_le_add_iff_left, ← integral_const_mul, ← integral_add (hS.mul_rapid r).integrable (r.integrable.const_mul e)]
  --> ⊢ ∫ (a : Fin 19 → Space), S.potential a * ψ a ^ 2 + e * ψ a ^ 2 ≤ ∫ (x : Fin 19 → Space), T.potential x * ψ x ^ 2
  exact integral_mono_ae ((hS.mul_rapid r).integrable.add (r.integrable.const_mul e)) (hT.mul_rapid r).integrable (h.mono fun x hx => by
    --> x : Fin 19 → Space;  hx : S.potential x + e ≤ T.potential x
    --> ⊢ (fun a => S.potential a * ψ a ^ 2 + e * ψ a ^ 2) x ≤ (fun x => T.potential x * ψ x ^ 2) x
    dsimp only; /-> ⊢ S.potential x * ψ x ^ 2 + e * ψ x ^ 2 ≤ T.potential x * ψ x ^ 2 -/ nlinarith [sq_nonneg (ψ x)])
def V1 (y : Space) : ℝ := VN y + (UU 3 0).f y + dr 0
@[fun_prop] theorem V1_we : Weight fun y => V1 y := by unfold V1; /-> ⊢ Weight fun y => VN y + (UU 3 0).f y + dr 0 -/ fun_prop
theorem f_UP (c m u x) : (UP c m u).f x = ((UU c m).f x - ub c m) * u.f x := by simp [UP]; /-> ⊢ (UU c m).f x * u.f x - ub c m * u.f x = ((UU c m).f x - ub c m) * u.f x -/ ring
theorem h1_uK (u v : V) : h1 (fun y => V1 y + uK y y / 2) u v = h1 V1 u v + ∑ c ∈ range 3, ∑ m ∈ range nmu, I (UP c m u * UP c m v) / 2 := by
  simp only [h1, ← sum_div, ← map_sum]
  --> ⊢ ((AL 0) u) v + ∫ (y : Space), (V1 y + uK y y / 2) * (u * v).f y = (((AL 0) u) v + ∫ (y : Space), V1 y * (u * v).f y) + I (∑ x ∈ range 3, ∑ x_1 ∈ range nmu, UP x x_1 u * UP x x_1 v) / 2
  rw [add_assoc, I_eq, ← integral_div, ← integral_add ((u * v).wi V1_we) ((V.int _).div_const 2)]
  --> ⊢ … = ((AL 0) u) v + ∫ (a : Space), V1 a * (u * v).f a + ….f a / 2
  congr 2; ext y; rw [add_mul]; congr 1
  --> y : Space
  --> ⊢ uK y y / 2 * (u * v).f y = (∑ x ∈ range 3, ∑ x_1 ∈ range nmu, UP x x_1 u * UP x x_1 v).f y / 2
  simp only [uK, f_sum, f_mul, f_UP, sum_div, sum_mul]
  --> ⊢ ∑ x ∈ range 3, ∑ i ∈ range nmu, ((UU x i).f y - ub x i) * ((UU x i).f y - ub x i) / 2 * (u.f y * v.f y) = ∑ x ∈ range 3, ∑ i ∈ range nmu, ((UU x i).f y - ub x i) * u.f y * (((UU x i).f y - ub x i) * v.f y) / 2
  exact sum_congr rfl fun _ _ => sum_congr rfl fun _ _ => by ring
theorem W2_uK (u v : V) : W2 (fun y z => 2 * vK y z + uK y z) (u * v) (u * v) = 2 * vS u v + ∑ c ∈ range 3, ∑ m ∈ range nmu, I (UP c m u * v) ^ 2 := by
  have i1 := fun t (_ : t ∈ range nv) => (J_int (c := va t) (ps_pos _).le (u * v) (u * v)).const_mul (vc t)
  --> i1 : ∀ t ∈ range nv, Integrable (fun x => vc t * (rexp (-va t * ‖x.1 - x.2‖ ^ 2) * ((u * v).f x.1 * (u * v).f x.2))) volume
  have i2 : ∀ c, ∀ m ∈ range nmu, Integrable fun p : Space × Space => (UP c m u * v).f p.1 * (UP c m u * v).f p.2 := fun c m _ => (V.int _).mul_prod (V.int _)
  have i3 := fun c (_ : c ∈ range 3) => integrable_finsetSum _ (i2 c)
  --> i3 : ∀ c ∈ range 3, Integrable (fun a => ∑ i ∈ range nmu, (UP c i u * v).f a.1 * (UP c i u * v).f a.2) volume
  have i4 := (integrable_finsetSum _ i1).const_mul 2
  --> i4 : Integrable (fun x => 2 * ∑ i ∈ range nv, vc i * (rexp (-va i * ‖x.1 - x.2‖ ^ 2) * ((u * v).f x.1 * (u * v).f x.2))) volume
  have i5 := integrable_finsetSum _ i3
  --> i5 : Integrable (fun a => ∑ i ∈ range 3, ∑ i_1 ∈ range nmu, (UP i i_1 u * v).f a.1 * (UP i i_1 u * v).f a.2) volume
  refine Eq.trans ?_ ((integral_prod _ (i4.add i5)).symm.trans ((integral_add i4 i5).trans ?_))
  --> ⊢ … = ∫ (x : Space) (y : Space), ((fun x => 2 * ∑ i ∈ range nv, vc i * (rexp (-va i * ‖x.1 - x.2‖ ^ 2) * ((u * v).f x.1 * (u * v).f x.2))) + fun a => ∑ i ∈ range 3, ∑ i_1 ∈ range nmu, (UP i i_1 u * v).f a.1 * (UP i i_1 u * v).f a.2) (x, y)
  · unfold W2; congr 1; ext y; congr 1; ext z
    --> y z : Space  ⊢ (u * v).f y * (u * v).f z * (fun y z => 2 * vK y z + uK y z) y z = … (y, z)
    simp only [Pi.add_apply, vK, uK, mul_add, mul_sum, f_mul, f_UP]; congr 1
    --> ⊢ ∑ i ∈ range nv, u.f y * v.f y * (u.f z * v.f z) * (2 * (vc i * rexp (-va i * ‖y - z‖ ^ 2))) = ∑ x ∈ range nv, 2 * (vc x * (rexp (-va x * ‖y - z‖ ^ 2) * (u.f y * v.f y * (u.f z * v.f z))))
    · exact sum_congr rfl fun _ _ => by ring
    --> ⊢ ∑ x ∈ range 3, ∑ i ∈ range nmu, u.f y * v.f y * (u.f z * v.f z) * (((UU x i).f y - ub x i) * ((UU x i).f z - ub x i)) = ∑ x ∈ range 3, ∑ x_1 ∈ range nmu, ((UU x x_1).f y - ub x x_1) * u.f y * v.f y * (((UU x x_1).f z - ub x x_1) * u.f z * v.f z)
    · exact sum_congr rfl fun _ _ => sum_congr rfl fun _ _ => by ring
  --> ⊢ (∫ (a : Space × Space), 2 * ∑ i ∈ range nv, vc i * (rexp (-va i * ‖a.1 - a.2‖ ^ 2) * ((u * v).f a.1 * (u * v).f a.2))) + ∫ (a : Space × Space), ∑ i ∈ range 3, ∑ i_1 ∈ range nmu, (UP i i_1 u * v).f a.1 * (UP i i_1 u * v).f a.2 = …
  · rw [integral_const_mul, integral_finsetSum _ i1, integral_finsetSum _ i3]; congr 1
    --> ⊢ 2 * ∑ i ∈ range nv, ∫ (a : Space × Space), … = 2 * vS u v
    · simp only [integral_const_mul]; /-> ⊢ 2 * ∑ x ∈ range nv, vc x * ∫ (a : Space × Space), rexp (-va x * ‖a.1 - a.2‖ ^ 2) * ((u * v).f a.1 * (u * v).f a.2) = 2 * vS u v -/ rfl
    --> ⊢ ∑ i ∈ range 3, ∫ (a : Space × Space), … ∂volume = …
    · refine sum_congr rfl fun c _ => ?_
      --> c : ℕ;  x✝ : c ∈ range 3
      --> ⊢ ∫ (a : Space × Space), ∑ i ∈ range nmu, (UP c i u * v).f a.1 * (UP c i u * v).f a.2 ∂volume = …
      rw [integral_finsetSum _ (i2 c)]; /-> ⊢ ∑ i ∈ range nmu, ∫ (a : Space × Space), … ∂volume = … -/ exact sum_congr rfl fun m _ => (integral_prod_mul _ _).trans (sq _).symm
theorem c171 (a : ℝ) : ∑ i : Fin 19, ∑ _j ∈ Iio i, a = 171 * a := by
  have : ∑ i : Fin 19, (Iio i).card = 171 := by simp only [Fin.card_Iio]; decide
  simp only [sum_const, ← sum_smul, this]; simp
theorem lower (K : KLem.Facts) (F : Clus.Facts) (G : Chain.Facts) (H : Heis.Facts) (h4 : ∀ x, ∑ c ∈ range 3, (chi c).f x ^ 4 ≤ 1)
    (one : PosKernel fun u v => h1 V1 u v - ∑ c ∈ range 3, (hC c (chi c * u) (chi c * v) + hA c u v)) : ELO ≤ quantity := by
  have su : ∀ c m n (i : Fin n), Slow fun x : Config n => (UU c m).f (x i) - ub c m := fun c m n i => ((UU c m).sl.comp (by fun_prop)).sub (.const _)
  have T : TwoBody (TB (-∑ c ∈ range 3, cpar c 3) (fun y => V1 y + uK y y / 2) fun y z => 2 * vK y z + uK y z).potential (-∑ c ∈ range 3, cpar c 3)
      (fun y => V1 y + uK y y / 2) fun y z => 2 * vK y z + uK y z := by
    refine ⟨fun _ => rfl, fun y z => by simp only [vK, uK, norm_sub_rev y z, mul_comm], by unfold uK; fun_prop, fun n i j => Slow.weight ?_⟩
    --> n : ℕ;  i j : Fin n  ⊢ Slow fun x => 2 * vK (x i) (x j) + uK (x i) (x j)
    refine ((Slow.const 2).mul (Slow.sum _ fun t _ => (Slow.const _).mul (Slow.of_bounded (by fun_prop) 1 fun x => ?_))).add
      (Slow.sum _ fun c _ => Slow.sum _ fun m _ => (su c m n i).mul (su c m n j))
    --> t : ℕ;  x✝ : t ∈ range nv;  x : Config n  ⊢ |rexp (-va t * ‖x i - x j‖ ^ 2)| ≤ 1
    have : 0 < va t := ps_pos _
    simp; /-> ⊢ 0 ≤ va t * ‖x i - x j‖ ^ 2 -/ positivity
  refine reg.le_groundEnergy_iff.2 fun ψ hψ ha => ?_
  --> ψ : (Fin 19 → Space) → ℝ;  hψ : Test ψ;  ha : particles.Allowed ψ
  --> ⊢ ELO * ∫ (x : Fin 19 → Space), ψ x ^ 2 ≤ particles.energy ψ
  have d := dense T.weight (((lower3 K F G h4 one).sm (Nat.factorial 19) (Nat.cast_nonneg _)).eq fun u v => ?_) hψ fun σ => ?_
  --> d : 0 ≤ (TB (-∑ c ∈ range 3, cpar c 3) (fun y => V1 y + uK y y / 2) fun y z => 2 * vK y z + uK y z).energy ψ
  · refine le_trans (le_add_of_nonneg_left d) (energy_le par_mass.symm T.weight reg.weight (ae_distinct.mono fun x hx => ?_) (by fun_prop))
    --> x : Config 19;  hx : ∀ (i j : Fin 19), i ≠ j → x i ≠ x j
    --> ⊢ (TB (-∑ c ∈ range 3, cpar c 3) (fun y => V1 y + uK y y / 2) fun y z => 2 * vK y z + uK y z).potential x + ELO ≤ particles.potential x
    have o := onsager H x
    --> o : ∑ i, ((UU 3 0).f (x i) + uK (x i) (x i) / 2) + ∑ i, ∑ j < i, uK (x i) (x j) - (19 * ∑ t ∈ range nw, wc t) / 2 - uG 3 0 3 0 / 2 ≤ ∑ i, ∑ j < i, WK (x i) (x j)
    have p := sum_le_sum (s := univ) fun i _ => sum_le_sum fun j (hj : j ∈ Iio i) => pair_le H (hx i j (mem_Iio.1 hj).ne')
    --> p : ∑ i, ∑ i_1 < i, (WK (x i) (x i_1) + 2 * vK (x i) (x i_1) - dr 1) ≤ ∑ i, ∑ i_1 < i, 1 / ‖x i - x i_1‖
    simp only [sum_sub_distrib, c171] at p
    --> p : ∑ x_1, ∑ x_2 < x_1, (WK (x x_1) (x x_2) + 2 * vK (x x_1) (x x_2)) - 171 * dr 1 ≤ ∑ i, ∑ i_1 < i, 1 / ‖x i - x i_1‖
    rw [pot_eq]; simp only [TB, ELO, V1, sum_add_distrib, sum_const, card_univ, Fintype.card_fin, nsmul_eq_mul] at o p ⊢; push_cast; linarith
  --> u v : V  ⊢ (long)
  · rw [form_PR (fun _ => rfl) T]
    have e : ∀ (a b : ℝ), ∑ i : Fin 19, ∑ j ∈ Iio i, a * ∏ _m ∈ (univ.erase j).erase i, b = 171 * (a * b ^ 17) := fun a b => by
      --> a b : ℝ  ⊢ ∑ i, ∑ j < i, a * ∏ _m ∈ (univ.erase j).erase i, b = 171 * (a * b ^ 17)
      rw [← c171]; refine sum_congr rfl fun i _ => sum_congr rfl fun j hj => ?_
      --> i : Fin 19;  x✝ : i ∈ univ;  j : Fin 19;  hj : j ∈ Iio i
      --> ⊢ a * ∏ _m ∈ (univ.erase j).erase i, b = a * b ^ 17
      rw [prod_const, card_erase_of_mem (by simpa using (mem_Iio.1 hj).ne')]; /-> ⊢ a * b ^ (#(univ.erase j) - 1) = a * b ^ 17 -/ simp
    rw [e, h1_uK, W2_uK]; simp only [← sum_div]
    simp [ee, Nat.factorial]; ring
  --> σ : Equiv.Perm (Fin 19)  ⊢ ∀ (x : Fin 19 → Space), ψ (x ∘ ⇑σ) = ψ x
  · induction σ using Equiv.Perm.swap_induction_on with
    --> ⊢ ∀ (x : Fin 19 → Space), ψ (x ∘ ⇑1) = ψ x
    | one => intro x; /-> x : Fin 19 → Space -/ rfl
    | swap_mul f i j h ih =>
      --> f : Equiv.Perm (Fin 19);  i j : Fin 19;  h : i ≠ j;  ih : ∀ (x : Fin 19 → Space), ψ (x ∘ ⇑f) = ψ x
      --> ⊢ ∀ (x : Fin 19 → Space), ψ (x ∘ ⇑(Equiv.swap i j * f)) = ψ x
      intro x; rw [par_eq] at ha
      --> ha : (moving 19 (fun x => 1) (fun x => -1) (fun x => 0) [0] nuclei).Allowed ψ;  x : Fin 19 → Space
      exact (ih (x ∘ Equiv.swap i j)).trans (by simpa using ha i j h rfl x)
end BB
end
end

-- Module Rad
def Rad.Facts : Prop :=
  (Numerics.«r_xe» < (1 : ℝ)) ∧
  (∀ «a» : ℕ, «a» < (Numerics.«nu» (3 : ℕ)) → ((Numerics.«sn» (Numerics.«ui» (3 : ℕ) «a»)) < (6 : ℕ))) ∧
  (∀ «e» : ℕ, «e» < (6 : ℕ) → (∀ «t» : ℕ, «t» < (Numerics.«r_n» ((12 : ℕ) + «e»)) → ((0 : ℝ) ≤ (Numerics.«r_c» ((12 : ℕ) + «e») «t»)))) ∧
 … (the rest restates the numerics in Lean)
section
noncomputable section
namespace BB
open QM Finset Numerics Real

def RF (f : ℕ) (r : ℝ) : ℝ := ∑ t ∈ range (r_n f), r_c f t * exp (-r_a f t * r ^ 2)
def XR (c : ℕ) (r : ℝ) : ℝ := ∑ t ∈ range nx, xc c t * exp (-r_xa c t * r ^ 2)
def XL (c : ℕ) (r : ℝ) : ℝ := ∑ t ∈ range nx, xc c t * ((4 * r_xa c t ^ 2 * r ^ 2 - 6 * r_xa c t) * exp (-r_xa c t * r ^ 2))
def XQ (c : ℕ) (r : ℝ) : ℝ := XR c r * (r_th c / 2 * XL c r - r_xk c * XR c r)
def OF (e : ℕ) (r : ℝ) : ℝ := ∑ t ∈ range (r_n 24), if r_o t = e then r_c 24 t * exp (-r_a 24 t * r ^ 2) else 0
def CF (e : ℕ) (r : ℝ) : ℝ := ∑ a ∈ range (nu 3), if sn (ui 3 a) = e then uc 3 0 a * exp (-sg (ui 3 a) 0 * r ^ 2) else 0
def DF (e : ℕ) (r : ℝ) : ℝ := RF (6 + e) r + r ^ 2 * RF (18 + e) r + r_co - RF e r
def PF (e : ℕ) (r : ℝ) : ℝ := RF e r + (1 - r_lam e) * DF e r - (1 + r_lam e) * RF (12 + e) r - r_eta e / (r ^ 2 + r_r0 e)
def JF (j e : ℕ) (r : ℝ) : ℝ := if j = 0 then PF e r else if j = 1 then OF e r else if e < 3 then -XR e r ^ 4 else 0
def VF (x : Space) : ℝ := ∑ t ∈ range (r_n 24), r_c 24 t * exp (-r_a 24 t * ‖x - RN (r_o t)‖ ^ 2)

theorem m_eq {f g : ℝ → ℝ} {P} (h : Minorant 0 8 f P) (e : ∀ x, g x = f x) : Minorant 0 8 g P := by rwa [funext e]
theorem m_if (p : Prop) [Decidable p] {f P} (h : Minorant 0 8 f P) :
    Minorant 0 8 (fun x => if p then f x else 0) fun r R k => if p then P r R k else 0 := by
  by_cases e : p
  --> e : p
  · simpa only [e, if_true] using h
  --> e : ¬p
  · simp [e, Minorant]
theorem ra_pos (f t) : 0 < r_a f t := ps_pos _
theorem xa_pos (f t) : 0 < r_xa f t := ps_pos _
theorem zn_pos (e) : 0 < zn e := by unfold zn; /-> ⊢ 0 < ↑(if e = 0 then 5 else if e = 1 then 4 else if e = 2 then 7 else 1) -/ split_ifs <;> norm_num
theorem ro_lt (t) : r_o t < 3 := by unfold r_o; /-> ⊢ min (r_od t) 2 < 3 -/ omega
theorem m_G (f s) : Minorant 0 8 (fun r => s * RF f r) fun r R k => r_G f k s r R :=
  m_eq (Minorant.sum fun t (_ : t < r_n f) => minorant_gaussian (s * r_c f t) (ra_pos f t).le) fun x => by simp only [RF, mul_sum, mul_assoc]
theorem m_S (f s) : Minorant 0 8 (fun r => s * (r ^ 2 * RF f r)) fun r R k => r_S f k s r R :=
  m_eq (Minorant.sum fun t (_ : t < r_n f) => minorant_shell (s * r_c f t) (ra_pos f t)) fun x => by
    --> ⊢ s * (x ^ 2 * RF f x) = ∑ j ∈ range (r_n f), s * r_c f j * x ^ 2 * rexp (-r_a f j * x ^ 2)
    simp only [RF, mul_sum]; /-> ⊢ ∑ i ∈ range (r_n f), s * (x ^ 2 * (r_c f i * rexp (-r_a f i * x ^ 2))) = … -/ exact sum_congr rfl fun _ _ => by ring
theorem m_X (c s) : Minorant 0 8 (fun r => s * XR c r) fun r R k => r_X c k s r R :=
  m_eq (Minorant.sum fun t (_ : t < nx) => minorant_gaussian (s * xc c t) (xa_pos c t).le) fun x => by simp only [XR, mul_sum, mul_assoc]
theorem m_O (e s) : Minorant 0 8 (fun r => s * OF e r) fun r R k => r_O e k s r R :=
  m_eq (Minorant.sum fun t (_ : t < r_n 24) => m_if (r_o t = e) (minorant_gaussian (s * r_c 24 t) (ra_pos 24 t).le)) fun x => by
    --> ⊢ s * OF e x = ∑ j ∈ range (r_n 24), if r_o j = e then s * r_c 24 j * rexp (-r_a 24 j * x ^ 2) else 0
    simp only [OF, mul_sum, mul_assoc, mul_ite, mul_zero]
theorem exp2 (a b x : ℝ) : exp (-(a + b) * x) = exp (-a * x) * exp (-b * x) := by rw [← exp_add]; congr 1; ring
theorem m_Q (c) : Minorant 0 8 (XQ c) fun r R k => r_Q c k r R :=
  m_eq (Minorant.sum fun s (_ : s < nx) => Minorant.sum fun t (_ : t < nx) =>
    (minorant_gaussian (-(xc c s * xc c t * (3 * r_th c * r_xa c t + r_xk c))) (add_pos (xa_pos c s) (xa_pos c t)).le).add
    (minorant_shell (xc c s * xc c t * (2 * r_th c * r_xa c t ^ 2)) (add_pos (xa_pos c s) (xa_pos c t)))) fun x => by
    --> ⊢ XQ c x = ∑ j ∈ range nx, ∑ j_1 ∈ range nx, (-(xc c j * xc c j_1 * (3 * r_th c * r_xa c j_1 + r_xk c)) * rexp (-(r_xa c j + r_xa c j_1) * x ^ 2) + xc c j * xc c j_1 * (2 * r_th c * r_xa c j_1 ^ 2) * x ^ 2 * rexp (-(r_xa c j + r_xa c j_1) * x ^ 2))
    rw [XQ, XR, XL, mul_sum, mul_sum, ← sum_sub_distrib, sum_mul_sum]
    --> ⊢ ∑ i ∈ range nx, ∑ j ∈ range nx, xc c i * rexp (-r_xa c i * x ^ 2) * (r_th c / 2 * (xc c j * ((4 * r_xa c j ^ 2 * x ^ 2 - 6 * r_xa c j) * rexp (-r_xa c j * x ^ 2))) - r_xk c * (xc c j * rexp (-r_xa c j * x ^ 2))) = …
    exact sum_congr rfl fun _ _ => sum_congr rfl fun _ _ => by rw [exp2]; /-> x✝² : x✝³ ∈ range nx;  x✝ : x✝¹ ∈ range nx  ⊢ (long) -/ ring
theorem sg0 (s) : sg s 0 = wa (sT s) / (1 + wa (sT s) * sw s) := by simp [sg, Numerics.mk]
theorem regroup (n m : ℕ) (o : ℕ → ℕ) (h : ∀ t < n, o t < m) (F : ℕ → ℕ → ℝ) :
    ∑ t ∈ range n, F t (o t) = ∑ e ∈ range m, ∑ t ∈ range n, if o t = e then F t e else 0 := by
  rw [sum_comm]; /-> ⊢ ∑ t ∈ range n, F t (o t) = ∑ y ∈ range n, ∑ x ∈ range m, if o y = x then F y x else 0 -/ exact sum_congr rfl fun t ht => by simp [h t (mem_range.1 ht)]
theorem VF_eq (m) (h : 3 ≤ m) (x) : VF x = ∑ e ∈ range m, OF e ‖x - RN e‖ :=
  regroup _ m r_o (fun t _ => (ro_lt t).trans_le h) fun t e => r_c 24 t * exp (-r_a 24 t * ‖x - RN e‖ ^ 2)
theorem f_chi (c x) : (chi c).f x = XR c ‖x - RN c‖ := by simp only [chi, f_cb, XG, f_RG]; /-> ⊢ ∑ x_1 ∈ range nx, xc c x_1 * rexp (-ps (xd c x_1 0) * ‖x - pt (rn c)‖ ^ 2) = XR c ‖x - RN c‖ -/ rfl

variable (H : Rad.Facts)
include H
theorem N_nn {e} (he : e < 6) (r) : 0 ≤ RF (12 + e) r :=
  sum_nonneg fun t ht => mul_nonneg (H.2.2.1 e he t (mem_range.1 ht)) (exp_pos _).le
theorem D_nn {e} (he : e < 6) {r} (hr : 0 < r) : 0 ≤ DF e r := by
  have := rad_le (B := -r_co) (((m_G (6 + e) 1).add (m_S (18 + e) 1)).add (m_G e (-1))) (fun i hi => H.2.2.2.2.1 i hi e he) hr
  --> this : -r_co ≤ 1 * RF (6 + e) r + 1 * (r ^ 2 * RF (18 + e) r) + -1 * RF e r
  unfold DF; /-> ⊢ 0 ≤ RF (6 + e) r + r ^ 2 * RF (18 + e) r + r_co - RF e r -/ linarith
theorem rad3 {c} (hc : c < 3) {r} (hr : 0 < r) : OF c r + r_th c * XR c r ^ 2 ≤ r_co := by
  have := rad_le (B := -r_co) ((m_O c (-1)).add (m_eq (g := fun r => -r_th c * (XR c r * XR c r)) (Minorant.sum fun s (_ : s < nx) => Minorant.sum fun t (_ : t < nx) =>
    minorant_gaussian (-(r_th c * xc c s * xc c t)) (add_pos (xa_pos c s) (xa_pos c t)).le) fun x => by
      --> x : ℝ
      --> ⊢ -r_th c * (XR c x * XR c x) = ∑ j ∈ range nx, ∑ j_1 ∈ range nx, -(r_th c * xc c j * xc c j_1) * rexp (-(r_xa c j + r_xa c j_1) * x ^ 2)
      rw [XR, sum_mul_sum]; simp only [mul_sum]
      --> ⊢ ∑ x_1 ∈ range nx, ∑ i ∈ range nx, -r_th c * (xc c x_1 * rexp (-r_xa c x_1 * x ^ 2) * (xc c i * rexp (-r_xa c i * x ^ 2))) = …
      exact sum_congr rfl fun _ _ => sum_congr rfl fun _ _ => by rw [exp2]; ring)) (fun i hi => H.2.2.2.2.2.1 i hi c hc) hr
  --> this : -r_co ≤ -1 * OF c r + -r_th c * (XR c r * XR c r)
  linarith
theorem rad1 {e} (he : e < 6) {r} (hr : 0 < r) :
    RF e r + DF e r - RF (12 + e) r - 2 * r_co ≤ r_he * zn e * (1 / r ^ 2) - zn e * (1 / r) + CF e r + if e < 3 then XQ e r else 0 := by
  have c : Minorant 0 8 (CF e) _ := Minorant.sum fun a (_ : a < nu 3) => m_if (sn (ui 3 a) = e) (minorant_gaussian (a := sg (ui 3 a) 0) (uc 3 0 a) (SG (ui 3 a)).pos.le)
  --> c : Minorant 0 8 (CF e) fun r R k => ∑ j ∈ range (nu 3), if sn (ui 3 j) = e then qm_below_gaussian (uc 3 0 j) (sg (ui 3 j) 0) 8 r R k else 0
  have := rad_le (B := -r_co) ((((((minorant_poles (r_he * zn e) (-zn e) (.inl (mul_pos (ps_pos _) (zn_pos e)))).add c).add (m_if (e < 3) (m_Q e))).add
    (m_G (6 + e) (-1))).add (m_S (18 + e) (-1))).add (m_G (12 + e) 1)) (fun i hi => H.2.2.2.1 i hi e he) hr
  --> this : -r_co ≤ (r_he * zn e / r ^ 2 + -zn e / r + CF e r + if e < 3 then XQ e r else 0) + -1 * RF (6 + e) r + -1 * (r ^ 2 * RF (18 + e) r) + 1 * RF (12 + e) r
  unfold DF; /-> ⊢ RF e r + (RF (6 + e) r + r ^ 2 * RF (18 + e) r + r_co - RF e r) - RF (12 + e) r - 2 * r_co ≤ … -/ linear_combination this
theorem V1_ge {x : Space} (hx : ∀ e, 0 < ‖x - RN e‖) :
    r_c0 + ∑ e ∈ range 6, (RF e ‖x - RN e‖ + DF e ‖x - RN e‖ - RF (12 + e) ‖x - RN e‖) ≤
      V1 x + ∑ e ∈ range 6, r_he * zn e * (1 / ‖x - RN e‖ ^ 2) + ∑ c ∈ range 3, XQ c ‖x - RN c‖ := by
  have a : (UU 3 0).f x = ∑ e ∈ range 6, CF e ‖x - RN e‖ := by
    refine Eq.trans ?_ (regroup (nu 3) 6 (fun a => sn (ui 3 a)) H.2.1 fun a e => uc 3 0 a * exp (-sg (ui 3 a) 0 * ‖x - RN e‖ ^ 2))
    --> ⊢ (UU 3 0).f x = ∑ t ∈ range (nu 3), uc 3 0 t * rexp (-sg (ui 3 t) 0 * ‖x - RN (sn (ui 3 t))‖ ^ 2)
    rw [UU, f_cb]; refine sum_congr rfl fun a ha => ?_
    --> a : ℕ;  ha : a ∈ range (nu 3)
    --> ⊢ uc 3 0 a * (EV (SG (ui 3 a))).f x = uc 3 0 a * rexp (-sg (ui 3 a) 0 * ‖x - RN (sn (ui 3 a))‖ ^ 2)
    have : pt (sd (ui 3 a)) = RN (sn (ui 3 a)) := by simp [RN, pt, sd, H.2.1 a (mem_range.1 ha)]
    rw [SG, f_RG, sg0, this]
  have b := sum_le_sum fun e (he : e ∈ range 6) => rad1 H (mem_range.1 he) (hx e)
  --> b : ∑ i ∈ range 6, (RF i ‖x - RN i‖ + DF i ‖x - RN i‖ - RF (12 + i) ‖x - RN i‖ - 2 * r_co) ≤ ∑ i ∈ range 6, (r_he * zn i * (1 / ‖x - RN i‖ ^ 2) - zn i * (1 / ‖x - RN i‖) + CF i ‖x - RN i‖ + if i < 3 then XQ i ‖x - RN i‖ else 0)
  rw [V1, VN, a, r_c0]
  --> ⊢ dr 0 - 12 * r_co + … ≤ -∑ c ∈ range 6, zn c * (1 / ‖x - RN c‖) + ∑ e ∈ range 6, CF e ‖x - RN e‖ + dr 0 + … + ∑ c ∈ range 3, XQ c ‖x - RN c‖
  simp only [sum_range_succ, sum_range_zero, Nat.reduceLT, if_true, if_false, Nat.ofNat_pos, lt_self_iff_false, Nat.one_lt_ofNat] at b ⊢
  linarith
theorem kin_ge {x : Space} (hx : ∀ e, 0 < ‖x - RN e‖) :
    r_k0 + VF x ≤ 1 - 152 * r_he - ∑ c ∈ range 3, r_th c * XR c ‖x - RN c‖ ^ 2 := by
  have b := sum_le_sum fun e (he : e ∈ range 3) => rad3 H (mem_range.1 he) (hx e)
  --> b : ∑ i ∈ range 3, (OF i ‖x - RN i‖ + r_th i * XR i ‖x - RN i‖ ^ 2) ≤ ∑ i ∈ range 3, r_co
  rw [VF_eq 3 le_rfl, r_k0]
  --> ⊢ 1 - 152 * r_he - 3 * r_co + ∑ e ∈ range 3, OF e ‖x - RN e‖ ≤ …
  simp only [sum_range_succ, sum_range_zero] at b ⊢
  --> b : 0 + (OF 0 ‖x - RN 0‖ + r_th 0 * XR 0 ‖x - RN 0‖ ^ 2) + (OF 1 ‖x - RN 1‖ + r_th 1 * XR 1 ‖x - RN 1‖ ^ 2) + (OF 2 ‖x - RN 2‖ + r_th 2 * XR 2 ‖x - RN 2‖ ^ 2) ≤ 0 + r_co + r_co + r_co
  --> ⊢ 1 - 152 * r_he - 3 * r_co + (0 + OF 0 ‖x - RN 0‖ + OF 1 ‖x - RN 1‖ + OF 2 ‖x - RN 2‖) ≤ 1 - 152 * r_he - (0 + r_th 0 * XR 0 ‖x - RN 0‖ ^ 2 + r_th 1 * XR 1 ‖x - RN 1‖ ^ 2 + r_th 2 * XR 2 ‖x - RN 2‖ ^ 2)
  linarith
omit H in
theorem lo_le (j e) {i r} (hr : 0 < r) (c : Cell i r) : r_lo i j e ≤ JF j e r := by
  have q : r_lo i j e = if j = 0 then env (fun r R k => r_4 e k r R) i + (1 - r_lam e) * r_co - r_eta e / (ms i ^ 2 + r_r0 e) else
    if j = 1 then env (fun r R k => r_O e k 1 r R) i else if e < 3 then -(max (-env (fun r R k => r_X e k 1 r R) i) (-env (fun r R k => r_X e k (-1) r R) i) ^ 4) else 0 := rfl
  rw [q, JF]; split_ifs
  --> h✝ : j = 0
  --> ⊢ env (fun r R k => r_4 e k r R) i + (1 - r_lam e) * r_co - r_eta e / (ms i ^ 2 + r_r0 e) ≤ PF e r
  · have a : env (fun r R k => r_4 e k r R) i ≤ _ := env_le ((((m_G e (r_lam e)).add (m_G (6 + e) (1 - r_lam e))).add (m_S (18 + e) (1 - r_lam e))).add (m_G (12 + e) (-1 - r_lam e))) hr c
    --> a : env (fun r R k => r_4 e k r R) i ≤ r_lam e * RF e r + (1 - r_lam e) * RF (6 + e) r + (1 - r_lam e) * (r ^ 2 * RF (18 + e) r) + (-1 - r_lam e) * RF (12 + e) r
    have p : 0 < r_r0 e := ps_pos _
    have b : r_eta e / (r ^ 2 + r_r0 e) ≤ r_eta e / (ms i ^ 2 + r_r0 e) :=
      div_le_div_of_nonneg_left (ps_pos _).le (by positivity) (by nlinarith [c.1, ms_nn i])
    unfold PF DF; /-> ⊢ … ≤ RF e r + (1 - r_lam e) * (RF (6 + e) r + r ^ 2 * RF (18 + e) r + r_co - RF e r) - (1 + r_lam e) * RF (12 + e) r - r_eta e / (r ^ 2 + r_r0 e) -/ linarith
  --> h✝¹ : ¬j = 0;  h✝ : j = 1  ⊢ env (fun r R k => r_O e k 1 r R) i ≤ OF e r
  · simpa using env_le (m_O e 1) hr c
  --> h✝² : ¬j = 0;  h✝¹ : ¬j = 1;  h✝ : e < 3
  --> ⊢ -max (-env (fun r R k => r_X e k 1 r R) i) (-env (fun r R k => r_X e k (-1) r R) i) ^ 4 ≤ -XR e r ^ 4
  · have a := env_le (m_X e 1) hr c
    --> a : env (fun r R k => r_X e k 1 r R) i ≤ 1 * XR e r
    have b := env_le (m_X e (-1)) hr c
    --> b : env (fun r R k => r_X e k (-1) r R) i ≤ -1 * XR e r
    rw [neg_le_neg_iff, ← (by decide : Even 4).pow_abs (XR e r)]
    --> ⊢ |XR e r| ^ 4 ≤ max (-env (fun r R k => r_X e k 1 r R) i) (-env (fun r R k => r_X e k (-1) r R) i) ^ 4
    exact pow_le_pow_left₀ (abs_nonneg _) (abs_le'.2 ⟨le_max_of_le_right (by linarith), le_max_of_le_left (by linarith)⟩) 4
  --> h✝² : ¬j = 0;  h✝¹ : ¬j = 1;  h✝ : ¬e < 3  ⊢ 0 ≤ 0
  · rfl

end BB
end
end

-- Module Ana
section
noncomputable section
namespace BB
open QM Finset Numerics Real MeasureTheory

def HS (f : Space → ℝ) (v : ℝ) : Prop := Integrable f ∧ ∫ x, f x = v
def HL (f : Space → ℝ) (v : ℝ) : Prop := Integrable f ∧ v ≤ ∫ x, f x
section
variable {f g : Space → ℝ} {v w : ℝ} {ι : Type} {s : Finset ι} {φ : ι → Space → ℝ} {z : ι → ℝ}
theorem HS.add (a : HS f v) (b : HS g w) : HS (fun x => f x + g x) (v + w) := ⟨a.1.add b.1, by rw [integral_add a.1 b.1, a.2, b.2]⟩
theorem HS.sub (a : HS f v) (b : HS g w) : HS (fun x => f x - g x) (v - w) := ⟨a.1.sub b.1, by rw [integral_sub a.1 b.1, a.2, b.2]⟩
theorem HS.sm (a : HS f v) (c : ℝ) : HS (fun x => c * f x) (c * v) := ⟨a.1.const_mul c, by rw [integral_const_mul, a.2]⟩
theorem HS.sum (s : Finset ι) (a : ∀ i, HS (φ i) (z i)) : HS (fun x => ∑ i ∈ s, φ i x) (∑ i ∈ s, z i) :=
  ⟨integrable_finsetSum _ fun i _ => (a i).1, by rw [integral_finsetSum _ fun i _ => (a i).1]; /-> ⊢ ∑ i ∈ s, ∫ (a : Space), φ i a = ∑ i ∈ s, z i -/ exact sum_congr rfl fun i _ => (a i).2⟩
theorem HS.eq (a : HS f v) (e : ∀ x, g x = f x) (h : w = v) : HS g w := by rwa [funext e, h]
theorem HS.l (a : HS f v) : HL f v := ⟨a.1, a.2.ge⟩
theorem HL.add (a : HL f v) (b : HL g w) : HL (fun x => f x + g x) (v + w) := ⟨a.1.add b.1, by rw [integral_add a.1 b.1]; exact add_le_add a.2 b.2⟩
theorem HL.sm (a : HL f v) {c : ℝ} (h : 0 ≤ c) : HL (fun x => c * f x) (c * v) := ⟨a.1.const_mul c, by rw [integral_const_mul]; exact mul_le_mul_of_nonneg_left a.2 h⟩
theorem HL.sum (s : Finset ι) (a : ∀ i, HL (φ i) (z i)) : HL (fun x => ∑ i ∈ s, φ i x) (∑ i ∈ s, z i) :=
  ⟨integrable_finsetSum _ fun i _ => (a i).1, by rw [integral_finsetSum _ fun i _ => (a i).1]; /-> ⊢ ∑ i ∈ s, z i ≤ ∑ i ∈ s, ∫ (a : Space), φ i a -/ exact sum_le_sum fun i _ => (a i).2⟩
theorem ae_off : ∀ᵐ x : Space, ∀ e, 0 < ‖x - RN e‖ := ae_all_iff.2 fun e => (Measure.ae_ne volume (RN e)).mono fun _ h => norm_sub_pos_iff.2 h
theorem HL.le (a : HL f v) (b : HS g w) (h : ∀ x, (∀ e, 0 < ‖x - RN e‖) → f x ≤ g x) : v ≤ w :=
  a.2.trans ((integral_mono_ae a.1 b.1 (ae_off.mono h)).trans b.2.le)
end
theorem gwi {v : Space → ℝ} (hv : Weight v) (a b : V) : Integrable fun x => v x * gg a b x := by
  first | exact (hv.mul_rapid (gg_ra a b)).integrable | fun_prop
def WG (v : Space → ℝ) (hv : Weight v) : BF := .mk₂ ℝ (fun a b => (∫ x, v x * gg a b x) / 2)
  (fun a b t => by rw [← add_div, ← integral_add (gwi hv ..) (gwi hv ..)]; /-> ⊢ (∫ (x : Space), v x * gg (a + b) t x) / 2 = (∫ (a_1 : Space), v a_1 * gg a t a_1 + v a_1 * gg b t a_1) / 2 -/ simp only [gg, d_add, add_mul, sum_add_distrib, mul_add])
  (fun a b t => by rw [smul_eq_mul, ← mul_div_assoc, ← integral_const_mul]; congr 2; ext x; simp only [gg, d_smul, Fin.sum_univ_three]; /-> x : Space  ⊢ v x * (a * b.d 0 x * t.d 0 x + a * b.d 1 x * t.d 1 x + a * b.d 2 x * t.d 2 x) = a * (v x * (b.d 0 x * t.d 0 x + b.d 1 x * t.d 1 x + b.d 2 x * t.d 2 x)) -/ ring)
  (fun a b t => by rw [← add_div, ← integral_add (gwi hv ..) (gwi hv ..)]; /-> ⊢ (∫ (x : Space), v x * gg a (b + t) x) / 2 = (∫ (a_1 : Space), v a_1 * gg a b a_1 + v a_1 * gg a t a_1) / 2 -/ simp only [gg, d_add, sum_add_distrib, mul_add])
  (fun a b t => by rw [smul_eq_mul, ← mul_div_assoc, ← integral_const_mul]; congr 2; ext x; simp only [gg, d_smul, Fin.sum_univ_three]; /-> x : Space  ⊢ v x * (b.d 0 x * (a * t.d 0 x) + b.d 1 x * (a * t.d 1 x) + b.d 2 x * (a * t.d 2 x)) = a * (v x * (b.d 0 x * t.d 0 x + b.d 1 x * t.d 1 x + b.d 2 x * t.d 2 x)) -/ ring)
theorem hs0 {v} (hv : Weight v) (a b : V) : HS (fun x => v x * (a.f x * b.f x)) (BL (IW v hv) a b) := ⟨(a * b).wi hv, rfl⟩
theorem hs1 {v} (hv : Weight v) (a b : V) : HS (fun x => v x * gg a b x / 2) (WG v hv a b) := ⟨(gwi hv a b).div_const 2, integral_div ..⟩
theorem hsI (a b : V) : HS (fun x => a.f x * b.f x) (I (a * b)) := ⟨(a * b).int, rfl⟩
theorem hsA (κ) (a b : V) : HS (fun x => gg a b x / 2 + κ * (a.f x * b.f x)) (AL κ a b) :=
  HS.add (f := fun x => gg a b x / 2) ⟨(gg_int a b).div_const 2, integral_div ..⟩ ((hsI a b).sm κ)
theorem gg_nn (u : V) (x) : 0 ≤ gg u u x := sum_nonneg fun _ _ => mul_self_nonneg _
theorem hardyV (u : V) (R : Space) : HL (fun x => gg u u x / 2 + -(1 / 8) * (1 / ‖x - R‖ ^ 2) * (u.f x * u.f x)) 0 := by
  have w : Weight fun x : Space => -(1 / 8) * (1 / ‖x - R‖ ^ 2) := by fun_prop
  refine ⟨((gg_int u u).div_const 2).add ((u * u).wi w), ?_⟩
  --> ⊢ 0 ≤ ∫ (x : Space), (fun x => gg u u x / 2 + -(1 / 8) * (1 / ‖x - R‖ ^ 2) * (u.f x * u.f x)) x
  have := u.tr.le_form₁ (s := (∅ : Finset ℕ)) (u := fun _ _ => 0) (c := fun _ => 0) (e := 0) w (by simp) fun g hg => by
    --> g : Space → ℝ;  hg : Test g
    --> ⊢ (0 * ∫ (x : Space), g x ^ 2) - ∑ a ∈ ∅, 0 * (∫ (x : Space), 0 * g x) ^ 2 ≤ form₁ (fun x => -(1 / 8) * (1 / ‖x - R‖ ^ 2)) g g
    have h := hardy hg R
    --> h : ∫ (x : Space), 1 / ‖x - R‖ ^ 2 * g x ^ 2 ≤ 4 * ∫ (x : Space), gradSq g x
    have e : form₁ (fun x : Space => -(1 / 8) * (1 / ‖x - R‖ ^ 2)) g g = ∫ x, (1 / 2 * gradSq g x - 1 / 8 * (1 / ‖x - R‖ ^ 2 * g x ^ 2)) := by
      unfold form₁ gradSq; congr 1; ext x; simp only [Fin.sum_univ_three]; /-> x : Space  ⊢ pd (unit 0) g x * pd (unit 0) g x / 2 + pd (unit 1) g x * pd (unit 1) g x / 2 + pd (unit 2) g x * pd (unit 2) g x / 2 + -(1 / 8) * (1 / ‖x - R‖ ^ 2) * (g x * g x) = 1 / 2 * (pd (unit 0) g x ^ 2 + pd (unit 1) g x ^ 2 + pd (unit 2) g x ^ 2) - 1 / 8 * (1 / ‖x - R‖ ^ 2 * g x ^ 2) -/ ring
    rw [e, integral_sub (by fun_prop) (by fun_prop), integral_const_mul (1 / 2), integral_const_mul (1 / 8), sum_empty]
    --> ⊢ (0 * ∫ (x : Space), g x ^ 2) - 0 ≤ (1 / 2 * ∫ (a : Space), gradSq g a) - 1 / 8 * ∫ (a : Space), 1 / ‖a - R‖ ^ 2 * g a ^ 2
    generalize (∫ x, gradSq g x) = A at *; generalize (∫ x, 1 / ‖x - R‖ ^ 2 * g x ^ 2) = B at *; /-> A B : ℝ;  h : B ≤ 4 * A  ⊢ (0 * ∫ (x : Space), g x ^ 2) - 0 ≤ 1 / 2 * A - 1 / 8 * B -/ first | linarith only [h] | (trace_state; fail)
  --> this : (0 * ∫ (x : Space), u.f x ^ 2) - ∑ a ∈ ∅, 0 * (∫ (x : Space), 0 * u.f x) ^ 2 ≤ form₁ (fun x => -(1 / 8) * (1 / ‖x - R‖ ^ 2)) (fun x => u.f x) fun x => u.f x
  simpa only [zero_mul, sum_empty, sub_zero, form₁, gg, V.d, sum_div] using this
theorem lap (c) (v : V) : HS (fun x => gg (chi c) v x + XL c ‖x - RN c‖ * v.f x) 0 := by
  have p (u : V) (k : Fin 3) (a b : ℝ) : HS (fun x => (a * x k + b) * u.d k x + a * u.f x) 0 := ⟨by fun_prop, parts1 u k a b⟩
  refine (HS.sum (range nx) fun t => (HS.sum univ fun k : Fin 3 => p (EV (XG c t) * v) k (-2 * r_xa c t) (2 * (XG c t).p (k + 1))).sm (xc c t)).eq (fun x => ?_) (by simp)
  --> x : Space
  --> ⊢ … = ∑ i ∈ range nx, xc c i * ∑ i_1, ((-2 * r_xa c i * x.ofLp i_1 + 2 * (XG c i).p (↑i_1 + 1)) * (EV (XG c i) * v).d i_1 x + -2 * r_xa c i * (EV (XG c i) * v).f x)
  simp only [gg, chi, d_cb, XL, Fin.sum_univ_three, sum_mul, ← sum_add_distrib]
  refine sum_congr rfl fun t _ => ?_
  --> t : ℕ;  x✝ : t ∈ range nx  ⊢ (long)
  have e : exp (-r_xa c t * ‖x - RN c‖ ^ 2) = (EV (XG c t)).f x := (f_RG ..).symm
  have a : (XG c t).p 0 = r_xa c t := rfl
  have b (k : Fin 3) : (XG c t).p (k + 1) = r_xa c t * rn c k := by fin_cases k <;> rfl
  rw [e]; simp only [d_mul, f_mul, d_EV, a, b, RN, nsq_pt]; simp only [Fin.val_zero, Fin.val_one, Fin.val_two]; ring
theorem sl_G {a : ℝ} (h : 0 < a) (P) : Slow fun x => exp (-a * ‖x - pt P‖ ^ 2) := by simp only [← f_RG a h]; /-> ⊢ Slow fun x => (EV (RG a h P)).f x -/ fun_prop
theorem poin {a : ℝ} (h : 0 < a) (P) (w : V) : HL (fun x => exp (-a * ‖x - pt P‖ ^ 2) * gg w w x / 2 - a * (exp (-a * ‖x - pt P‖ ^ 2) * (w.f x * w.f x)))
    (-(a * √(a / π) ^ 3 * (∫ x, exp (-a * ‖x - pt P‖ ^ 2) * w.f x) ^ 2)) := by
  have s := (hs1 (sl_G h P).weight w w).sub ((hs0 (sl_G h P).weight w w).sm a)
  --> s : HS (fun x => rexp (-a * ‖x - pt P‖ ^ 2) * gg w w x / 2 - a * (rexp (-a * ‖x - pt P‖ ^ 2) * (w.f x * w.f x))) (((WG (fun x => rexp (-a * ‖x - pt P‖ ^ 2)) ⋯) w) w - a * ((BL (IW (fun x => rexp (-a * ‖x - pt P‖ ^ 2)) ⋯)) w) w)
  refine ⟨s.1, le_trans ?_ s.2.ge⟩
  --> ⊢ -… ≤ ((WG (fun x => rexp (-a * ‖x - pt P‖ ^ 2)) ⋯) w) w - a * ((BL (IW (fun x => rexp (-a * ‖x - pt P‖ ^ 2)) ⋯)) w) w
  have q := gaussian_poincare h (pt P) 1 w.tr
  --> q : (2 * a * ↑1 * ∫ (x : Space), rexp (-a * ‖x - pt P‖ ^ 2) * w.f x ^ 2) - ∑ m ∈ shellsBelow 1, 2 * a * (↑1 - ↑(m 0) - ↑(m 1) - ↑(m 2)) * (∫ (x : Space), oscillatorState (fun x => a) (pt P) m x * rexp (-(a / 2) * ‖x - pt P‖ ^ 2) * w.f x) ^ 2 ≤ ∫ (x : Space), rexp (-a * ‖x - pt P‖ ^ 2) * gradSq (fun x => w.f x) x
  have e (x : Space) : oscillatorState (fun _ => a) (pt P) ![0, 0, 0] x * exp (-(a / 2) * ‖x - pt P‖ ^ 2) * w.f x = √(√(a / π)) ^ 3 * (exp (-a * ‖x - pt P‖ ^ 2) * w.f x) := by
    have : exp (-a * ‖x - pt P‖ ^ 2) = exp (-(a / 2) * (x 0 - P 0) ^ 2) * exp (-(a / 2) * (x 1 - P 1) ^ 2) * exp (-(a / 2) * (x 2 - P 2) ^ 2) * exp (-(a / 2) * ‖x - pt P‖ ^ 2) := by
      simp only [← exp_add, nsq_pt]; congr 1; /-> ⊢ -a * ((x.ofLp 0 - P 0) ^ 2 + (x.ofLp 1 - P 1) ^ 2 + (x.ofLp 2 - P 2) ^ 2) = -(a / 2) * (x.ofLp 0 - P 0) ^ 2 + -(a / 2) * (x.ofLp 1 - P 1) ^ 2 + -(a / 2) * (x.ofLp 2 - P 2) ^ 2 + -(a / 2) * ((x.ofLp 0 - P 0) ^ 2 + (x.ofLp 1 - P 1) ^ 2 + (x.ofLp 2 - P 2) ^ 2) -/ ring
    rw [this]; generalize exp (-(a / 2) * ‖x - pt P‖ ^ 2) = z
    --> z : ℝ
    --> ⊢ … * z * w.f x = √√(a / π) ^ 3 * (rexp (-(a / 2) * (x.ofLp 0 - P 0) ^ 2) * rexp (-(a / 2) * (x.ofLp 1 - P 1) ^ 2) * rexp (-(a / 2) * (x.ofLp 2 - P 2) ^ 2) * z * w.f x)
    simp only [oscillatorState, oscillatorMode, Fin.prod_univ_three]; generalize √(a / π) = y
    --> y : ℝ  ⊢ (long)
    simp [pt]; /-> ⊢ √y * rexp (-(a / 2 * (x.ofLp 0 - P 0) ^ 2)) * (√y * rexp (-(a / 2 * (x.ofLp 1 - P 1) ^ 2))) * (√y * rexp (-(a / 2 * (x.ofLp 2 - P 2) ^ 2))) * z * w.f x = √y ^ 3 * (rexp (-(a / 2 * (x.ofLp 0 - P 0) ^ 2)) * rexp (-(a / 2 * (x.ofLp 1 - P 1) ^ 2)) * rexp (-(a / 2 * (x.ofLp 2 - P 2) ^ 2)) * z * w.f x) -/ ring
  --> e : ∀ (x : Space), oscillatorState (fun x => a) (pt P) ![0, 0, 0] x * rexp (-(a / 2) * ‖x - pt P‖ ^ 2) * w.f x = √√(a / π) ^ 3 * (rexp (-a * ‖x - pt P‖ ^ 2) * w.f x)
  rw [sum_shellsBelow] at q
  --> q : … - ∑ i ∈ range 1, ∑ j ∈ range (1 - i), ∑ k ∈ range (1 - i - j), 2 * a * (↑1 - ↑(![i, j, k] 0) - ↑(![i, j, k] 1) - ↑(![i, j, k] 2)) * (∫ (x : Space), oscillatorState (fun x => a) (pt P) ![i, j, k] x * rexp (-(a / 2) * ‖x - pt P‖ ^ 2) * w.f x) ^ 2 ≤ …
  simp only [sum_range_one, Nat.sub_zero, e, integral_const_mul, mul_pow] at q
  --> q : … - 2 * a * (↑1 - ↑(![0, 0, 0] 0) - ↑(![0, 0, 0] 1) - ↑(![0, 0, 0] 2)) * ((√√(a / π) ^ 3) ^ 2 * (∫ (a_1 : Space), rexp (-a * ‖a_1 - pt P‖ ^ 2) * w.f a_1) ^ 2) ≤ …
  rw [← pow_mul, mul_comm 3, pow_mul, sq_sqrt (sqrt_nonneg _)] at q
  --> q : … - … * (√(a / π) ^ 3 * …) ≤ …
  change _ ≤ (∫ x, exp (-a * ‖x - pt P‖ ^ 2) * gg w w x) / 2 - a * ∫ x, exp (-a * ‖x - pt P‖ ^ 2) * (w.f x * w.f x)
  --> ⊢ … ≤ (∫ (x : Space), rexp (-a * ‖x - pt P‖ ^ 2) * gg w w x) / 2 - a * ∫ (x : Space), rexp (-a * ‖x - pt P‖ ^ 2) * (w.f x * w.f x)
  simp only [gg, ← sq, V.d]
  --> ⊢ … ≤ (∫ (x : Space), rexp (-a * ‖x - pt P‖ ^ 2) * ∑ k, pd (unit k) w.f x ^ 2) / 2 - a * ∫ (x : Space), rexp (-a * ‖x - pt P‖ ^ 2) * w.f x ^ 2
  simp only [gradSq, Matrix.cons_val, Nat.cast_zero, Nat.cast_one, sub_zero] at q
  --> q : (2 * a * 1 * …) - 2 * a * 1 * … ≤ ∫ (x : Space), rexp (-a * ‖x - pt P‖ ^ 2) * ∑ k, pd (unit k) (fun x => w.f x) x ^ 2
  linarith

@[fun_prop] theorem sl_RF (f e) : Slow fun x => RF f ‖x - RN e‖ := by simp only [RF, RN, ← f_RG _ (ra_pos f _)]; /-> ⊢ Slow fun x => ∑ x_1 ∈ range (r_n f), r_c f x_1 * (EV (RG (r_a f x_1) ⋯ (rn e))).f x -/ fun_prop
@[fun_prop] theorem sl_VF : Slow fun x => VF x := by simp only [VF, RN, ← f_RG _ (ra_pos 24 _)]; /-> ⊢ Slow fun x => ∑ x_1 ∈ range (r_n 24), r_c 24 x_1 * (EV (RG (r_a 24 x_1) ⋯ (rn (r_o x_1)))).f x -/ fun_prop
def RO (e : ℕ) (r : ℝ) : ℝ := (r_eta e)⁻¹ * (r ^ 2 + r_r0 e)
def RW (e k : ℕ) (r : ℝ) : ℝ := if k = 0 then RO e r else if k = 1 then RO e r * RF e r else
  RF e r + (1 - 1 / r_lam e) * DF e r - (1 + 1 / r_lam e) * RF (12 + e) r - RO e r * RF e r ^ 2
def FW (k : ℕ) (x : Space) : ℝ := if k = 0 then r_t2⁻¹ else if k = 1 then r_t2⁻¹ * VF x else VF x - r_t2⁻¹ * VF x ^ 2
theorem RW_we (e k) : Weight fun x => RW e k ‖x - RN e‖ := by
  have a : Slow fun x => RO e ‖x - RN e‖ := by unfold RO; /-> ⊢ Slow fun x => (r_eta e)⁻¹ * (‖x - RN e‖ ^ 2 + r_r0 e) -/ fun_prop
  have b (f) := sl_RF f e
  --> b : ∀ (f : ℕ), Slow fun x => RF f ‖x - RN e‖
  have r : Slow fun x : Space => ‖x - RN e‖ ^ 2 := by fun_prop
  have d : Slow fun x => DF e ‖x - RN e‖ := (((b _).add (r.mul (b _))).add (.const _)).sub (b _)
  refine Slow.weight ?_
  --> ⊢ Slow fun x => RW e k ‖x - RN e‖
  unfold RW; split_ifs
  --> h✝ : k = 0  ⊢ Slow fun x => RO e ‖x - RN e‖
  exacts [a, a.mul (b e), (((b e).add ((Slow.const _).mul d)).sub ((Slow.const _).mul (b _))).sub (a.mul ((b e).pow 2))]
theorem FW_we (k) : Weight (FW k) := by refine Slow.weight ?_; unfold FW; /-> ⊢ Slow fun x => if k = 0 then r_t2⁻¹ else if k = 1 then r_t2⁻¹ * VF x else VF x - r_t2⁻¹ * VF x ^ 2 -/ split_ifs <;> fun_prop
def CH (e k : ℕ) : BF := if e < 6 then BL (IW _ (RW_we e k)) else WG _ (FW_we k)
theorem chan1 (v p q w : ℝ) {d n l o : ℝ} (hd : 0 ≤ d) (hn : 0 ≤ n) (hl : 0 < l) (ho : 0 < o) :
    (v + (1 - 1 / l) * d - (1 + 1 / l) * n - o * v ^ 2) * (p * p) + 2 * (o * v * (q * p)) - o * (q * q) + 2 * (q * w) +
      (v + (1 - l) * d - (1 + l) * n - o⁻¹) * w ^ 2 ≤ (v + d - n) * (p + w) ^ 2 := by
  have : 0 ≤ d * (p + l * w) ^ 2 / l + n * (p - l * w) ^ 2 / l + o * (v * p - q + w / o) ^ 2 := by positivity
  refine sub_nonneg.1 (this.trans_eq ?_); field_simp; /-> ⊢ (d * (p + l * w) ^ 2 + n * (p - l * w) ^ 2) * o + l * (o * (p * v - q) + w) ^ 2 = l * o * (v + d - n) * (p + w) ^ 2 - (o * (p * (p * (l * v + d * (l - 1) - n * (l + 1) - l * o * v ^ 2) + l * o * v * q * 2) - l * o * q ^ 2 + l * w * q * 2) + l * w ^ 2 * (o * (v + d * (1 - l) - n * (1 + l)) - 1)) -/ ring

variable (H : Rad.Facts)
include H
theorem stepA (u : V) {f v} (hf : HL f v) (h : ∀ x, (∀ e, 0 < ‖x - RN e‖) → f x ≤ (r_k0 + VF x) * gg u u x / 2 +
    (r_c0 + ∑ e ∈ range 6, (RF e ‖x - RN e‖ + DF e ‖x - RN e‖ - RF (12 + e) ‖x - RN e‖)) * u.f x ^ 2) :
    v + ∑ c ∈ range 3, (r_th c * AL (kp c) (chi c * u) (chi c * u) + (cpar c 2 + dH c) * I (chi c * u * (chi c * u))) ≤ h1 V1 u u := by
  have a := HS.sum (range 3) fun c => ((((hsA (kp c) (chi c * u) (chi c * u)).sm (r_th c)).add ((hsI (chi c * u) (chi c * u)).sm (cpar c 2 + dH c))).sub
    ((lap c (chi c * u * u)).sm (r_th c / 2))).eq (g := fun x => r_th c * XR c ‖x - RN c‖ ^ 2 * (gg u u x / 2) - XQ c ‖x - RN c‖ * u.f x ^ 2)
      (fun x => by simp only [XQ, r_xk, ← f_chi, gg, d_mul, f_mul, Fin.sum_univ_three]; ring) rfl
  --> a : HS (fun x => ∑ i ∈ range 3, (r_th i * XR i ‖x - RN i‖ ^ 2 * (gg u u x / 2) - XQ i ‖x - RN i‖ * u.f x ^ 2)) (∑ i ∈ range 3, (r_th i * ((AL (kp i)) (chi i * u)) (chi i * u) + (cpar i 2 + dH i) * I (chi i * u * (chi i * u)) - r_th i / 2 * 0))
  have b := HL.sum (range 6) fun e => (hardyV u (RN e)).sm (c := 8 * (r_he * zn e)) (mul_pos (by norm_num) (mul_pos (ps_pos _) (zn_pos e))).le
  --> b : HL (fun x => ∑ i ∈ range 6, 8 * (r_he * zn i) * (gg u u x / 2 + -(1 / 8) * (1 / ‖x - RN i‖ ^ 2) * (u.f x * u.f x))) (∑ i ∈ range 6, 8 * (r_he * zn i) * 0)
  refine le_trans (by simp) (((hf.add a.l).add b).le ((hsA 0 u u).add (hs0 V1_we u u)) fun x hx => ?_)
  --> x : Space;  hx : ∀ (e : ℕ), 0 < ‖x - RN e‖
  --> ⊢ f x + ∑ i ∈ range 3, (r_th i * XR i ‖x - RN i‖ ^ 2 * (gg u u x / 2) - XQ i ‖x - RN i‖ * u.f x ^ 2) + ∑ i ∈ range 6, 8 * (r_he * zn i) * (gg u u x / 2 + -(1 / 8) * (1 / ‖x - RN i‖ ^ 2) * (u.f x * u.f x)) ≤ gg u u x / 2 + 0 * (u.f x * u.f x) + V1 x * (u.f x * u.f x)
  have z : ∑ e ∈ range 6, 8 * (r_he * zn e) * (gg u u x / 2 + -(1 / 8) * (1 / ‖x - RN e‖ ^ 2) * (u.f x * u.f x)) =
      76 * r_he * gg u u x - (∑ e ∈ range 6, r_he * zn e * (1 / ‖x - RN e‖ ^ 2)) * u.f x ^ 2 := by simp [sum_range_succ, zn]; ring
  rw [z, sum_sub_distrib, ← sum_mul, ← sum_mul]
  --> ⊢ f x + ((∑ i ∈ range 3, r_th i * XR i ‖x - RN i‖ ^ 2) * (gg u u x / 2) - (∑ i ∈ range 3, XQ i ‖x - RN i‖) * u.f x ^ 2) + (76 * r_he * gg u u x - (∑ e ∈ range 6, r_he * zn e * (1 / ‖x - RN e‖ ^ 2)) * u.f x ^ 2) ≤ …
  linarith [h x hx, mul_le_mul_of_nonneg_right (V1_ge H hx) (sq_nonneg (u.f x)), mul_le_mul_of_nonneg_right (kin_ge H hx) (gg_nn u x)]
theorem stepB (p w : V) (q : ℕ → V) (n : ℕ) (a g : ℕ → ℝ) (P : ℕ → ℕ → ℝ) (ha : ∀ t, 0 < a t) (hg : ∀ t, 0 < g t)
    (p0 : ∀ x : Space, (∀ e, 0 < ‖x - RN e‖) → 0 ≤ r_c0 - r_tr * kp 3 + ∑ e ∈ range 6, PF e ‖x - RN e‖ + ∑ t ∈ range n, g t * a t * exp (-a t * ‖x - pt (P t)‖ ^ 2))
    (p1 : ∀ x : Space, (∀ e, 0 < ‖x - RN e‖) → 0 ≤ r_k0 - r_tr - r_t2 + ∑ e ∈ range 6, OF e ‖x - RN e‖ + ∑ t ∈ range n, -g t * exp (-a t * ‖x - pt (P t)‖ ^ 2)) :
    r_k0 * (AL 0 p p + 2 * AL 0 p w) + r_c0 * (I (p * p) + 2 * I (p * w)) + r_tr * AL (kp 3) w w +
      ∑ e ∈ range 7, (CH e 2 p p + 2 * CH e 1 (q e) p - CH e 0 (q e) (q e)) + 2 * ∑ e ∈ range 6, I (q e * w) + 2 * AL 0 (q 6) w -
      ∑ t ∈ range n, g t * (a t * √(a t / π) ^ 3 * (∫ x, exp (-a t * ‖x - pt (P t)‖ ^ 2) * w.f x) ^ 2) +
      ∑ c ∈ range 3, (r_th c * AL (kp c) (chi c * (p + w)) (chi c * (p + w)) + (cpar c 2 + dH c) * I (chi c * (p + w) * (chi c * (p + w)))) ≤ h1 V1 (p + w) (p + w) := by
  have A := ((((hsA 0 p p).add ((hsA 0 p w).sm 2)).sm r_k0).add (((hsI p p).add ((hsI p w).sm 2)).sm r_c0)).add ((hsA (kp 3) w w).sm r_tr)
  --> A : HS (fun x => r_k0 * (gg p p x / 2 + 0 * (p.f x * p.f x) + 2 * (gg p w x / 2 + 0 * (p.f x * w.f x))) + r_c0 * (p.f x * p.f x + 2 * (p.f x * w.f x)) + r_tr * (gg w w x / 2 + kp 3 * (w.f x * w.f x))) (r_k0 * (((AL 0) p) p + 2 * ((AL 0) p) w) + r_c0 * (I (p * p) + 2 * I (p * w)) + r_tr * ((AL (kp 3)) w) w)
  have B := HS.sum (range 6) fun e => (((hs0 (RW_we e 2) p p).add ((hs0 (RW_we e 1) (q e) p).sm 2)).sub (hs0 (RW_we e 0) (q e) (q e))).add ((hsI (q e) w).sm 2)
  --> B : HS (fun x => ∑ i ∈ range 6, (RW i 2 ‖x - RN i‖ * (p.f x * p.f x) + 2 * (RW i 1 ‖x - RN i‖ * ((q i).f x * p.f x)) - RW i 0 ‖x - RN i‖ * ((q i).f x * (q i).f x) + 2 * ((q i).f x * w.f x))) (∑ i ∈ range 6, (((BL (IW (fun x => RW i 2 ‖x - RN i‖) ⋯)) p) p + 2 * ((BL (IW (fun x => RW i 1 ‖x - RN i‖) ⋯)) (q i)) p - ((BL (IW (fun x => RW i 0 ‖x - RN i‖) ⋯)) (q i)) (q i) + 2 * I (q i * w)))
  have C := (((hs1 (FW_we 2) p p).add ((hs1 (FW_we 1) (q 6) p).sm 2)).sub (hs1 (FW_we 0) (q 6) (q 6))).add ((hsA 0 (q 6) w).sm 2)
  --> C : HS (fun x => FW 2 x * gg p p x / 2 + 2 * (FW 1 x * gg (q 6) p x / 2) - FW 0 x * gg (q 6) (q 6) x / 2 + 2 * (gg (q 6) w x / 2 + 0 * ((q 6).f x * w.f x))) (((WG (FW 2) ⋯) p) p + 2 * ((WG (FW 1) ⋯) (q 6)) p - ((WG (FW 0) ⋯) (q 6)) (q 6) + 2 * ((AL 0) (q 6)) w)
  have D := HL.sum (range n) fun t => (poin (ha t) (P t) w).sm (hg t).le
  --> D : HL (fun x => ∑ i ∈ range n, g i * (rexp (-a i * ‖x - pt (P i)‖ ^ 2) * gg w w x / 2 - a i * (rexp (-a i * ‖x - pt (P i)‖ ^ 2) * (w.f x * w.f x)))) (∑ i ∈ range n, g i * -(a i * √(a i / π) ^ 3 * (∫ (x : Space), rexp (-a i * ‖x - pt (P i)‖ ^ 2) * w.f x) ^ 2))
  refine le_trans (le_of_eq ?_) (stepA H (p + w) (((A.add B).add C).l.add D) fun x hx => ?_)
  · rw [sum_range_succ _ 6, sum_congr rfl fun e (he : e ∈ range 6) => (by simp only [CH, mem_range.1 he, if_true] : CH e 2 p p + 2 * CH e 1 (q e) p - CH e 0 (q e) (q e) =
      BL (IW _ (RW_we e 2)) p p + 2 * BL (IW _ (RW_we e 1)) (q e) p - BL (IW _ (RW_we e 0)) (q e) (q e))]
    simp only [CH, lt_self_iff_false, if_false, sum_add_distrib, ← mul_sum, mul_neg, sum_neg_distrib]; ring
  --> x : Space;  hx : ∀ (e : ℕ), 0 < ‖x - RN e‖  ⊢ (long)
  have b (e) (he : e ∈ range 6) : RW e 2 ‖x - RN e‖ * (p.f x * p.f x) + 2 * (RW e 1 ‖x - RN e‖ * ((q e).f x * p.f x)) - RW e 0 ‖x - RN e‖ * ((q e).f x * (q e).f x) + 2 * ((q e).f x * w.f x) +
      PF e ‖x - RN e‖ * w.f x ^ 2 ≤ (RF e ‖x - RN e‖ + DF e ‖x - RN e‖ - RF (12 + e) ‖x - RN e‖) * (p.f x + w.f x) ^ 2 := by
    have he := mem_range.1 he
    --> he : e < 6
    have := chan1 (RF e ‖x - RN e‖) (p.f x) ((q e).f x) (w.f x) (l := r_lam e) (o := RO e ‖x - RN e‖) (D_nn H he (hx e)) (N_nn H he ‖x - RN e‖) (ps_pos _)
      (mul_pos (inv_pos.2 (ps_pos _)) (add_pos_of_nonneg_of_pos (sq_nonneg _) (ps_pos _)))
    rwa [show (RO e ‖x - RN e‖)⁻¹ = r_eta e / (‖x - RN e‖ ^ 2 + r_r0 e) by rw [RO, mul_inv, inv_inv]; rfl] at this
  have b := sum_le_sum b
  --> b : ∑ i ∈ range 6, (RW i 2 ‖x - RN i‖ * (p.f x * p.f x) + 2 * (RW i 1 ‖x - RN i‖ * ((q i).f x * p.f x)) - RW i 0 ‖x - RN i‖ * ((q i).f x * (q i).f x) + 2 * ((q i).f x * w.f x) + PF i ‖x - RN i‖ * w.f x ^ 2) ≤ ∑ i ∈ range 6, (RF i ‖x - RN i‖ + DF i ‖x - RN i‖ - RF (12 + i) ‖x - RN i‖) * (p.f x + w.f x) ^ 2
  --> ⊢ (long)
  rw [sum_add_distrib, ← sum_mul, ← sum_mul] at b
  --> b : ∑ x_1 ∈ range 6, (RW x_1 2 ‖x - RN x_1‖ * (p.f x * p.f x) + 2 * (RW x_1 1 ‖x - RN x_1‖ * ((q x_1).f x * p.f x)) - RW x_1 0 ‖x - RN x_1‖ * ((q x_1).f x * (q x_1).f x) + 2 * ((q x_1).f x * w.f x)) + (∑ i ∈ range 6, PF i ‖x - RN i‖) * w.f x ^ 2 ≤ (∑ i ∈ range 6, …) * (p.f x + w.f x) ^ 2
  --> ⊢ (long)
  have c (k) := chan1 (VF x) (p.d k x) ((q 6).d k x) (w.d k x) (o := r_t2⁻¹) le_rfl le_rfl one_pos (inv_pos.2 (ps_pos _))
  --> c : ∀ (k : Fin 3), (VF x + (1 - 1 / 1) * 0 - (1 + 1 / 1) * 0 - r_t2⁻¹ * VF x ^ 2) * (p.d k x * p.d k x) + 2 * (r_t2⁻¹ * VF x * ((q 6).d k x * p.d k x)) - r_t2⁻¹ * ((q 6).d k x * (q 6).d k x) + 2 * ((q 6).d k x * w.d k x) + (VF x + (1 - 1) * 0 - (1 + 1) * 0 - r_t2⁻¹⁻¹) * w.d k x ^ 2 ≤ (VF x + 0 - 0) * (p.d k x + w.d k x) ^ 2
  --> ⊢ (long)
  rw [inv_inv] at c
  --> c : ∀ (k : Fin 3), … + (VF x + (1 - 1) * 0 - (1 + 1) * 0 - r_t2) * w.d k x ^ 2 ≤ …  ⊢ (long)
  have d : ∑ t ∈ range n, g t * (exp (-a t * ‖x - pt (P t)‖ ^ 2) * gg w w x / 2 - a t * (exp (-a t * ‖x - pt (P t)‖ ^ 2) * (w.f x * w.f x))) =
      (∑ t ∈ range n, -g t * exp (-a t * ‖x - pt (P t)‖ ^ 2)) * (-gg w w x / 2) - (∑ t ∈ range n, g t * a t * exp (-a t * ‖x - pt (P t)‖ ^ 2)) * w.f x ^ 2 := by
    rw [sum_mul, sum_mul, ← sum_sub_distrib]; /-> ⊢ … = ∑ x_1 ∈ range n, (-g x_1 * rexp (-a x_1 * ‖x - pt (P x_1)‖ ^ 2) * (-gg w w x / 2) - g x_1 * a x_1 * rexp (-a x_1 * ‖x - pt (P x_1)‖ ^ 2) * w.f x ^ 2) -/ exact sum_congr rfl fun _ _ => by ring
  have q0 := mul_nonneg (p0 x hx) (sq_nonneg (w.f x))
  --> q0 : 0 ≤ (r_c0 - r_tr * kp 3 + ∑ e ∈ range 6, PF e ‖x - RN e‖ + ∑ t ∈ range n, g t * a t * rexp (-a t * ‖x - pt (P t)‖ ^ 2)) * w.f x ^ 2
  --> ⊢ (long)
  have q1 := mul_nonneg (p1 x hx) (gg_nn w x)
  --> q1 : 0 ≤ (r_k0 - r_tr - r_t2 + ∑ e ∈ range 6, OF e ‖x - RN e‖ + ∑ t ∈ range n, -g t * rexp (-a t * ‖x - pt (P t)‖ ^ 2)) * gg w w x
  --> ⊢ (long)
  rw [← VF_eq 6 (by omega)] at q1
  --> q1 : 0 ≤ (r_k0 - r_tr - r_t2 + VF x + ∑ t ∈ range n, -g t * rexp (-a t * ‖x - pt (P t)‖ ^ 2)) * gg w w x
  --> ⊢ (long)
  rw [d]
  simp only [gg, Fin.sum_univ_three, d_add, f_add, FW, if_true, if_false, one_ne_zero, OfNat.ofNat_ne_zero, OfNat.ofNat_ne_one] at q1 ⊢
  --> q1 : 0 ≤ … * (w.d 0 x * w.d 0 x + w.d 1 x * w.d 1 x + w.d 2 x * w.d 2 x)  ⊢ (long)
  linear_combination b + (c 0 + c 1 + c 2) / 2 + q0 + q1 / 2

end BB
end
end

-- Module Chan
def Chan.Facts : Prop :=
  (∀ «y» : ℕ, «y» < (2 : ℕ) → (∀ «i» : ℕ, «i» < Numerics.«n_p» → (∀ «j» : ℕ, «j» < («i» + (1 : ℕ)) → ((Numerics.«n_cl» «y» «i» «j») < (Numerics.«n_cn» «y»))))) ∧
  (∀ «i» : ℕ, «i» < Numerics.«n_p» → (∀ «j» : ℕ, «j» < («i» + (1 : ℕ)) → (∀ «y» : ℕ, «y» < (2 : ℕ) → (∀ «k» : ℕ, «k» < (8 : ℕ) → ((Numerics.«n_v» «y» «k» (Numerics.«n_ci» «y» (0 : ℕ) (Numerics.«n_cl» «y» «i» «j»)) (Numerics.«n_ci» «y» (1 : ℕ) (Numerics.«n_cl» «y» «i» «j»))) = (Numerics.«n_v» «y» «k» «i» «j»)))))) ∧
  True
section
noncomputable section
namespace BB
open QM Finset Numerics Real MeasureTheory

theorem HS.ln {f : ℕ → Space → ℝ} {G : Space → ℝ} {z : ℕ → ℝ} (h : ∀ t, HS (fun x => f t x * G x) (z t)) (n) (c : ℕ → ℝ) :
    HS (fun x => (∑ t ∈ range n, c t * f t x) * G x) (∑ t ∈ range n, c t * z t) :=
  (HS.sum (range n) fun t => (h t).sm (c t)).eq (fun x => by simp only [sum_mul, mul_assoc]) rfl
theorem HS.sqr {f : ℕ → Space → ℝ} {G : Space → ℝ} {z : ℕ → ℕ → ℝ} (h : ∀ s t, HS (fun x => f t x * (f s x * G x)) (z s t)) (n) (c : ℕ → ℝ) :
    HS (fun x => (∑ t ∈ range n, c t * f t x) ^ 2 * G x) (∑ s ∈ range n, c s * (2 * (∑ t ∈ range s, c t * z s t) + c s * z s s)) := by
  refine (HS.sum (range n) fun s => (((HS.ln (h s) s c).sm 2).add ((h s s).sm (c s))).sm (c s)).eq (fun x => ?_) rfl
  --> x : Space
  --> ⊢ … = ∑ i ∈ range n, c i * (2 * ((∑ t ∈ range i, c t * f t x) * (f i x * G x)) + c i * (f i x * (f i x * G x)))
  induction n with
  --> ⊢ (∑ t ∈ range 0, c t * f t x) ^ 2 * G x = ∑ i ∈ range 0, …
  | zero => simp
  --> ih : (∑ t ∈ range n, c t * f t x) ^ 2 * G x = ∑ i ∈ range n, c i * (2 * ((∑ t ∈ range i, c t * f t x) * (f i x * G x)) + c i * (f i x * (f i x * G x)))
  --> ⊢ (∑ t ∈ range (n + 1), c t * f t x) ^ 2 * G x = ∑ i ∈ range (n + 1), …
  | succ n ih => rw [sum_range_succ, sum_range_succ, ← ih]; /-> ⊢ (∑ x_1 ∈ range n, c x_1 * f x_1 x + c n * f n x) ^ 2 * G x = (∑ t ∈ range n, c t * f t x) ^ 2 * G x + c n * (2 * ((∑ t ∈ range n, c t * f t x) * (f n x * G x)) + c n * (f n x * (f n x * G x))) -/ ring
theorem rt3 {D : ℝ} (h : 0 < D) : √(π / D) ^ 3 = P3 * (1 / D * √(1 / D)) := by
  have e : P3 = √π ^ 3 := rfl
  have := sq_sqrt (one_div_pos.2 h).le
  --> this : √(1 / D) ^ 2 = 1 / D
  rw [div_eq_mul_one_div π, sqrt_mul pi_pos.le, e]; /-> ⊢ (√π * √(1 / D)) ^ 3 = √π ^ 3 * (1 / D * √(1 / D)) -/ linear_combination √π ^ 3 * √(1 / D) * this
def G5 (a : ℝ) (h : 0 < a) (b c d e : ℝ) : GP := ⟨fun k => if k = 0 then a else if k = 1 then b else if k = 2 then c else if k = 3 then d else e, h⟩
theorem G5_p (a h b c d e) : (G5 a h b c d e).p 0 = a ∧ (G5 a h b c d e).p 1 = b ∧ (G5 a h b c d e).p 2 = c ∧ (G5 a h b c d e).p 3 = d ∧ (G5 a h b c d e).p 4 = e :=
  ⟨rfl, rfl, rfl, rfl, rfl⟩
theorem rbase {D : ℝ} (h : 0 < D) (b1 b2 b3 al be : ℝ) (R : Space) :
    HS (fun x => (al * ‖x - R‖ ^ 2 + be) * E (G5 D h b1 b2 b3 0).p (x - R)) (P3 * n_b D (b1 ^ 2 + b2 ^ 2 + b3 ^ 2) al be) := by
  have a : HS (fun x : Space => (al * ‖x‖ ^ 2 + be) * E (G5 D h b1 b2 b3 0).p x) (P3 * n_b D (b1 ^ 2 + b2 ^ 2 + b3 ^ 2) al be) := by
    refine ⟨(EV (G5 D h b1 b2 b3 0)).wi (Slow.weight (by fun_prop)), ?_⟩
    --> ⊢ ∫ (x : Space), … x = P3 * …
    have := BB.moment (G5 D h b1 b2 b3 0) al 0 0 0 be
    simp only [zero_mul, add_zero, mul_zero, OV, ov, G5_p, rt3 h] at this
    --> this : ∫ (x : Space), (al * (x.ofLp 0 ^ 2 + x.ofLp 1 ^ 2 + x.ofLp 2 ^ 2) + be) * E (G5 D h b1 b2 b3 0).p x = (be + al * (3 / 2 + (b1 ^ 2 + b2 ^ 2 + b3 ^ 2) / D) / D) * (rexp ((b1 ^ 2 + b2 ^ 2 + b3 ^ 2) / D) * (P3 * (1 / D * √(1 / D))))
    simp only [EuclideanSpace.real_norm_sq_eq, Fin.sum_univ_three, this, n_b, n_b1]; norm_num; /-> ⊢ (be + al * (3 / 2 + (b1 ^ 2 + b2 ^ 2 + b3 ^ 2) / D) / D) * (rexp ((b1 ^ 2 + b2 ^ 2 + b3 ^ 2) / D) * (P3 * (D⁻¹ * (√D)⁻¹))) = P3 * (rexp ((b1 ^ 2 + b2 ^ 2 + b3 ^ 2) / D) * (be + al * (3 / 2 + (b1 ^ 2 + b2 ^ 2 + b3 ^ 2) / D) * D⁻¹) * (D⁻¹ * (√D)⁻¹)) -/ ring
  exact ⟨a.1.comp_sub_right R, (integral_sub_right_eq_self (fun x : Space => (al * ‖x‖ ^ 2 + be) * E (G5 D h b1 b2 b3 0).p x) R).trans a.2⟩
theorem W_hs {r G : Space → ℝ} {D b : ℝ} (B : ∀ al be a, 0 ≤ a → HS (fun x => exp (-a * r x ^ 2) * ((al * r x ^ 2 + be) * G x)) (n_b (D + a) b al be)) (e w) :
    HS (fun x => RW e w (r x) * G x) (n_W e w D b) := by
  have Z (al be) : HS (fun x => (al * r x ^ 2 + be) * G x) (n_b D b al be) := by simpa using B al be 0 le_rfl
  have L (f al be) : HS (fun x => RF f (r x) * ((al * r x ^ 2 + be) * G x)) (n_L f D b al be) := HS.ln (fun t => B al be _ (ra_pos f t).le) _ _
  have Q (f al be) : HS (fun x => RF f (r x) ^ 2 * ((al * r x ^ 2 + be) * G x)) (n_Q f D b al be) :=
    HS.sqr (f := fun t x => exp (-r_a f t * r x ^ 2)) (z := fun s t => n_b (D + (r_a f s + r_a f t)) b al be)
      (fun s t => (B al be _ (add_pos (ra_pos f s) (ra_pos f t)).le).eq (fun x => by rw [neg_add, add_mul (-_), exp_add]; ring) rfl) _ _
  unfold RW n_W RO DF; split_ifs
  --> h✝ : w = 0  ⊢ HS (fun x => (r_eta e)⁻¹ * (r x ^ 2 + r_r0 e) * G x) (n_b D b 1 (r_r0 e) / r_eta e)
  · exact ((Z 1 (r_r0 e)).sm (r_eta e)⁻¹).eq (fun x => by ring) (by ring)
  --> h✝¹ : ¬w = 0;  h✝ : w = 1
  --> ⊢ HS (fun x => (r_eta e)⁻¹ * (r x ^ 2 + r_r0 e) * RF e (r x) * G x) (n_L e D b 1 (r_r0 e) / r_eta e)
  · exact ((L e 1 (r_r0 e)).sm (r_eta e)⁻¹).eq (fun x => by ring) (by ring)
  --> h✝¹ : ¬w = 0;  h✝ : ¬w = 1
  --> ⊢ HS (fun x => (RF e (r x) + (1 - 1 / r_lam e) * (RF (6 + e) (r x) + r x ^ 2 * RF (18 + e) (r x) + r_co - RF e (r x)) - (1 + 1 / r_lam e) * RF (12 + e) (r x) - (r_eta e)⁻¹ * (r x ^ 2 + r_r0 e) * RF e (r x) ^ 2) * G x) (n_L e D b 0 1 / r_lam e + (1 - 1 / r_lam e) * (n_L (6 + e) D b 0 1 + n_L (18 + e) D b 1 0 + n_b D b 0 r_co) - (1 + 1 / r_lam e) * n_L (12 + e) D b 0 1 - n_Q e D b 1 (r_r0 e) / r_eta e)
  · exact (((((L e 0 1).sm (1 / r_lam e)).add ((((L (6 + e) 0 1).add (L (18 + e) 1 0)).add (Z 0 r_co)).sm (1 - 1 / r_lam e))).sub
      ((L (12 + e) 0 1).sm (1 + 1 / r_lam e))).sub ((Q e 1 (r_r0 e)).sm (r_eta e)⁻¹)).eq (fun x => by ring) (by ring)
theorem F_hs {G : Space → ℝ} {v0 v1 v2 v3 v4 v5 v6 : ℝ}
    (B : ∀ a b c, 0 ≤ a → HS (fun x => exp (-a * (x 0 ^ 2 + x 1 ^ 2 + x 2 ^ 2) + 2 * b * x 2 + c) * G x) (n_k v0 v1 v2 v3 v4 v5 v6 a b c)) (w) :
    HS (fun x => FW w x * G x) (n_F w v0 v1 v2 v3 v4 v5 v6) := by
  have e (t) (x : Space) : -r_a 24 t * ‖x - RN (r_o t)‖ ^ 2 = -n_q t 0 * (x 0 ^ 2 + x 1 ^ 2 + x 2 ^ 2) + 2 * n_q t 1 * x 2 + n_q t 2 := by
    have := ro_lt t
    --> this : r_o t < 3
    have a : rn (r_o t) 0 = 0 := by norm_num [rn]
    have b : rn (r_o t) 1 = 0 := by norm_num [rn, show r_o t ≠ 3 by omega, show r_o t ≠ 4 by omega]
    rw [RN, nsq_pt, a, b]; simp [n_q]; /-> ⊢ -(r_a 24 t * (x.ofLp 0 ^ 2 + x.ofLp 1 ^ 2 + (x.ofLp 2 - rn (r_o t) 2) ^ 2)) = -(r_a 24 t * …) + 2 * (r_a 24 t * rn (r_o t) 2) * x.ofLp 2 + -(r_a 24 t * rn (r_o t) 2 ^ 2) -/ ring
  have Z : HS G (n_k v0 v1 v2 v3 v4 v5 v6 0 0 0) := by simpa using B 0 0 0 le_rfl
  have L : HS (fun x => VF x * G x) (n_FL v0 v1 v2 v3 v4 v5 v6) := by
    simp only [VF, e]; /-> ⊢ HS (fun x => (∑ x_1 ∈ range (r_n 24), r_c 24 x_1 * rexp (-n_q x_1 0 * (x.ofLp 0 ^ 2 + x.ofLp 1 ^ 2 + x.ofLp 2 ^ 2) + 2 * n_q x_1 1 * x.ofLp 2 + n_q x_1 2)) * G x) (n_FL v0 v1 v2 v3 v4 v5 v6) -/ exact HS.ln (fun t => B (n_q t 0) (n_q t 1) (n_q t 2) (ra_pos 24 t).le) _ _
  have Q : HS (fun x => VF x ^ 2 * G x) (n_FQ v0 v1 v2 v3 v4 v5 v6) :=
    HS.sqr (f := fun t x => exp (-r_a 24 t * ‖x - RN (r_o t)‖ ^ 2)) (z := fun s t => n_k v0 v1 v2 v3 v4 v5 v6 (n_q s 0 + n_q t 0) (n_q s 1 + n_q t 1) (n_q s 2 + n_q t 2))
      (fun s t => (B (n_q s 0 + n_q t 0) (n_q s 1 + n_q t 1) (n_q s 2 + n_q t 2) (add_pos (ra_pos 24 s) (ra_pos 24 t)).le).eq
        (fun x => by rw [e, e, ← mul_assoc, ← exp_add]; congr 2; ring) rfl) _ _
  unfold FW n_F; split_ifs
  --> h✝ : w = 0  ⊢ HS (fun x => r_t2⁻¹ * G x) (n_k v0 v1 v2 v3 v4 v5 v6 0 0 0 / r_t2)
  · exact (Z.sm r_t2⁻¹).eq (fun x => by ring) (by ring)
  --> h✝¹ : ¬w = 0;  h✝ : w = 1  ⊢ HS (fun x => r_t2⁻¹ * VF x * G x) (n_FL v0 v1 v2 v3 v4 v5 v6 / r_t2)
  · exact (L.sm r_t2⁻¹).eq (fun x => by ring) (by ring)
  --> h✝¹ : ¬w = 0;  h✝ : ¬w = 1
  --> ⊢ HS (fun x => (VF x - r_t2⁻¹ * VF x ^ 2) * G x) (n_FL v0 v1 v2 v3 v4 v5 v6 - n_FQ v0 v1 v2 v3 v4 v5 v6 / r_t2)
  · exact (L.sub (Q.sm r_t2⁻¹)).eq (fun x => by ring) (by ring)
def ph (i : ℕ) : V := EV (GG (n_i i))
def pp (c : ℕ → ℝ) : V := cb n_p c ph
theorem U_eq (e w i j) : CH e w (ph i) (ph j) = n_P e i j * n_U e w i j := by
  have p3 : 0 < P3 := pow_pos (sqrt_pos.2 pi_pos) 3
  have hD : 0 < n_g i 0 + n_g j 0 := add_pos (GG _).pos (GG _).pos
  have v (y) : n_v y 0 i j = n_g i 0 ∧ n_v y 1 i j = n_g j 0 ∧ n_v y 2 i j = n_g i 3 ∧ n_v y 3 i j = n_g j 3 ∧ n_v y 4 i j = n_d i i ∧
    n_v y 5 i j = n_d j j ∧ n_v y 6 i j = n_d i j := ⟨rfl, rfl, rfl, rfl, rfl, rfl, rfl⟩
  simp only [CH, n_P, n_U, n_V, v]; split_ifs
  --> h✝ : e < 6
  --> ⊢ ((BL (IW (fun x => RW e w ‖x - RN e‖) ⋯)) (ph i)) (ph j) = P3 * rexp (n_g i 4 + n_g j 4 + (2 * ((n_g i 2 + n_g j 2) * rn e 1 + (n_g i 3 + n_g j 3) * rn e 2) - (n_g i 0 + n_g j 0) * (rn e 1 ^ 2 + rn e 2 ^ 2))) * n_W e w (n_g i 0 + n_g j 0) (n_d i i + n_d j j + 2 * n_d i j + (n_g i 3 + n_g j 3 - (n_g i 0 + n_g j 0) * rn e 2) ^ 2 + (n_g i 0 + n_g j 0) * rn e 1 * ((n_g i 0 + n_g j 0) * rn e 1 - 2 * n_v (n_y e) 7 i j))
  · have r0 : rn e 0 = 0 := by norm_num [rn]
    have r1 : rn e 1 * n_v (n_y e) 7 i j = rn e 1 * (n_g i 2 + n_g j 2) := by
      by_cases a : e = 3
      --> a : e = 3
      · subst a; /-> h✝ : 3 < 6;  r0 : rn 3 0 = 0  ⊢ rn 3 1 * n_v (n_y 3) 7 i j = rn 3 1 * (n_g i 2 + n_g j 2) -/ rfl
      --> a : ¬e = 3
      by_cases b : e = 4
      --> b : e = 4
      · subst b; /-> h✝ : 4 < 6;  r0 : rn 4 0 = 0;  a : ¬4 = 3  ⊢ rn 4 1 * n_v (n_y 4) 7 i j = rn 4 1 * (n_g i 2 + n_g j 2) -/ rfl
      --> b : ¬e = 4
      norm_num [rn, a, b]
    generalize hd : n_g i 0 + n_g j 0 = D at *
    --> D : ℝ;  hd : n_g i 0 + n_g j 0 = D;  hD : 0 < D
    --> ⊢ … = P3 * rexp (n_g i 4 + n_g j 4 + (… - D * (rn e 1 ^ 2 + rn e 2 ^ 2))) * n_W e w D (n_d i i + n_d j j + 2 * n_d i j + (n_g i 3 + n_g j 3 - D * rn e 2) ^ 2 + D * rn e 1 * (D * rn e 1 - 2 * n_v (n_y e) 7 i j))
    let b (k) := n_g i (k + 1) + n_g j (k + 1) - D * rn e k
    have := W_hs (r := fun x => ‖x - RN e‖) (G := fun x => P3⁻¹ * E (G5 D hD (b 0) (b 1) (b 2) 0).p (x - RN e)) (D := D) (b := b 0 ^ 2 + b 1 ^ 2 + b 2 ^ 2)
      (fun al be a ha => ((rbase (add_pos_of_pos_of_nonneg hD ha) (b 0) (b 1) (b 2) al be (RN e)).sm P3⁻¹).eq (fun x => by
        --> al be a : ℝ;  ha : 0 ≤ a;  x : Space
        --> ⊢ rexp (-a * ‖x - RN e‖ ^ 2) * ((al * ‖x - RN e‖ ^ 2 + be) * (P3⁻¹ * E (G5 D hD (b 0) (b 1) (b 2) 0).p (x - RN e))) = P3⁻¹ * ((al * ‖x - RN e‖ ^ 2 + be) * E (G5 (D + a) ⋯ (b 0) (b 1) (b 2) 0).p (x - RN e))
        generalize x - RN e = y
        --> y : Space
        --> ⊢ rexp (-a * ‖y‖ ^ 2) * ((al * ‖y‖ ^ 2 + be) * (P3⁻¹ * E (G5 D hD (b 0) (b 1) (b 2) 0).p y)) = P3⁻¹ * ((al * ‖y‖ ^ 2 + be) * E … y)
        have : E (G5 _ (add_pos_of_pos_of_nonneg hD ha) (b 0) (b 1) (b 2) 0).p y = exp (-a * ‖y‖ ^ 2) * E (G5 D hD (b 0) (b 1) (b 2) 0).p y := by
          simp only [E, G5_p, EuclideanSpace.real_norm_sq_eq, Fin.sum_univ_three, ← exp_add]; congr 1; /-> ⊢ -(D + a) * (y.ofLp 0 ^ 2 + y.ofLp 1 ^ 2 + y.ofLp 2 ^ 2) + 2 * (b 0 * y.ofLp 0 + b 1 * y.ofLp 1 + b 2 * y.ofLp 2) + 0 = -a * (y.ofLp 0 ^ 2 + y.ofLp 1 ^ 2 + y.ofLp 2 ^ 2) + (-D * (y.ofLp 0 ^ 2 + y.ofLp 1 ^ 2 + y.ofLp 2 ^ 2) + 2 * (b 0 * y.ofLp 0 + b 1 * y.ofLp 1 + b 2 * y.ofLp 2) + 0) -/ ring
        --> this : E (G5 (D + a) ⋯ (b 0) (b 1) (b 2) 0).p y = rexp (-a * ‖y‖ ^ 2) * E (G5 D hD (b 0) (b 1) (b 2) 0).p y
        rw [this]; ring) (by field_simp)) e w
    --> this : HS (fun x => RW e w ‖x - RN e‖ * (P3⁻¹ * E (G5 D hD (b 0) (b 1) (b 2) 0).p (x - RN e))) (n_W e w D (b 0 ^ 2 + b 1 ^ 2 + b 2 ^ 2))
    refine ((this.sm (P3 * exp (n_g i 4 + n_g j 4 + (2 * ((n_g i 2 + n_g j 2) * rn e 1 + (n_g i 3 + n_g j 3) * rn e 2) - D * (rn e 1 ^ 2 + rn e 2 ^ 2))))).eq
      (g := fun x => RW e w ‖x - RN e‖ * (E (n_g i) x * E (n_g j) x)) (fun x => ?_) ?_).2
    --> x : Space
    --> ⊢ RW e w ‖x - RN e‖ * (E (n_g i) x * E (n_g j) x) = … * (RW e w ‖x - RN e‖ * (P3⁻¹ * E (G5 D hD (b 0) (b 1) (b 2) 0).p (x - RN e)))
    · rw [mul_left_comm (P3 * _), mul_mul_mul_comm P3, mul_inv_cancel₀ p3.ne', one_mul]; simp only [E, G5_p, ← exp_add]; congr 2
      simp [RN, pt, b, r0, ← hd]; ring
    --> ⊢ … = P3 * rexp (n_g i 4 + n_g j 4 + (2 * ((n_g i 2 + n_g j 2) * rn e 1 + (n_g i 3 + n_g j 3) * rn e 2) - D * (rn e 1 ^ 2 + rn e 2 ^ 2))) * n_W e w D (b 0 ^ 2 + b 1 ^ 2 + b 2 ^ 2)
    · congr 2; simp only [b, n_d, r0]; /-> ⊢ n_g i 1 * n_g i 1 + n_g i 2 * n_g i 2 + (n_g j 1 * n_g j 1 + n_g j 2 * n_g j 2) + 2 * (n_g i 1 * n_g j 1 + n_g i 2 * n_g j 2) + … + … = (n_g i (0 + 1) + n_g j (0 + 1) - D * 0) ^ 2 + (n_g i (1 + 1) + n_g j (1 + 1) - D * rn e 1) ^ 2 + (n_g i (2 + 1) + n_g j (2 + 1) - D * rn e 2) ^ 2 -/ linear_combination (-2 * D) * r1
  --> h✝ : ¬e < 6
  --> ⊢ ((WG (FW w) ⋯) (ph i)) (ph j) = P3 * rexp (n_g i 4 + n_g j 4 + 0) * n_F w (n_g i 0) (n_g j 0) (n_g i 3) (n_g j 3) (n_d i i) (n_d j j) (n_d i j)
  · have := F_hs (G := fun x => (P3 * exp (n_g i 4 + n_g j 4))⁻¹ * (gg (ph i) (ph j) x / 2)) (v0 := n_g i 0) (v1 := n_g j 0) (v2 := n_g i 3) (v3 := n_g j 3)
      (v4 := n_d i i) (v5 := n_d j j) (v6 := n_d i j) (fun a b c ha => by
        --> a b c : ℝ;  ha : 0 ≤ a
        --> ⊢ HS (fun x => rexp (-a * (x.ofLp 0 ^ 2 + x.ofLp 1 ^ 2 + x.ofLp 2 ^ 2) + 2 * b * x.ofLp 2 + c) * ((P3 * rexp (n_g i 4 + n_g j 4))⁻¹ * (gg (ph i) (ph j) x / 2))) (n_k (n_g i 0) (n_g j 0) (n_g i 3) (n_g j 3) (n_d i i) (n_d j j) (n_d i j) a b c)
        have hs := add_pos_of_pos_of_nonneg hD ha
        --> hs : 0 < n_g i 0 + n_g j 0 + a
        let s := G5 _ hs (n_g i 1 + n_g j 1) (n_g i 2 + n_g j 2) (n_g i 3 + n_g j 3 + b) (n_g i 4 + n_g j 4 + c)
        have gp (i) : (GG (n_i i)).p = n_g i := rfl
        have e (x : Space) : exp (-a * (x 0 ^ 2 + x 1 ^ 2 + x 2 ^ 2) + 2 * b * x 2 + c) * (E (n_g i) x * E (n_g j) x) = E s.p x := by
          simp only [E, s, G5_p, ← exp_add]; congr 1; ring
        have h : HS (fun x => exp (-a * (x 0 ^ 2 + x 1 ^ 2 + x 2 ^ 2) + 2 * b * x 2 + c) * gg (ph i) (ph j) x / 2) (KIN (n_g i) (n_g j) s.p) := by
          refine ⟨Integrable.div_const ?_ 2, (integral_div ..).trans (BB.flux (GG (n_i i)) (GG (n_i j)) s _ e)⟩
          --> ⊢ Integrable (fun x => …) volume
          refine ((EV s).wi (v := fun x : Space => ∑ k : Fin 3, 4 * (n_g i (k + 1) - n_g i 0 * x k) * (n_g j (k + 1) - n_g j 0 * x k)) (Slow.weight (by fun_prop))).congr (.of_forall fun x => ?_)
          --> x : Space
          --> ⊢ (fun y => (∑ k, 4 * (n_g i (↑k + 1) - n_g i 0 * y.ofLp k) * (n_g j (↑k + 1) - n_g j 0 * y.ofLp k)) * (EV s).f y) x = … x
          simp only [gg, ph, d_EV, f_EV, ← e, gp, Fin.sum_univ_three]; ring
        refine (h.sm (P3 * exp (n_g i 4 + n_g j 4))⁻¹).eq (fun x => by ring) ?_
        --> ⊢ n_k (n_g i 0) (n_g j 0) (n_g i 3) (n_g j 3) (n_d i i) (n_d j j) (n_d i j) a b c = (P3 * rexp (n_g i 4 + n_g j 4))⁻¹ * KIN (n_g i) (n_g j) s.p
        rw [eq_inv_mul_iff_mul_eq₀ (by positivity)]
        --> ⊢ P3 * rexp (n_g i 4 + n_g j 4) * … = KIN (n_g i) (n_g j) s.p
        simp only [KIN, Numerics.kin, ov, s, G5_p, rt3 hs, n_k, n_k2, n_k1]
        generalize n_g i 0 + n_g j 0 + a = D
        --> D : ℝ  ⊢ (long)
        rw [show exp (((n_g i 1 + n_g j 1) ^ 2 + (n_g i 2 + n_g j 2) ^ 2 + (n_g i 3 + n_g j 3 + b) ^ 2) / D + (n_g i 4 + n_g j 4 + c)) =
          exp (n_g i 4 + n_g j 4) * exp ((n_d i i + n_d j j + 2 * n_d i j + (n_g i 3 + n_g j 3 + b) * (n_g i 3 + n_g j 3 + b)) * (1 / D) + c) by
            rw [← exp_add]; congr 1; simp only [n_d]; /-> ⊢ … + (n_g i 4 + n_g j 4 + c) = n_g i 4 + n_g j 4 + ((n_g i 1 * n_g i 1 + n_g i 2 * n_g i 2 + (n_g j 1 * n_g j 1 + n_g j 2 * n_g j 2) + 2 * (n_g i 1 * n_g j 1 + n_g i 2 * n_g j 2) + …) * (1 / D) + c) -/ ring]
        generalize exp (_ * (1 / D) + c) = X
        --> X : ℝ  ⊢ (long)
        simp only [n_d]; ring) w
    --> this : HS (fun x => FW w x * ((P3 * rexp (n_g i 4 + n_g j 4))⁻¹ * (gg (ph i) (ph j) x / 2))) (n_F w (n_g i 0) (n_g j 0) (n_g i 3) (n_g j 3) (n_d i i) (n_d j j) (n_d i j))
    exact (hs1 (FW_we w) (ph i) (ph j)).2.symm.trans ((this.sm (P3 * exp (n_g i 4 + n_g j 4))).eq (fun x => by field_simp) (by simp)).2
theorem CH_symm (e w a b) : CH e w a b = CH e w b a := by
  unfold CH; split_ifs
  --> h✝ : e < 6
  --> ⊢ ((BL (IW (fun x => RW e w ‖x - RN e‖) ⋯)) a) b = ((BL (IW (fun x => RW e w ‖x - RN e‖) ⋯)) b) a
  · simp only [BL_eq, mul_comm]
  --> h✝ : ¬e < 6  ⊢ ((WG (FW w) ⋯) a) b = ((WG (FW w) ⋯) b) a
  · rw [← (hs1 _ a b).2, ← (hs1 _ b a).2]; /-> ⊢ ∫ (x : Space), (fun x => FW w x * gg a b x / 2) x = ∫ (x : Space), (fun x => FW w x * gg b a x / 2) x -/ simp only [gg, mul_comm]
theorem R_eq (F : Chan.Facts) (e w) (i) (hi : i < n_p) (j) (hj : j < n_p) : n_R e w i j = CH e w (ph i) (ph j) := by
  have hy : n_y e < 2 := by unfold n_y; /-> ⊢ (if e = 3 then 1 else if e = 4 then 1 else 0) < 2 -/ split_ifs <;> omega
  have (i j) (hi : i < n_p) (hj : j < i + 1) : n_R0 e w i j = CH e w (ph i) (ph j) := by
    rw [U_eq, n_R0, n_X, if_pos (F.1 _ hy i hi j hj)]
    --> ⊢ n_P e i j * n_U e w (n_ci (n_y e) 0 (n_cl (n_y e) i j)) (n_ci (n_y e) 1 (n_cl (n_y e) i j)) = n_P e i j * n_U e w i j
    simp only [n_U, F.2.1 i hi j hj _ hy, Nat.reduceLT]
  unfold n_R; split_ifs
  --> h✝ : j ≤ i  ⊢ n_R0 e w i j = ((CH e w) (ph i)) (ph j)
  · exact this i j hi (by omega)
  --> h✝ : ¬j ≤ i  ⊢ n_R0 e w j i = ((CH e w) (ph i)) (ph j)
  · rw [CH_symm]; /-> ⊢ n_R0 e w j i = ((CH e w) (ph j)) (ph i) -/ exact this j i hj (by omega)
theorem bil_pp (B : BF) {A} (h : ∀ i < n_p, ∀ j < n_p, A i j = B (ph i) (ph j)) (c d) : bil n_p n_p A c d = B (pp c) (pp d) := by
  rw [bil_congr h, pp, pp, map_cb2, bil_nest]
theorem AL_G (g h : GP) : AL 0 (EV g) (EV h) = KIN g.p h.p (g + h).p := by
  rw [← BB.flux g h (g + h) (fun _ => 1) fun x => (one_mul _).trans (E_add ..).symm, AL_eq]; /-> ⊢ (∫ (x : Space), gg (EV g) (EV h) x) / 2 + 0 * ∫ (x : Space), (EV g).f x * (EV h).f x = (∫ (x : Space), 1 * gg (EV g) (EV h) x) / 2 -/ simp
theorem AL_k (κ a b) : AL κ a b = AL 0 a b + κ * I (a * b) := by simp [AL_eq, I_eq]
theorem bil_S (c d) : bil n_p n_p n_S c d = I (pp c * pp d) := bil_pp (BL I) (fun i _ j _ => by rw [BL_eq, ph, ph, EV_mul, I_EV]; rfl) c d
theorem bil_T (c d) : bil n_p n_p n_T c d = AL 0 (pp c) (pp d) := bil_pp (AL 0) (fun i _ j _ => by rw [ph, ph, AL_G]; rfl) c d
def pq (c : ℕ → ℝ) (e : ℕ) : V := pp (vm n_p c (n_C e))
theorem bil_H (F : Chan.Facts) (c) : bil n_p n_p n_H c c = r_k0 * AL 0 (pp c) (pp c) + r_c0 * I (pp c * pp c) +
    ∑ e ∈ range 7, (CH e 2 (pp c) (pp c) + 2 * CH e 1 (pq c e) (pp c) - CH e 0 (pq c e) (pq c e)) := by
  unfold n_H; rw [bil_add, bil_add, bil_smul, bil_smul, bil_S, bil_T, bil_sum]; congr 1; refine sum_congr rfl fun e _ => ?_
  --> e : ℕ;  x✝ : e ∈ range 7
  --> ⊢ bil n_p n_p (fun i j => n_R e 2 i j + ∑ a ∈ range n_p, n_C e i a * n_Z e j a) c c = … - ((CH e 0) (pq c e)) (pq c e)
  rw [bil_add, bil_left]; unfold n_Z; rw [bil_sub, bil_smul, bil_right]
  --> ⊢ bil n_p n_p (n_R e 2) c c + (2 * bil n_p n_p (n_R e 1) (vm n_p c (n_C e)) c - bil n_p n_p (n_R e 0) (vm n_p c (n_C e)) (vm n_p c (n_C e))) = …
  simp only [bil_pp _ (R_eq F e _), pq]; /-> ⊢ ((CH e 2) (pp c)) (pp c) + (2 * ((CH e 1) (pp (vm n_p c (n_C e)))) (pp c) - ((CH e 0) (pp (vm n_p c (n_C e)))) (pp (vm n_p c (n_C e)))) = ((CH e 2) (pp c)) (pp c) + 2 * ((CH e 1) (pp (vm n_p c (n_C e)))) (pp c) - ((CH e 0) (pp (vm n_p c (n_C e)))) (pp (vm n_p c (n_C e))) -/ ring
end BB
end
end

-- Module Pw
def Pw.Facts : Prop :=
  ((∀ «t» : ℕ, «t» < Numerics.«b_N» → (∀ «k» : ℕ, «k» < (3 : ℕ) → ((|(Numerics.«b_P» «t» «k»)|) ≤ (24 : ℝ)))) ∧ (∀ «e» : ℕ, «e» < (6 : ℕ) → (∀ «k» : ℕ, «k» < (3 : ℕ) → ((|(Numerics.«rn» «e» «k»)|) ≤ (24 : ℝ))))) ∧
  (∀ «j» : ℕ, «j» < (3 : ℕ) → (∀ «e» : ℕ, «e» < (6 : ℕ) → (∀ … (the rest restates the numerics in Lean)
section
noncomputable section
namespace BB
open QM Finset Numerics Real

def SQ (X P : ℕ → ℝ) : ℝ := (X 0 - P 0) ^ 2 + (X 1 - P 1) ^ 2 + (X 2 - P 2) ^ 2
def NB (X m h : ℕ → ℝ) : Prop := ∀ k < 3, |X k - m k| ≤ h k
def InB (X : ℕ → ℝ) (j n : ℕ) : Prop := ∀ k < 3, b_b j k n ≤ X k ∧ X k ≤ b_b j (k + 3) n
theorem le3 {f g : ℕ → ℝ} (h : ∀ k < 3, f k ≤ g k) : f 0 + f 1 + f 2 ≤ g 0 + g 1 + g 2 :=
  add_le_add (add_le_add (h 0 (by omega)) (h 1 (by omega))) (h 2 (by omega))
theorem ex_le {t T : ℝ} (h : |t| ≤ T) : exp t - t ≤ b_ex T := …  -- left out, as it's proved elsewhere
theorem ba_pos (t) : 0 < b_a t := ps_pos _
theorem bg_pos (t) : 0 < b_g t := ps_pos _
theorem bw0 (t) : 0 ≤ b_w 0 t := (mul_pos (bg_pos t) (ba_pos t)).le
theorem bw1 {j} (h : ¬j = 0) (t) : b_w j t ≤ 0 := by unfold b_w; /-> ⊢ (if j = 0 then b_g t * b_a t else if j = 1 then -b_g t else 0) ≤ 0 -/ split_ifs <;> simp_all [(bg_pos t).le]
theorem far (j t) {a b : ℝ} (h : a ≤ b) : (if j = 0 then 0 else b_w j t * exp (-b_a t * a)) ≤ b_w j t * exp (-b_a t * b) := by
  split_ifs with e
  --> e : j = 0  ⊢ 0 ≤ b_w j t * rexp (-b_a t * b)
  · exact mul_nonneg (e ▸ bw0 t) (exp_pos _).le
  --> e : ¬j = 0  ⊢ b_w j t * rexp (-b_a t * a) ≤ b_w j t * rexp (-b_a t * b)
  · exact mul_le_mul_of_nonpos_left (exp_le_exp.2 (by nlinarith [ba_pos t])) (bw1 e t)
section
variable {X m h : ℕ → ℝ}
theorem InB.nb {j n} (c : InB X j n) : NB X (b_m j n) (b_h j n) := fun k hk => by
  --> ⊢ |X k - b_m j n k| ≤ b_h j n k
  unfold b_m b_h; /-> ⊢ |X k - (b_b j k n + b_b j (k + 3) n) / 2| ≤ (b_b j (k + 3) n - b_b j k n) / 2 -/ exact abs_le.2 ⟨by linarith [c k hk], by linarith [c k hk]⟩
variable (c : NB X m h) (P : ℕ → ℝ)
include c
theorem NB.lo : b_lo (m 0 - P 0) (m 1 - P 1) (m 2 - P 2) (h 0) (h 1) (h 2) ≤ SQ X P :=
  le3 (f := fun k => max (|m k - P k| - h k) 0 ^ 2) (g := fun k => (X k - P k) ^ 2) fun k hk =>
    (pow_le_pow_left₀ (le_max_right ..) (max_le (by linarith [c k hk, abs_sub_le (m k) (X k) (P k), abs_sub_comm (m k) (X k)]) (abs_nonneg _)) 2).trans_eq (sq_abs _)
theorem NB.hi : SQ X P ≤ b_hi (m 0 - P 0) (m 1 - P 1) (m 2 - P 2) (h 0) (h 1) (h 2) :=
  le3 (g := fun k => (|m k - P k| + h k) ^ 2) (f := fun k => (X k - P k) ^ 2) fun k hk =>
    (sq_abs _).ge.trans (pow_le_pow_left₀ (abs_nonneg _) (by linarith [c k hk, abs_sub_le (X k) (m k) (P k)]) 2)
theorem NB.sq : SQ X m ≤ h 0 ^ 2 + h 1 ^ 2 + h 2 ^ 2 := by simpa [b_hi] using c.hi m
theorem NB.li (a b d : ℝ) : |a * (X 0 - m 0) + b * (X 1 - m 1) + d * (X 2 - m 2)| ≤ |a| * h 0 + |b| * h 1 + |d| * h 2 := by
  refine (abs_add_three ..).trans ?_
  --> ⊢ |a * (X 0 - m 0)| + |b * (X 1 - m 1)| + |d * (X 2 - m 2)| ≤ |a| * h 0 + |b| * h 1 + |d| * h 2
  simp only [abs_mul]; /-> ⊢ |a| * |X 0 - m 0| + |b| * |X 1 - m 1| + |d| * |X 2 - m 2| ≤ |a| * h 0 + |b| * h 1 + |d| * h 2 -/ gcongr <;> exact c _ (by omega)
theorem NB.ga {a : ℝ} (ha : 0 < a) (j t) : b_w j t * exp (-a * SQ m P) *
    ((if j = 0 then 1 - a * (h 0 ^ 2 + h 1 ^ 2 + h 2 ^ 2) else b_ex (2 * a * (|m 0 - P 0| * h 0 + |m 1 - P 1| * h 1 + |m 2 - P 2| * h 2))) -
      2 * a * ((m 0 - P 0) * (X 0 - m 0) + (m 1 - P 1) * (X 1 - m 1) + (m 2 - P 2) * (X 2 - m 2))) ≤ b_w j t * exp (-a * SQ X P) := by
  have l := c.li (m 0 - P 0) (m 1 - P 1) (m 2 - P 2)
  --> l : |(m 0 - P 0) * (X 0 - m 0) + (m 1 - P 1) * (X 1 - m 1) + (m 2 - P 2) * (X 2 - m 2)| ≤ |m 0 - P 0| * h 0 + |m 1 - P 1| * h 1 + |m 2 - P 2| * h 2
  set s := (m 0 - P 0) * (X 0 - m 0) + (m 1 - P 1) * (X 1 - m 1) + (m 2 - P 2) * (X 2 - m 2)
  --> ⊢ b_w j t * rexp (-a * SQ m P) * (… - 2 * a * s) ≤ b_w j t * rexp (-a * SQ X P)
  have e : exp (-a * SQ X P) = exp (-a * SQ m P) * exp (-(2 * a * s) - a * SQ X m) := by rw [← exp_add]; congr 1; simp only [SQ, s]; /-> ⊢ -a * ((X 0 - P 0) ^ 2 + (X 1 - P 1) ^ 2 + (X 2 - P 2) ^ 2) = -a * ((m 0 - P 0) ^ 2 + (m 1 - P 1) ^ 2 + (m 2 - P 2) ^ 2) + (-(2 * a * ((m 0 - P 0) * (X 0 - m 0) + (m 1 - P 1) * (X 1 - m 1) + (m 2 - P 2) * (X 2 - m 2))) - a * ((X 0 - m 0) ^ 2 + (X 1 - m 1) ^ 2 + (X 2 - m 2) ^ 2)) -/ ring
  rw [e, ← mul_assoc (b_w j t)]; split_ifs with e
  --> e : j = 0
  --> ⊢ b_w j t * rexp (-a * SQ m P) * (… - 2 * a * s) ≤ b_w j t * rexp (-a * SQ m P) * rexp (-(2 * a * s) - a * SQ X m)
  · exact mul_le_mul_of_nonneg_left (le_trans (by nlinarith [c.sq]) (add_one_le_exp _)) (mul_nonneg (e ▸ bw0 t) (exp_pos _).le)
  --> e : ¬j = 0
  --> ⊢ b_w j t * rexp (-a * SQ m P) * (… - 2 * a * s) ≤ b_w j t * rexp (-a * SQ m P) * rexp (-(2 * a * s) - a * SQ X m)
  · refine mul_le_mul_of_nonpos_left ?_ (mul_nonpos_of_nonpos_of_nonneg (bw1 e t) (exp_pos _).le)
    --> ⊢ rexp (-(2 * a * s) - a * SQ X m) ≤ … - 2 * a * s
    have u := ex_le (t := -(2 * a * s)) (le_trans (by rw [abs_neg, abs_mul, abs_of_pos (by positivity)]) (mul_le_mul_of_nonneg_left l (by positivity : 0 ≤ 2 * a)))
    --> u : rexp (-(2 * a * s)) - -(2 * a * s) ≤ b_ex (2 * a * (|m 0 - P 0| * h 0 + |m 1 - P 1| * h 1 + |m 2 - P 2| * h 2))
    have v : exp (-(2 * a * s) - a * SQ X m) ≤ exp (-(2 * a * s)) := exp_le_exp.2 (sub_le_self _ (by unfold SQ; /-> ⊢ 0 ≤ a * ((X 0 - m 0) ^ 2 + (X 1 - m 1) ^ 2 + (X 2 - m 2) ^ 2) -/ positivity))
    linarith
end

variable (F : Pw.Facts)
include F
theorem piece {j e p r} (hj : j < 3) (he : e < 6) (hp : p < b_np j e) (hr : 0 < r) (a : ms (b_pi j e 0 p) ≤ r)
    (b : b_pi j e 1 p = NM ∨ r ≤ ms (b_pi j e 1 p)) : b_pc j e 0 p + b_be j e p * r ^ 2 ≤ JF j e r := by
  obtain ⟨l, l2, q⟩ := F.2.1 j hj e he p hp
  --> l : b_pi j e 0 p < b_pi j e 1 p;  l2 : b_pi j e 1 p ≤ NM
  --> q : ∀ i < b_pi j e 1 p - b_pi j e 0 p, ∀ d < 2, b_pc j e 0 p + b_be j e p * ms (b_pi j e 0 p + i + d) ^ 2 ≤ r_lo (b_pi j e 0 p + i) j e
  obtain ⟨i, i1, i2, c⟩ := ex_cell l a b
  --> i : ℕ;  i1 : b_pi j e 0 p ≤ i;  i2 : i < b_pi j e 1 p;  c : Cell i r
  have q := q (i - b_pi j e 0 p) (by omega)
  --> q : ∀ d < 2, b_pc j e 0 p + b_be j e p * ms (b_pi j e 0 p + (i - b_pi j e 0 p) + d) ^ 2 ≤ r_lo (b_pi j e 0 p + (i - b_pi j e 0 p)) j e
  rw [Nat.add_sub_cancel' i1] at q
  --> q : ∀ d < 2, b_pc j e 0 p + b_be j e p * ms (i + d) ^ 2 ≤ r_lo i j e
  refine le_trans ?_ (lo_le j e hr c)
  --> ⊢ b_pc j e 0 p + b_be j e p * r ^ 2 ≤ r_lo i j e
  rcases le_or_gt (b_be j e p) 0 with s | s
  --> s : b_be j e p ≤ 0
  · refine le_trans ?_ (q 0 (by omega))
    --> ⊢ b_pc j e 0 p + b_be j e p * r ^ 2 ≤ b_pc j e 0 p + b_be j e p * ms (i + 0) ^ 2
    rw [add_zero]; /-> ⊢ b_pc j e 0 p + b_be j e p * r ^ 2 ≤ b_pc j e 0 p + b_be j e p * ms i ^ 2 -/ nlinarith [pow_le_pow_left₀ (ms_nn i) c.1 2]
  --> s : 0 < b_be j e p
  · refine le_trans ?_ (q 1 (by omega))
    --> ⊢ b_pc j e 0 p + b_be j e p * r ^ 2 ≤ b_pc j e 0 p + b_be j e p * ms (i + 1) ^ 2
    have : b_pi j e 1 p ≠ NM := fun h => by simp [b_be, h] at s
    nlinarith [pow_le_pow_left₀ hr.le (c.2.resolve_left (by omega)) 2]
omit F in
theorem leaf {X m h : ℕ → ℝ} {j n g} (c : NB X m h) (cg : InB X j (b_gn j g)) : b_lf j n g (m 0) (m 1) (m 2) (h 0) (h 1) (h 2) ≤
    b_k j + ∑ e ∈ range 6, (b_pc j e 0 (b_q j n e) + b_be j e (b_q j n e) * SQ X (rn e)) + ∑ t ∈ range b_N, b_w j t * exp (-b_a t * SQ X (b_P t)) := by
  let H := h 0 ^ 2 + h 1 ^ 2 + h 2 ^ 2
  let w (t) := if b_mk j g t = 0 then 0 else b_w j t * exp (-b_a t * SQ m (b_P t))
  let β (e) := b_be j e (b_q j n e)
  let u (k t) := if b_mk j g t = 0 then 0 else w t * b_a t * (m k - b_P t k)
  let v (k e) := β e * (m k - rn e k)
  let A (e) := b_pc j e 0 (b_q j n e) + β e * SQ m (rn e) + min (β e) 0 * H
  let B (t) := if b_mk j g t = 0 then 0 else w t * if j = 0 then 1 - b_a t * H else b_ex (2 * b_a t * (|m 0 - b_P t 0| * h 0 + |m 1 - b_P t 1| * h 1 + |m 2 - b_P t 2| * h 2))
  let o := b_gn j g
  let C (t) := if b_mk j g t = 0 then (if j = 0 then 0 else b_w j t * exp (-b_a t * b_lo (b_m j o 0 - b_P t 0) (b_m j o 1 - b_P t 1) (b_m j o 2 - b_P t 2) (b_h j o 0) (b_h j o 1) (b_h j o 2))) else 0
  let G (k) := ∑ e ∈ range 6, v k e - ∑ t ∈ range b_N, u k t
  change b_k j + ∑ t ∈ range b_N, C t + ∑ e ∈ range 6, A e + ∑ t ∈ range b_N, B t - 2 * (|G 0| * h 0 + |G 1| * h 1 + |G 2| * h 2) ≤ _
  --> ⊢ b_k j + ∑ t ∈ range b_N, C t + ∑ e ∈ range 6, A e + ∑ t ∈ range b_N, B t - 2 * (|G 0| * h 0 + |G 1| * h 1 + |G 2| * h 2) ≤ …
  have a (e) (_ : e ∈ range 6) : A e + (v 0 e * (X 0 - m 0) + v 1 e * (X 1 - m 1) + v 2 e * (X 2 - m 2)) * 2 ≤ b_pc j e 0 (b_q j n e) + β e * SQ X (rn e) := by
    have : min (β e) 0 * H ≤ β e * SQ X m := (mul_le_mul_of_nonpos_left c.sq (min_le_right ..)).trans (mul_le_mul_of_nonneg_right (min_le_left ..) (by unfold SQ; /-> ⊢ 0 ≤ (X 0 - m 0) ^ 2 + (X 1 - m 1) ^ 2 + (X 2 - m 2) ^ 2 -/ positivity))
    simp only [A, v, SQ] at this ⊢; /-> this : min (β e) 0 * H ≤ β e * ((X 0 - m 0) ^ 2 + (X 1 - m 1) ^ 2 + (X 2 - m 2) ^ 2)  ⊢ b_pc j e 0 (b_q j n e) + β e * ((m 0 - rn e 0) ^ 2 + (m 1 - rn e 1) ^ 2 + (m 2 - rn e 2) ^ 2) + min (β e) 0 * H + (β e * (m 0 - rn e 0) * (X 0 - m 0) + β e * (m 1 - rn e 1) * (X 1 - m 1) + β e * (m 2 - rn e 2) * (X 2 - m 2)) * 2 ≤ b_pc j e 0 (b_q j n e) + β e * ((X 0 - rn e 0) ^ 2 + (X 1 - rn e 1) ^ 2 + (X 2 - rn e 2) ^ 2) -/ linarith
  have b (t) (_ : t ∈ range b_N) : C t + B t - (u 0 t * (X 0 - m 0) + u 1 t * (X 1 - m 1) + u 2 t * (X 2 - m 2)) * 2 ≤ b_w j t * exp (-b_a t * SQ X (b_P t)) := by
    by_cases e : b_mk j g t = 0 <;> simp only [C, B, u, w, e, if_true, if_false]
    --> e : b_mk j g t = 0
    --> ⊢ (if j = 0 then 0 else b_w j t * rexp (-b_a t * b_lo (b_m j o 0 - b_P t 0) (b_m j o 1 - b_P t 1) (b_m j o 2 - b_P t 2) (b_h j o 0) (b_h j o 1) (b_h j o 2))) + 0 - (0 * (X 0 - m 0) + 0 * (X 1 - m 1) + 0 * (X 2 - m 2)) * 2 ≤ …
    · exact le_trans (le_of_eq (by simp only [o]; ring)) (far j t (cg.nb.lo (b_P t)))
    --> e : ¬b_mk j g t = 0  ⊢ (long)
    · exact le_trans (le_of_eq (by simp only [H]; ring)) (c.ga (b_P t) (ba_pos t) j t)
  have a := sum_le_sum a
  --> a : ∑ i ∈ range 6, (A i + (v 0 i * (X 0 - m 0) + v 1 i * (X 1 - m 1) + v 2 i * (X 2 - m 2)) * 2) ≤ ∑ i ∈ range 6, (b_pc j i 0 (b_q j n i) + β i * SQ X (rn i))
  have b := sum_le_sum b
  --> b : ∑ i ∈ range b_N, (C i + B i - (u 0 i * (X 0 - m 0) + u 1 i * (X 1 - m 1) + u 2 i * (X 2 - m 2)) * 2) ≤ ∑ i ∈ range b_N, b_w j i * rexp (-b_a i * SQ X (b_P i))
  have l := (abs_le.1 (c.li (G 0) (G 1) (G 2))).1
  --> l : -(|G 0| * h 0 + |G 1| * h 1 + |G 2| * h 2) ≤ G 0 * (X 0 - m 0) + G 1 * (X 1 - m 1) + G 2 * (X 2 - m 2)
  generalize |G 0| * h 0 + |G 1| * h 1 + |G 2| * h 2 = z at l ⊢
  --> z : ℝ;  l : -z ≤ G 0 * (X 0 - m 0) + G 1 * (X 1 - m 1) + G 2 * (X 2 - m 2)
  --> ⊢ b_k j + ∑ t ∈ range b_N, C t + ∑ e ∈ range 6, A e + ∑ t ∈ range b_N, B t - 2 * z ≤ b_k j + ∑ e ∈ range 6, (b_pc j e 0 (b_q j n e) + b_be j e (b_q j n e) * SQ X (rn e)) + ∑ t ∈ range b_N, b_w j t * rexp (-b_a t * SQ X (b_P t))
  simp only [sum_add_distrib, sum_sub_distrib, ← sum_mul, G, β] at a b l ⊢
  --> l : -z ≤ (∑ e ∈ range 6, v 0 e - ∑ t ∈ range b_N, u 0 t) * (X 0 - m 0) + (∑ e ∈ range 6, v 1 e - ∑ t ∈ range b_N, u 1 t) * (X 1 - m 1) + (∑ e ∈ range 6, v 2 e - ∑ t ∈ range b_N, u 2 t) * (X 2 - m 2)
  --> a : ∑ x ∈ range 6, A x + ((∑ i ∈ range 6, v 0 i) * (X 0 - m 0) + (∑ i ∈ range 6, v 1 i) * (X 1 - m 1) + (∑ i ∈ range 6, v 2 i) * (X 2 - m 2)) * 2 ≤ ∑ x ∈ range 6, b_pc j x 0 (b_q j n x) + ∑ x ∈ range 6, b_be j x (b_q j n x) * SQ X (rn x)
  --> b : ∑ x ∈ range b_N, C x + ∑ x ∈ range b_N, B x - ((∑ i ∈ range b_N, u 0 i) * (X 0 - m 0) + (∑ i ∈ range b_N, u 1 i) * (X 1 - m 1) + (∑ i ∈ range b_N, u 2 i) * (X 2 - m 2)) * 2 ≤ …
  --> ⊢ … ≤ b_k j + (∑ x ∈ range 6, b_pc j x 0 (b_q j n x) + ∑ x ∈ range 6, b_be j x (b_q j n x) * SQ X (rn x)) + …
  linarith
theorem pw0 {X r : ℕ → ℝ} {j} (hj : j < 3) (hr : ∀ e, 0 < r e) (hs : ∀ e, r e ^ 2 = SQ X (rn e)) :
    0 ≤ b_k j + ∑ e ∈ range 6, JF j e (r e) + ∑ t ∈ range b_N, b_w j t * exp (-b_a t * SQ X (b_P t)) := by
  by_contra! bad
  --> bad : b_k j + ∑ e ∈ range 6, JF j e (r e) + ∑ t ∈ range b_N, b_w j t * rexp (-b_a t * SQ X (b_P t)) < 0
  --> ⊢ False
  have T (n) : n ≤ b_n j → ¬InB X j n := by
    induction n using Nat.strong_induction_on with | _ n ih => ?_
    --> ih : ∀ m < n, m ≤ b_n j → ¬InB X j m
    intro hn c
    --> hn : n ≤ b_n j;  c : InB X j n  ⊢ False
    by_cases z : b_t j 0 n = 0
    --> z : b_t j 0 n = 0
    · obtain ⟨a, b, d⟩ := ((F.2.2.2.2.1 n (by interval_cases j <;> omega) j hj).resolve_left (by omega)).resolve_left (by omega)
      --> a : ∀ k < 3, b_b j k (b_gn j (b_t j 2 n)) ≤ b_b j k n ∧ b_b j (k + 3) n ≤ b_b j (k + 3) (b_gn j (b_t j 2 n))
      --> b : ∀ e < 6, b_q j n e < b_np j e ∧ (b_pi j e 0 (b_q j n e) = 0 ∨ ms (b_pi j e 0 (b_q j n e)) ^ 2 ≤ b_lo (b_m j n 0 - rn e 0) (b_m j n 1 - rn e 1) (b_m j n 2 - rn e 2) (b_h j n 0) (b_h j n 1) (b_h j n 2)) ∧ (b_pi j e 1 (b_q j n e) = NM ∨ b_hi (b_m j n 0 - rn e 0) (b_m j n 1 - rn e 1) (b_m j n 2 - rn e 2) (b_h j n 0) (b_h j n 1) (b_h j n 2) ≤ ms (b_pi j e 1 (b_q j n e)) ^ 2)
      --> d : 0 ≤ b_lf j n (b_t j 2 n) (b_m j n 0) (b_m j n 1) (b_m j n 2) (b_h j n 0) (b_h j n 1) (b_h j n 2)
      refine bad.not_ge (d.trans ((leaf c.nb fun k hk => ⟨(a k hk).1.trans (c k hk).1, (c k hk).2.trans (a k hk).2⟩).trans ?_))
      --> ⊢ b_k j + ∑ e ∈ range 6, (b_pc j e 0 (b_q j n e) + b_be j e (b_q j n e) * SQ X (rn e)) + ∑ t ∈ range b_N, b_w j t * rexp (-b_a t * SQ X (b_P t)) ≤ b_k j + ∑ e ∈ range 6, JF j e (r e) + ∑ t ∈ range b_N, b_w j t * rexp (-b_a t * SQ X (b_P t))
      refine add_le_add (add_le_add le_rfl (sum_le_sum fun e he => ?_)) le_rfl
      --> e : ℕ;  he : e ∈ range 6
      --> ⊢ b_pc j e 0 (b_q j n e) + b_be j e (b_q j n e) * SQ X (rn e) ≤ JF j e (r e)
      obtain ⟨p, l, u⟩ := b e (mem_range.1 he)
      --> p : b_q j n e < b_np j e
      --> l : b_pi j e 0 (b_q j n e) = 0 ∨ ms (b_pi j e 0 (b_q j n e)) ^ 2 ≤ b_lo (b_m j n 0 - rn e 0) (b_m j n 1 - rn e 1) (b_m j n 2 - rn e 2) (b_h j n 0) (b_h j n 1) (b_h j n 2)
      --> u : b_pi j e 1 (b_q j n e) = NM ∨ b_hi (b_m j n 0 - rn e 0) (b_m j n 1 - rn e 1) (b_m j n 2 - rn e 2) (b_h j n 0) (b_h j n 1) (b_h j n 2) ≤ ms (b_pi j e 1 (b_q j n e)) ^ 2
      rw [← hs]
      --> ⊢ b_pc j e 0 (b_q j n e) + b_be j e (b_q j n e) * r e ^ 2 ≤ JF j e (r e)
      refine piece F hj (mem_range.1 he) p (hr e) (l.elim (fun l => by simp [l, ms, (hr e).le]) fun l => ?_) (u.imp_right fun u => ?_)
      --> l : ms (b_pi j e 0 (b_q j n e)) ^ 2 ≤ b_lo (b_m j n 0 - rn e 0) (b_m j n 1 - rn e 1) (b_m j n 2 - rn e 2) (b_h j n 0) (b_h j n 1) (b_h j n 2)
      --> ⊢ ms (b_pi j e 0 (b_q j n e)) ≤ r e
      · exact le_of_sq_le_sq (hs e ▸ l.trans (c.nb.lo _)) (hr e).le
      --> u : b_hi (b_m j n 0 - rn e 0) (b_m j n 1 - rn e 1) (b_m j n 2 - rn e 2) (b_h j n 0) (b_h j n 1) (b_h j n 2) ≤ ms (b_pi j e 1 (b_q j n e)) ^ 2
      --> ⊢ r e ≤ ms (b_pi j e 1 (b_q j n e))
      · exact le_of_sq_le_sq (hs e ▸ (c.nb.hi _).trans u) (ms_nn _)
    --> z : ¬b_t j 0 n = 0
    · obtain ⟨p, q⟩ := (F.2.2.2.1 j hj n (by omega)).resolve_left z
      --> p : 0 < n
      --> q : ∀ k < 3, b_b j k (n - b_t j 0 n) ≤ b_b j k n ∧ b_b j (k + 3) n ≤ b_b j (k + 3) (n - 1) ∧ (k = b_t j 1 n ∧ b_b j k (n - 1) ≤ b_b j (k + 3) (n - b_t j 0 n) ∨ b_b j k (n - 1) ≤ b_b j k n ∧ b_b j (k + 3) n ≤ b_b j (k + 3) (n - b_t j 0 n))
      rcases le_total (X (b_t j 1 n)) (b_b j (b_t j 1 n + 3) (n - b_t j 0 n)) with s | s
      --> s : X (b_t j 1 n) ≤ b_b j (b_t j 1 n + 3) (n - b_t j 0 n)
      · refine ih (n - b_t j 0 n) (by omega) (by omega) fun k hk => ?_
        --> k : ℕ;  hk : k < 3  ⊢ b_b j k (n - b_t j 0 n) ≤ X k ∧ X k ≤ b_b j (k + 3) (n - b_t j 0 n)
        obtain ⟨a, b, ⟨rfl, d⟩ | d⟩ := q k hk <;> constructor <;> linarith [c _ hk]
      --> s : b_b j (b_t j 1 n + 3) (n - b_t j 0 n) ≤ X (b_t j 1 n)
      · refine ih (n - 1) (by omega) (by omega) fun k hk => ?_
        --> k : ℕ;  hk : k < 3  ⊢ b_b j k (n - 1) ≤ X k ∧ X k ≤ b_b j (k + 3) (n - 1)
        obtain ⟨a, b, ⟨rfl, d⟩ | d⟩ := q k hk <;> constructor <;> linarith [c _ hk]
  obtain ⟨a, b, d⟩ := F.2.2.1 j hj
  --> a : ∀ k < 3, b_b j k (b_n j) ≤ -64 ∧ 64 ≤ b_b j (k + 3) (b_n j)
  --> b : ∀ e < 6, 0 < b_np j e ∧ ms (b_pi j e 0 0) ≤ 40 ∧ b_pi j e 1 0 = NM
  --> d : 0 ≤ b_k j + ∑ e ∈ range 6, b_pc j e 0 0 + ∑ t ∈ range b_N, if j = 0 then 0 else b_w j t * rexp (-b_a t * 1600)
  refine T _ le_rfl fun k hk => ?_
  --> k : ℕ;  hk : k < 3  ⊢ b_b j k (b_n j) ≤ X k ∧ X k ≤ b_b j (k + 3) (b_n j)
  suffices |X k| ≤ 64 by constructor <;> linarith [abs_le.1 this, a k hk]
  by_contra! o
  --> o : 64 < |X k|  ⊢ False
  have q (P : ℕ → ℝ) (h : |P k| ≤ 24) : 1600 ≤ SQ X P := by
    have : 1600 ≤ (X k - P k) ^ 2 := by rw [← sq_abs]; /-> ⊢ 1600 ≤ |X k - P k| ^ 2 -/ nlinarith [abs_sub_abs_le_abs_sub (X k) (P k)]
    unfold SQ; /-> ⊢ 1600 ≤ (X 0 - P 0) ^ 2 + (X 1 - P 1) ^ 2 + (X 2 - P 2) ^ 2 -/ interval_cases k <;> linarith [sq_nonneg (X 0 - P 0), sq_nonneg (X 1 - P 1), sq_nonneg (X 2 - P 2)]
  refine bad.not_ge (d.trans (add_le_add (add_le_add le_rfl (sum_le_sum fun e he => ?_)) (sum_le_sum fun t ht => far j t (q _ (F.1.1 t (mem_range.1 ht) k hk)))))
  --> e : ℕ;  he : e ∈ range 6  ⊢ b_pc j e 0 0 ≤ JF j e (r e)
  have he := mem_range.1 he
  --> he : e < 6
  obtain ⟨p, l, u⟩ := b e he
  --> p : 0 < b_np j e;  l : ms (b_pi j e 0 0) ≤ 40;  u : b_pi j e 1 0 = NM
  simpa [b_be, u] using piece F hj he p (hr e) (l.trans (le_of_sq_le_sq (by linarith [hs e, q _ (F.1.2 e he k hk)]) (hr e).le)) (.inl u)
theorem pw {j} (hj : j < 3) {x : Space} (hx : ∀ e, 0 < ‖x - RN e‖) :
    0 ≤ b_k j + ∑ e ∈ range 6, JF j e ‖x - RN e‖ + ∑ t ∈ range b_N, b_w j t * exp (-b_a t * ‖x - pt (b_P t)‖ ^ 2) := by
  simp only [nsq_pt]
  --> ⊢ 0 ≤ … + ∑ x_1 ∈ range b_N, b_w j x_1 * rexp (-b_a x_1 * ((x.ofLp 0 - b_P x_1 0) ^ 2 + (x.ofLp 1 - b_P x_1 1) ^ 2 + (x.ofLp 2 - b_P x_1 2) ^ 2))
  exact pw0 F (X := fun k => if k = 0 then x 0 else if k = 1 then x 1 else x 2) hj hx fun e => nsq_pt x (rn e)

end BB
end
end

-- Module One
def One.Facts : Prop :=
  (∀ «c» : ℕ, «c» < (3 : ℕ) → ((Numerics.«kd» «c» (0 : ℕ) (0 : ℕ)) = (Numerics.«kd» (4 : ℕ) (0 : ℕ) (0 : ℕ)))) ∧
  (∀ «c» : ℕ, «c» < (3 : ℕ) → ((0 : ℝ) ≤ (Numerics.«r_th» «c»))) ∧
  (Numerics.psd Numerics.«n_p» fun «i» «j» : ℕ => ((Numerics.«z_A» «i» «j») - (if («i» = «j») then Numerics.«z_e» else (0 : ℝ)))) ∧
  (Numerics.psd (Numerics.«n_p» + Numerics.«z_n») fun «i» «j» : ℕ => ((Numerics.«z_Q» «i» «j») + (∑ «c» ∈ Finset.range (3 : ℕ), (Numerics.«z_R» «c» «i» «j»)))) ∧
  True
section
noncomputable section
namespace BB
open QM Finset Numerics Real MeasureTheory

theorem pk_dg {X : Type} {K : X → X → ℝ} (h : PosKernel K) (x) : 0 ≤ K x x := by
  simpa using h.sum_nonneg (range 1) (fun _ => 1) fun _ => x
theorem Dom.le {N : V → V → ℝ} {L : ℕ → V → ℝ} {G} (h : Dom N L G) (n c) (l : ℝ) (x) : 2 * l * dot n c (L · x) ≤ N x x + l ^ 2 * bil n n G c c := by
  have := pk_dg (h.ap n (fun _ => -l) (fun _ => c) one_pos) x
  --> this : 0 ≤ ((N x x / 1 + -l * dot n c fun x_1 => L x_1 x) + -l * dot n c fun x_1 => L x_1 x) + 1 * (-l * -l * bil n n G c c)
  linarith
theorem solve_pd {n A} {ε : ℝ} (he : 0 < ε) (h : ∀ x, ε * dot n x x ≤ bil n n A x x) (y : ℕ → ℝ) : ∃ x, ∀ j < n, vm n x A j = y j := by
  let ex (v : Fin n → ℝ) (i : ℕ) : ℝ := if h : i < n then v ⟨i, h⟩ else 0
  let T : (Fin n → ℝ) →ₗ[ℝ] Fin n → ℝ := Matrix.vecMulLinear (Matrix.of fun i j : Fin n => A i j)
  have e (v) (j : Fin n) : vm n (ex v) A j = T v j := by simp [vm, T, sum_range, ex, Matrix.vecMul, dotProduct]
  obtain ⟨v, hv⟩ := LinearMap.injective_iff_surjective.1 ((injective_iff_map_eq_zero T).2 fun v hv => by
    --> v : Fin n → ℝ;  hv : T v = 0  ⊢ v = 0
    have := h (ex v)
    --> this : ε * dot n (ex v) (ex v) ≤ bil n n A (ex v) (ex v)
    rw [bil_eq_vm, dot, dot, sum_range, sum_range] at this
    --> this : ε * ∑ i, ex v ↑i * ex v ↑i ≤ ∑ i, vm n (ex v) A ↑i * ex v ↑i
    simp only [e, hv, Pi.zero_apply, zero_mul, sum_const_zero] at this
    --> this : ε * ∑ i, ex v ↑i * ex v ↑i ≤ 0
    have b : ∑ i, v i * v i ≤ 0 := by simpa [ex] using nonpos_of_mul_nonpos_right this he
    exact dotProduct_self_eq_zero.1 (b.antisymm (sum_nonneg fun _ _ => mul_self_nonneg _))) fun j => y j
  --> v : Fin n → ℝ;  hv : T v = fun j => y ↑j
  exact ⟨ex v, fun j hj => by rw [e v ⟨j, hj⟩, hv]⟩
theorem bil_blk (n m) (A B C : ℕ → ℕ → ℝ) (x y : ℕ → ℝ) :
    bil (n + m) (n + m) (fun i j => if i < n then if j < n then A i j else B i (j - n) else if j < n then 0 else C (i - n) (j - n))
      (fun i => if i < n then x i else y (i - n)) (fun i => if i < n then x i else y (i - n)) = bil n n A x x + bil n m B x y + bil m m C y y := by
  simp only [bil, sum_range_add]; simp [sum_range, sum_add_distrib]
theorem vm_blk (n m) (a b x y : ℕ → ℝ) :
    ∑ i ∈ range (n + m), (if i < n then x i else y (i - n)) * (if i < n then a i else b (i - n)) = dot n x a + dot m y b := by
  simp only [dot, sum_range_add]; /-> ⊢ ((∑ i ∈ range n, …) + ∑ x_1 ∈ range m, (if n + x_1 < n then x (n + x_1) else y (n + x_1 - n)) * if n + x_1 < n then a (n + x_1) else b (n + x_1 - n)) = ∑ i ∈ range n, x i * a i + ∑ i ∈ range m, y i * b i -/ simp [sum_range]
theorem bil_pq (n k) (P Q : ℕ → ℕ → ℝ) (x) : bil n n (fun i j => ∑ a ∈ range k, P i a * Q j a) x x = dot k (vm n x P) (vm n x Q) := by
  rw [bil_right, bil_eq_vm]
def ZG (b t : ℕ) : GP := if b < z_1 then GG (z_i b) else XG ((b - z_1) % 3) t + ce ((b - z_1) % 3) ((b - z_1) / 3)
theorem ZG_p (b t k) : (ZG b t).p k = z_g b t k := by unfold ZG z_g; /-> ⊢ (if b < z_1 then GG (z_i b) else XG ((b - z_1) % 3) t + ce ((b - z_1) % 3) ((b - z_1) / 3)).p k = if b < z_1 then gp (z_i b) k else xg ((b - z_1) % 3) t k + gp (ci ((b - z_1) % 3) ((b - z_1) / 3)) k -/ split_ifs <;> rfl
def B1 (b : ℕ) : V := cb (z_l b) (z_c b) fun t => EV (ZG b t)
def B2 (r : ℕ) : V := cb (z_m r) (z_d r) fun t => B1 (z_b r t)
def XI (c : ℕ) : V := cb z_x (z_xi c) fun i => EV (ce c i)
theorem B2_lo {r} (h : r < z_1) : B2 r = EV (GG (z_i r)) := by simp [B2, B1, cb, z_m, z_d, z_b, z_l, z_c, ZG, h]
theorem B2_hi {c} (hc : c < 3) (p u) : I (B2 (z_1 + 3 * p + c) * u) = if p ≤ M then xw c u p else I (XI c * (chi c * u)) := by
  have a (p) : ¬z_1 + 3 * p + c < z_1 := by omega
  have b (p) : (z_1 + 3 * p + c - z_1) % 3 = c := by omega
  have d (p) : (z_1 + 3 * p + c - z_1) / 3 = p := by omega
  have e (t) : B1 (z_1 + 3 * t + c) = XE c t := by simp only [B1, XE, cb, z_l, z_c, ZG, a, b, d, if_false]
  simp only [B2, cb, z_m, z_d, z_b, a, b, d, if_false, e]; split_ifs
  --> h✝ : p ≤ M  ⊢ I ((∑ x ∈ range ne, fc c p x • XE c x) * u) = xw c u p
  · exact I_XF c p u
  --> h✝ : ¬p ≤ M  ⊢ I ((∑ x ∈ range z_x, z_xi c x • XE c x) * u) = I (XI c * (chi c * u))
  · rw [← mul_assoc, mul_comm (XI c)]; /-> ⊢ I ((∑ x ∈ range z_x, z_xi c x • XE c x) * u) = I (chi c * XI c * u) -/ simp only [XI, cb, XE_eq, mul_sum, mul_smul_comm]
theorem dom3 (K : KLem.Facts) : Dom (fun u v => AL (kp 3) u v) (fun r u => I (B2 r * u)) z_K3 := by
  have a : Dom (fun u v => AL (kp 3) u v) (fun r u => I (B1 r * u)) z_K1_f :=
    ((domK K (j := 3) (by omega)).lin fun b => Lin.cb (range (z_l b)) (z_c b) (ZG b)).eq (fun _ _ => rfl) (fun _ _ => (I_cbl ..).symm)
      fun _ _ => by simp only [HK, ZG_p, z_K1_f]
  have e : z_K1 = z_K1_f := sy_id a.gs
  rw [← e] at a
  --> a : Dom (fun u v => ((AL (kp 3)) u) v) (fun r u => I (B1 r * u)) z_K1
  exact (a.lin fun r => Lin.cb (range (z_m r)) (z_d r) (z_b r)).eq (fun _ _ => rfl) (fun _ _ => (I_cbl ..).symm) fun _ _ => rfl
theorem X_eq (r c) : dot n_p c (z_X r) = I (B2 r * pp c) := by
  have this (b t i) : I (EV (ZG b t) * ph i) = OV fun k => z_g b t k + n_g i k := by simp only [← ZG_p]; rw [ph, EV_mul, I_EV]; /-> ⊢ OV (ZG b t + GG (n_i i)).p = OV fun k => (ZG b t).p k + n_g i k -/ rfl
  rw [pp, I_cbr]; simp only [B2, B1, I_cbl, this]; /-> ⊢ dot n_p c (z_X r) = ∑ x ∈ range n_p, c x * ∑ x_1 ∈ range (z_m r), z_d r x_1 * ∑ x_2 ∈ range (z_l (z_b r x_1)), z_c (z_b r x_1) x_2 * OV fun k => z_g (z_b r x_1) x_2 k + n_g x k -/ rfl
theorem bil_A (c d) : bil n_p n_p z_A c d = AL (kp 3) (pp c) (pp d) := by
  unfold z_A; /-> ⊢ bil n_p n_p (fun i j => n_T i j + kp 3 * n_S i j) c d = ((AL (kp 3)) (pp c)) (pp d) -/ rw [bil_add, bil_smul, bil_S, bil_T, ← AL_k]
theorem K_le (K : KLem.Facts) (w : V) (hw : ∀ d, AL (kp 3) (pp d) w = 0) (l) :
    2 * dot z_n l (fun r => I (B2 r * w)) + z_e * dot z_n l l ≤ AL (kp 3) w w + bil z_n z_n z_K l l := by
  have a := (dom3 K).le z_n l 1 (w + pp (vm z_n l z_Y))
  --> a : (2 * 1 * dot z_n l fun x => I (B2 x * (w + pp (vm z_n l z_Y)))) ≤ ((AL (kp 3)) (w + pp (vm z_n l z_Y))) (w + pp (vm z_n l z_Y)) + 1 ^ 2 * bil z_n z_n z_K3 l l
  have b : bil z_n z_n z_G l l = AL (kp 3) (pp (vm z_n l z_Y)) (pp (vm z_n l z_Y)) / 2 - dot z_n l fun r => I (B2 r * pp (vm z_n l z_Y)) := by
    unfold z_G; rw [bil_right]; unfold z_U; rw [bil_sub, bil_div, bil_left, bil_tr z_A, bil_A, bil_eq_mv]; congr 2; ext r
    --> r : ℕ  ⊢ mv n_p z_X (vm z_n l z_Y) r = I (B2 r * pp (vm z_n l z_Y))
    rw [← X_eq, dot_comm]; /-> ⊢ mv n_p z_X (vm z_n l z_Y) r = dot n_p (z_X r) (vm z_n l z_Y) -/ rfl
  unfold z_K; rw [bil_add, bil_add, bil_add, bil_id, bil_tr z_G, b]
  --> ⊢ … ≤ ((AL (kp 3)) w) w + (bil z_n z_n z_K3 l l + (((AL (kp 3)) (pp (vm z_n l z_Y))) (pp (vm z_n l z_Y)) / 2 - dot z_n l fun r => I (B2 r * pp (vm z_n l z_Y))) + (((AL (kp 3)) (pp (vm z_n l z_Y))) (pp (vm z_n l z_Y)) / 2 - dot z_n l fun r => I (B2 r * pp (vm z_n l z_Y))) + z_e * dot z_n l l)
  simp only [map_add, LinearMap.add_apply, AL_symm (u := w) (v := pp _), hw, dot, mul_add, sum_add_distrib] at a ⊢; linarith
theorem stepC (K : KLem.Facts) (F : Clus.Facts) (H : Heis.Facts) (R : Rad.Facts) (O : One.Facts) {c} (hc : c < 3) (u : V) :
    hC c (chi c * u) (chi c * u) + hA c u u + (bil (M + 1) (M + 1) (z_M c) (xw c u) (xw c u) +
      r_th c * (2 * (xw c u M * I (XI c * (chi c * u))) - z_z c * (xw c u M * xw c u M))) ≤
      r_th c * AL (kp c) (chi c * u) (chi c * u) + (cpar c 2 + dH c) * I (chi c * u * (chi c * u)) := by
  have a := hA_le F hc u
  --> a : hA c u u ≤ dH c * tau M (cf c) (chi c * u) (chi c * u) + bil (M + 1) (M + 1) (Hm c) (xw c u) (xw c u)
  unfold z_M; rw [bil_sub, bil_sub, bil_add, bil_id, bil_cutl, bil_cutr]
  --> ⊢ … + ((cpar c 2 + dH c) * dot (M + 1) (xw c u) (xw c u) + bil M M (cB c) (xw c u) (xw c u) - bil (M + 1) (M + 1) (cm c) (xw c u) (xw c u) - bil (M + 1) (M + 1) (Hm c) (xw c u) (xw c u) + …) ≤ …
  simp only [hC, ZZ, tau, xw] at a ⊢
  --> a : hA c u u ≤ dH c * (I (chi c * u * (chi c * u)) - dot (M + 1) (xx (cf c) (chi c * u)) (xx (cf c) (chi c * u))) + bil (M + 1) (M + 1) (Hm c) (xx (cf c) (chi c * u)) (xx (cf c) (chi c * u))
  --> ⊢ (long)
  generalize chi c * u = w at *
  --> w : V
  --> a : hA c u u ≤ dH c * (I (w * w) - dot (M + 1) (xx (cf c) w) (xx (cf c) w)) + bil (M + 1) (M + 1) (Hm c) (xx (cf c) w) (xx (cf c) w)
  --> ⊢ (long)
  have e : w = qq M (cf c) w + xx (cf c) w M • cf c M := (sub_add_cancel ..).symm
  generalize qq M (cf c) w = q at *; generalize xx (cf c) w M = x at *
  --> q : V;  x : ℝ;  e : w = q + x • cf c M  ⊢ (long)
  have he : 0 < r_xe := ps_pos _
  have t : th c = r_th c * (1 - r_xe) := (div_mul_cancel₀ _ (sub_pos.2 R.1).ne').symm
  have k : kp 4 = kp c := by unfold kp; /-> ⊢ ps (kd 4 0 0) = ps (kd c 0 0) -/ rw [O.1 c hc]
  have o (i j) : I (EV (ce c i) * EV (ce c j)) = z_o c i j := by rw [EV_mul, I_EV]; /-> ⊢ OV (ce c i + ce c j).p = z_o c i j -/ rfl
  have za : AL (kp c) (cf c M) (cf c M) = z_a c := by rw [cf_M', map_cb2]; simp only [AL_k (kp c), AL_G, o]; /-> ⊢ ∑ x ∈ range nph, pc c x * ∑ x_1 ∈ range nph, pc c x_1 * (KIN (ce c x).p (ce c x_1).p (ce c x + ce c x_1).p + kp c * z_o c x x_1) = z_a c -/ rfl
  have zs : I (XI c * cf c M) = z_s c := by rw [cf_M', XI, I_cb2]; simp only [o]; /-> ⊢ ∑ x ∈ range z_x, z_xi c x * ∑ x_1 ∈ range nph, pc c x_1 * z_o c x x_1 = z_s c -/ rfl
  have d (v) : 2 * x * I (XI c * v) ≤ AL (kp c) v v + x ^ 2 * z_k c := by
    have := ((domK K (j := 4) (by omega)).cp id (ce c)).le z_x (z_xi c) x v
    --> this : (2 * x * dot z_x (z_xi c) fun x => I (EV (ce c x) * id v)) ≤ ((AL (kp 4)) (id v)) (id v) + x ^ 2 * bil z_x z_x (fun i j => HK 4 (ce c i) (ce c j)) (z_xi c) (z_xi c)
    rw [← bil_nest, k] at this; rw [XI, I_cbl]; /-> this : … ≤ ((AL (kp c)) (id v)) (id v) + x ^ 2 * ∑ i ∈ range z_x, z_xi c i * ∑ j ∈ range z_x, z_xi c j * HK 4 (ce c i) (ce c j)  ⊢ 2 * x * ∑ i ∈ range z_x, z_xi c i * I (EV (ce c i) * v) ≤ ((AL (kp c)) v) v + x ^ 2 * z_k c -/ exact this
  have z : r_xe * z_z c = r_xe * (2 * z_s c - z_a c) + (z_a c - 2 * z_s c + z_k c) := by unfold z_z; /-> ⊢ r_xe * (2 * z_s c - z_a c + (z_a c - 2 * z_s c + z_k c) / r_xe) = … -/ field_simp
  have m : (1 - r_xe) * AL (kp c) q q + (2 * (x * I (XI c * w)) - z_z c * (x * x)) ≤ AL (kp c) w w := by
    have := d (r_xe • q + x • cf c M)
    --> this : 2 * x * I (XI c * (r_xe • q + x • cf c M)) ≤ ((AL (kp c)) (r_xe • q + x • cf c M)) (r_xe • q + x • cf c M) + x ^ 2 * z_k c
    refine le_of_mul_le_mul_left ?_ he
    --> ⊢ r_xe * ((1 - r_xe) * ((AL (kp c)) q) q + …) ≤ r_xe * ((AL (kp c)) w) w
    rw [e]; simp only [mul_add, mul_smul_comm, map_add, map_smul, LinearMap.add_apply, LinearMap.smul_apply, smul_eq_mul, za, zs] at this ⊢
    --> this : 2 * x * (r_xe * I (XI c * q)) + 2 * x * (x * z_s c) ≤ r_xe * (r_xe * ((AL (kp c)) q) q) + r_xe * (x * ((AL (kp c)) (cf c M)) q) + (x * (r_xe * ((AL (kp c)) q) (cf c M)) + x * (x * z_a c)) + x ^ 2 * z_k c
    --> ⊢ r_xe * ((1 - r_xe) * ((AL (kp c)) q) q) + r_xe * (2 * (x * I (XI c * q)) + 2 * (x * (x * z_s c)) - z_z c * (x * x)) ≤ r_xe * ((AL (kp c)) q) q + r_xe * (x * ((AL (kp c)) (cf c M)) q) + (r_xe * (x * ((AL (kp c)) q) (cf c M)) + r_xe * (x * (x * z_a c)))
    linear_combination this - x ^ 2 * z
  rw [t]; linarith [mul_le_mul_of_nonneg_left m (O.2.1 c hc)]
theorem diag1 (K : KLem.Facts) (F : Clus.Facts) (H : Heis.Facts) (R : Rad.Facts) (P : Pw.Facts) (C : Chan.Facts) (O : One.Facts) (u : V) :
    ∑ c ∈ range 3, (hC c (chi c * u) (chi c * u) + hA c u u) ≤ h1 V1 u u := by
  have he : 0 < z_e := ps_pos _
  have n1 : z_1 = n_p + b_N := rfl
  have n2 : z_n = z_1 + 3 * (M + 2) := rfl
  obtain ⟨c, hc⟩ := solve_pd (n := n_p) (A := z_A) he (fun x => by
    --> x : ℕ → ℝ  ⊢ z_e * dot n_p x x ≤ bil n_p n_p z_A x x
    have : 0 ≤ bil n_p n_p _ x x := O.2.2.1 x
    --> this : 0 ≤ bil n_p n_p (fun i j => z_A i j - if i = j then z_e else 0) x x
    rw [bil_sub, bil_id] at this; linarith) fun j => AL (kp 3) u (ph j)
  --> c : ℕ → ℝ;  hc : ∀ j < n_p, vm n_p c z_A j = ((AL (kp 3)) u) (ph j)
  obtain ⟨w, rfl⟩ : ∃ w, u = pp c + w := ⟨u - pp c, by abel⟩
  --> ⊢ ∑ c_1 ∈ range 3, (hC c_1 (chi c_1 * (pp c + w)) (chi c_1 * (pp c + w)) + hA c_1 (pp c + w) (pp c + w)) ≤ h1 V1 (pp c + w) (pp c + w)
  have hw (d) : AL (kp 3) (pp d) w = 0 := by
    rw [pp, map_cbl]; refine sum_eq_zero fun j hj => ?_
    --> j : ℕ;  hj : j ∈ range n_p  ⊢ d j * ((AL (kp 3)) (ph j)) w = 0
    have a := hc j (mem_range.1 hj)
    --> a : vm n_p c z_A j = ((AL (kp 3)) (pp c + w)) (ph j)
    have b : AL (kp 3) (pp c) (ph j) = vm n_p c z_A j := by rw [pp, map_cbl]; simp only [AL_k (kp 3), ph, AL_G, EV_mul, I_EV]; /-> ⊢ ∑ x ∈ range n_p, c x * (KIN (GG (n_i x)).p (GG (n_i j)).p (GG (n_i x) + GG (n_i j)).p + kp 3 * OV (GG (n_i x) + GG (n_i j)).p) = vm n_p c z_A j -/ rfl
    rw [map_add, LinearMap.add_apply, b, AL_symm] at a
    --> a : vm n_p c z_A j = vm n_p c z_A j + ((AL (kp 3)) (ph j)) w
    rw [show AL (kp 3) (ph j) w = 0 by linarith, mul_zero]
  obtain ⟨l, hl⟩ := solve_pd (n := z_n) (A := z_K) he (fun x => by simpa [dot] using K_le K 0 (by simp) x) fun r => I (B2 r * w)
  --> l : ℕ → ℝ;  hl : ∀ j < z_n, vm z_n l z_K j = I (B2 j * w)
  have a1 : bil z_n z_n z_K l l ≤ AL (kp 3) w w := by
    have a := K_le K w hw l
    --> a : (2 * dot z_n l fun r => I (B2 r * w)) + z_e * dot z_n l l ≤ ((AL (kp 3)) w) w + bil z_n z_n z_K l l
    have b : bil z_n z_n z_K l l = dot z_n l fun r => I (B2 r * w) := by
      rw [bil_eq_vm, dot_comm]; /-> ⊢ dot z_n l (vm z_n l z_K) = dot z_n l fun r => I (B2 r * w) -/ exact sum_congr rfl fun r hr => by rw [hl r (mem_range.1 hr)]
    have : 0 ≤ z_e * dot z_n l l := mul_nonneg he.le (sum_nonneg fun _ _ => mul_self_nonneg _)
    linarith
  have a2 : bil z_n z_n z_P l l = ∑ t ∈ range b_N, b_g t * (b_a t * √(b_a t / π) ^ 3 * (∫ x, exp (-b_a t * ‖x - pt (b_P t)‖ ^ 2) * w.f x) ^ 2) := by
    have e : z_P = z_P_f := sy_id fun i j => sum_congr rfl fun t _ => mul_right_comm ..
    rw [e]; unfold z_P_f; rw [bil_pq]; refine sum_congr rfl fun t ht => ?_
    --> t : ℕ;  ht : t ∈ range b_N  ⊢ vm z_n l z_D t * vm z_n l (fun r t => z_K r (n_p + t)) t = …
    have ht := mem_range.1 ht
    --> ht : t < b_N
    have a : vm z_n l (fun j a => z_K j (n_p + a)) t = exp (gd (b_i t) 4) * ∫ x, exp (-b_a t * ‖x - pt (b_P t)‖ ^ 2) * w.f x := by
      refine (hl (n_p + t) (by omega)).trans ?_
      --> ⊢ I (B2 (n_p + t) * w) = rexp (gd (b_i t) 4) * ∫ (x : Space), rexp (-b_a t * ‖x - pt (b_P t)‖ ^ 2) * w.f x
      rw [B2_lo (by omega), show z_i (n_p + t) = b_i t by simp [z_i], I_eq, ← integral_const_mul]; congr 1; ext x
      --> x : Space
      --> ⊢ (EV (GG (b_i t)) * w).f x = rexp (gd (b_i t) 4) * (rexp (-b_a t * ‖x - pt (b_P t)‖ ^ 2) * w.f x)
      rw [f_mul, f_EV, ← mul_assoc, ← exp_add, nsq_pt, E]; congr 2; simp [GG, gp, Numerics.mk, b_a, b_P]; ring
    have b : vm z_n l z_D t = z_w t * vm z_n l (fun j a => z_K j (n_p + a)) t := by simp only [vm, z_D, mul_sum, mul_left_comm]
    rw [b, a, z_w]; /-> ⊢ b_g t * b_a t * √(b_a t / π) ^ 3 / rexp (gd (b_i t) 4) ^ 2 * (rexp (gd (b_i t) 4) * ∫ (x : Space), …) * (rexp (gd (b_i t) 4) * ∫ (x : Space), rexp (-b_a t * ‖x - pt (b_P t)‖ ^ 2) * w.f x) = b_g t * (b_a t * √(b_a t / π) ^ 3 * (∫ (x : Space), rexp (-b_a t * ‖x - pt (b_P t)‖ ^ 2) * w.f x) ^ 2) -/ field_simp
  have a3 : bil n_p z_n z_B c l = 2 * (r_k0 * AL 0 (pp c) w + r_c0 * I (pp c * w) + ∑ e ∈ range 6, I (pq c e * w) + AL 0 (pq c 6) w) := by
    have a (d) : dot n_p d (vm z_n l z_K) = I (pp d * w) := by
      rw [pp, I_cbl]; refine sum_congr rfl fun i hi => ?_
      --> i : ℕ;  hi : i ∈ range n_p  ⊢ d i * vm z_n l z_K i = d i * I (ph i * w)
      have hi := mem_range.1 hi
      --> hi : i < n_p
      rw [hl i (by omega), B2_lo (by omega), z_i, if_pos hi]; /-> ⊢ d i * I (EV (GG (n_i i)) * w) = d i * I (ph i * w) -/ rfl
    have b (d) : AL 0 (pp d) w = -kp 3 * I (pp d * w) := by linarith [hw d, AL_k (kp 3) (pp d) w]
    unfold z_B; rw [bil_smul, bil_right]; unfold z_C; rw [bil_sub, bil_add, bil_id, bil_smul, bil_sum]
    --> ⊢ 2 * ((r_c0 - r_k0 * kp 3) * dot n_p c (vm z_n l z_K) + ∑ a ∈ range 6, bil n_p n_p (n_C a) c (vm z_n l z_K) - kp 3 * bil n_p n_p (n_C 6) c (vm z_n l z_K)) = …
    simp only [bil_eq_vm, a, pq, b]; /-> ⊢ 2 * ((r_c0 - r_k0 * kp 3) * I (pp c * w) + ∑ x ∈ range 6, I (pp (vm n_p c (n_C x)) * w) - kp 3 * I (pp (vm n_p c (n_C 6)) * w)) = 2 * (r_k0 * (-kp 3 * I (pp c * w)) + r_c0 * I (pp c * w) + ∑ x ∈ range 6, I (pp (vm n_p c (n_C x)) * w) + -kp 3 * I (pp (vm n_p c (n_C 6)) * w)) -/ ring
  let v (i) := if i < n_p then c i else l (i - n_p)
  have a4 : bil (n_p + z_n) (n_p + z_n) z_Q v v = _ := bil_blk n_p z_n n_H z_B z_E c l
  --> a4 : bil (n_p + z_n) (n_p + z_n) z_Q v v = bil n_p n_p n_H c c + bil n_p z_n z_B c l + bil z_n z_n z_E l l
  have a5 (k) (hk : k ∈ range 3) : hC k (chi k * (pp c + w)) (chi k * (pp c + w)) + hA k (pp c + w) (pp c + w) + bil (n_p + z_n) (n_p + z_n) (z_R k) v v ≤ _ :=
    le_trans (by
      --> k : ℕ;  hk : k ∈ range 3
      --> ⊢ hC k (chi k * (pp c + w)) (chi k * (pp c + w)) + hA k (pp c + w) (pp c + w) + bil (n_p + z_n) (n_p + z_n) (z_R k) v v ≤ hC k (chi k * (pp c + w)) (chi k * (pp c + w)) + hA k (pp c + w) (pp c + w) + (bil (M + 1) (M + 1) (z_M k) (xw k (pp c + w)) (xw k (pp c + w)) + r_th k * (2 * (xw k (pp c + w) M * I (XI k * (chi k * (pp c + w)))) - z_z k * (xw k (pp c + w) M * xw k (pp c + w) M)))
      have hk := mem_range.1 hk
      --> hk : k < 3
      have a (p) (hp : p < M + 2) : vm (n_p + z_n) v (z_J k) p = I (B2 (z_1 + 3 * p + k) * (pp c + w)) := by
        rw [mul_add, map_add, ← hl _ (by omega), ← X_eq]; /-> ⊢ vm (n_p + z_n) v (z_J k) p = dot n_p c (z_X (z_1 + 3 * p + k)) + vm z_n l z_K (z_1 + 3 * p + k) -/ exact vm_blk n_p z_n (z_X _) (z_K · (z_1 + 3 * p + k)) c l
      have b (p) (hp : p < M + 1) : vm (n_p + z_n) v (z_J k) p = xw k (pp c + w) p := by rw [a p (by omega), B2_hi hk, if_pos (by omega)]
      have d : dot (n_p + z_n) v (z_J k · (M + 1)) = _ := a (M + 1) (by omega)
      --> d : (dot (n_p + z_n) v fun x => z_J k x (M + 1)) = I (B2 (z_1 + 3 * (M + 1) + k) * (pp c + w))
      have e : dot (n_p + z_n) v (z_J k · M) = _ := b M (by omega)
      --> e : (dot (n_p + z_n) v fun x => z_J k x M) = xw k (pp c + w) M
      rw [B2_hi hk, if_neg (by omega)] at d
      --> d : (dot (n_p + z_n) v fun x => z_J k x (M + 1)) = I (XI k * (chi k * (pp c + w)))
      unfold z_R; rw [bil_add, bil_smul, bil_sub, bil_smul, bil_smul, bil_outer, bil_outer, d, e, bil_left]; unfold z_N; rw [bil_right]
      --> ⊢ … + (bil (M + 1) (M + 1) (z_M k) (vm (n_p + z_n) v (z_J k)) (vm (n_p + z_n) v (z_J k)) + …) ≤ hC k (chi k * (pp c + w)) (chi k * (pp c + w)) + hA k (pp c + w) (pp c + w) + (bil (M + 1) (M + 1) (z_M k) (xw k (pp c + w)) (xw k (pp c + w)) + r_th k * (2 * (xw k (pp c + w) M * I (XI k * (chi k * (pp c + w)))) - z_z k * (xw k (pp c + w) M * xw k (pp c + w) M)))
      refine le_of_eq ?_; congr 2
      --> ⊢ bil (M + 1) (M + 1) (z_M k) (vm (n_p + z_n) v (z_J k)) (vm (n_p + z_n) v (z_J k)) = bil (M + 1) (M + 1) (z_M k) (xw k (pp c + w)) (xw k (pp c + w))
      exact sum_congr rfl fun p hp => sum_congr rfl fun q hq => by rw [b p (mem_range.1 hp), b q (mem_range.1 hq)]) (stepC K F H R O (mem_range.1 hk) (pp c + w))
  --> a5 : ∀ k ∈ range 3, hC k (chi k * (pp c + w)) (chi k * (pp c + w)) + hA k (pp c + w) (pp c + w) + bil (n_p + z_n) (n_p + z_n) (z_R k) v v ≤ r_th k * ((AL (kp k)) (chi k * (pp c + w))) (chi k * (pp c + w)) + (cpar k 2 + dH k) * I (chi k * (pp c + w) * (chi k * (pp c + w)))
  have a6 : 0 ≤ bil (n_p + z_n) (n_p + z_n) _ v v := O.2.2.2.1 v
  --> a6 : 0 ≤ bil (n_p + z_n) (n_p + z_n) (fun i j => z_Q i j + ∑ c ∈ range 3, z_R c i j) v v
  unfold z_E at a4
  --> a4 : bil (n_p + z_n) (n_p + z_n) z_Q v v = … + bil z_n z_n (fun q r => r_tr * z_K q r - z_P q r) l l
  rw [bil_add, bil_sum, a4, bil_sub, bil_smul, a2, a3, bil_H C] at a6
  have a7 := sum_le_sum a5
  --> a7 : ∑ i ∈ range 3, (hC i (chi i * (pp c + w)) (chi i * (pp c + w)) + hA i (pp c + w) (pp c + w) + bil (n_p + z_n) (n_p + z_n) (z_R i) v v) ≤ ∑ i ∈ range 3, (r_th i * ((AL (kp i)) (chi i * (pp c + w))) (chi i * (pp c + w)) + (cpar i 2 + dH i) * I (chi i * (pp c + w) * (chi i * (pp c + w))))
  rw [sum_add_distrib] at a7
  --> a7 : ∑ x ∈ range 3, (hC x (chi x * (pp c + w)) (chi x * (pp c + w)) + hA x (pp c + w) (pp c + w)) + ∑ x ∈ range 3, bil (n_p + z_n) (n_p + z_n) (z_R x) v v ≤ …
  have a8 := stepB R (pp c) w (pq c) b_N b_a b_g b_P ba_pos bg_pos (fun x hx => pw P (j := 0) (by omega) hx) (fun x hx => pw P (j := 1) (by omega) hx)
  have a9 := mul_le_mul_of_nonneg_left a1 (show 0 < r_tr from ps_pos _).le
  --> a9 : r_tr * bil z_n z_n z_K l l ≤ r_tr * ((AL (kp 3)) w) w
  linarith only [a6, a7, a8, a9]
theorem pk_diag {K : V → V → ℝ} (s : ∀ u v, K u v = K v u) (l : ∀ (a : ℝ) u v t, K (a • u + v) t = a * K u t + K v t) (d : ∀ u, 0 ≤ K u u) : PosKernel K := by
  refine ⟨s, fun n c x => ?_⟩
  --> n : ℕ;  c : Fin n → ℝ;  x : Fin n → V  ⊢ 0 ≤ ∑ i, ∑ j, c i * K (x i) (x j) * c j
  have z (t) : K 0 t = 0 := by simpa using l 1 0 0 t
  have e (S : Finset _) (t) : K (∑ i ∈ S, c i • x i) t = ∑ i ∈ S, c i * K (x i) t := by
    induction S using Finset.induction_on with
    --> ⊢ K (∑ i ∈ ∅, c i • x i) t = ∑ i ∈ ∅, c i * K (x i) t
    | empty => simp [z]
    --> i : Fin n;  h : i ∉ S;  ih : K (∑ i ∈ S, c i • x i) t = ∑ i ∈ S, c i * K (x i) t
    --> ⊢ K (∑ i ∈ insert i S, c i • x i) t = ∑ i ∈ insert i S, c i * K (x i) t
    | insert i S h ih => rw [sum_insert h, sum_insert h, l, ih]
  have f (S : Finset _) : 0 ≤ ∑ i ∈ S, ∑ j ∈ S, c i * K (x i) (x j) * c j := by
    refine (d (∑ i ∈ S, c i • x i)).trans_eq ?_
    --> ⊢ K (∑ i ∈ S, c i • x i) (∑ i ∈ S, c i • x i) = ∑ i ∈ S, ∑ j ∈ S, c i * K (x i) (x j) * c j
    rw [e]; refine sum_congr rfl fun i _ => ?_
    --> i : Fin n;  x✝ : i ∈ S  ⊢ c i * K (x i) (∑ i ∈ S, c i • x i) = ∑ j ∈ S, c i * K (x i) (x j) * c j
    rw [s, e, mul_sum]; /-> ⊢ ∑ i_1 ∈ S, c i * (c i_1 * K (x i_1) (x i)) = ∑ j ∈ S, c i * K (x i) (x j) * c j -/ exact sum_congr rfl fun j _ => by rw [s]; /-> j : Fin n;  x✝ : j ∈ S  ⊢ c i * (c j * K (x i) (x j)) = c i * K (x i) (x j) * c j -/ ring
  exact f _
theorem one1 (K : KLem.Facts) (F : Clus.Facts) (H : Heis.Facts) (R : Rad.Facts) (P : Pw.Facts) (C : Chan.Facts) (O : One.Facts) :
    PosKernel fun u v => h1 V1 u v - ∑ c ∈ range 3, (hC c (chi c * u) (chi c * v) + hA c u v) := by
  have h (u v) : h1 V1 u v = AL 0 u v + IW V1 V1_we (u * v) := rfl
  refine pk_diag (fun u v => ?_) (fun a u v t => ?_) fun u => sub_nonneg.2 (diag1 K F H R P C O u)
  --> u v : V  ⊢ … = h1 V1 v u - ∑ c ∈ range 3, (hC c (chi c * v) (chi c * u) + hA c v u)
  · rw [h, h, AL_symm, mul_comm]; congr 1; refine sum_congr rfl fun c hc => ?_
    --> c : ℕ;  hc : c ∈ range 3
    --> ⊢ hC c (chi c * u) (chi c * v) + hA c u v = hC c (chi c * v) (chi c * u) + hA c v u
    rw [hC_symm K F (mem_range.1 hc)]; congr 1; refine sum_congr rfl fun m _ => ?_
    --> m : ℕ;  x✝ : m ∈ range nmu
    --> ⊢ (I (aa c m u * (UU c m * v)) + I (aa c m v * (UU c m * u)) + I (aa c m u * aa c m v)) / 2 = (I (aa c m v * (UU c m * u)) + I (aa c m u * (UU c m * v)) + I (aa c m v * aa c m u)) / 2
    rw [mul_comm (aa c m u) (aa c m v)]; /-> ⊢ (… + I (aa c m v * aa c m u)) / 2 = … -/ ring
  --> a : ℝ;  u v t : V
  --> ⊢ h1 V1 (a • u + v) t - ∑ c ∈ range 3, (hC c (chi c * (a • u + v)) (chi c * t) + hA c (a • u + v) t) = a * (h1 V1 u t - ∑ c ∈ range 3, (hC c (chi c * u) (chi c * t) + hA c u t)) + (h1 V1 v t - ∑ c ∈ range 3, (hC c (chi c * v) (chi c * t) + hA c v t))
  have xl (f u v) : xx f (a • u + v) = fun p => a * xx f u p + xx f v p := by ext p; /-> p : ℕ  ⊢ xx f (a • u + v) p = a * xx f u p + xx f v p -/ simp [xx, mul_add, mul_smul_comm]
  have dl (n) (x y z : ℕ → ℝ) : dot n (fun p => a * x p + y p) z = a * dot n x z + dot n y z := by simp only [dot, add_mul, sum_add_distrib, mul_sum, mul_assoc]
  have cl (n) (x y : ℕ → ℝ) (g) : cb n (fun p => a * x p + y p) g = a • cb n x g + cb n y g := by simp only [cb, add_smul, sum_add_distrib, smul_sum, mul_smul]
  have ql (n f u v) : qq n f (a • u + v) = a • qq n f u + qq n f v := by simp only [qq, xl]; /-> ⊢ a • u + v - (a * xx f u n + xx f v n) • f n = a • (u - xx f u n • f n) + (v - xx f v n • f n) -/ module
  have c1 (c u v t) : hC c (a • u + v) t = a * hC c u t + hC c v t := by
    simp only [hC, ZZ, tau, ql, xl, bil_eq_mv, dl, add_mul, smul_mul_assoc, map_add, map_smul, LinearMap.add_apply, LinearMap.smul_apply, smul_eq_mul]; ring
  have c2 (c) : hA c (a • u + v) t = a * hA c u t + hA c v t := by
    simp only [hA, mul_sum, ← sum_add_distrib]; refine sum_congr rfl fun m _ => ?_
    --> m : ℕ;  x✝ : m ∈ range nmu
    --> ⊢ (I (aa c m (a • u + v) * (UU c m * t)) + I (aa c m t * (UU c m * (a • u + v))) + I (aa c m (a • u + v) * aa c m t)) / 2 = a * ((I (aa c m u * (UU c m * t)) + I (aa c m t * (UU c m * u)) + I (aa c m u * aa c m t)) / 2) + (I (aa c m v * (UU c m * t)) + I (aa c m t * (UU c m * v)) + I (aa c m v * aa c m t)) / 2
    simp only [aa, xw, mul_add, mul_smul_comm, xl, cl, add_mul, smul_mul_assoc, map_add, map_smul, smul_eq_mul]; ring
  simp only [h, mul_add, mul_smul_comm, c1, c2, add_mul, smul_mul_assoc, map_add, map_smul, LinearMap.add_apply, LinearMap.smul_apply, smul_eq_mul, sum_add_distrib, ← mul_sum]; ring
theorem four (P : Pw.Facts) (x : Space) : ∑ c ∈ range 3, (chi c).f x ^ 4 ≤ 1 := by
  have a : IsClosed {x : Space | ∑ c ∈ range 3, (chi c).f x ^ 4 ≤ 1} := isClosed_le (by simp only [f_chi, XR]; fun_prop) continuous_const
  refine a.closure_subset (Measure.dense_of_ae (μ := volume) (ae_off.mono fun x hx => ?_) x)
  --> hx : ∀ (e : ℕ), 0 < ‖x - RN e‖
  have := pw P (j := 2) (by omega) hx
  --> this : 0 ≤ b_k 2 + ∑ e ∈ range 6, JF 2 e ‖x - RN e‖ + ∑ t ∈ range b_N, b_w 2 t * rexp (-b_a t * ‖x - pt (b_P t)‖ ^ 2)
  simp [sum_range_succ, JF, b_k, b_w, f_chi] at this ⊢; /-> this : 0 ≤ 1 + (-XR 0 ‖x - RN 0‖ ^ 4 + -XR 1 ‖x - RN 1‖ ^ 4 + -XR 2 ‖x - RN 2‖ ^ 4)  ⊢ XR 0 ‖x - RN 0‖ ^ 4 + XR 1 ‖x - RN 1‖ ^ 4 + XR 2 ‖x - RN 2‖ ^ 4 ≤ 1 -/ linarith
end BB
end
end

-- Module Sym
section
noncomputable section
namespace BB
open QM Finset Real
theorem hyp_le (a b c d : ℝ) : √(a ^ 2 + b ^ 2) ≤ √(c ^ 2 + d ^ 2) + |a - c| + |b - d| := by
  have h1 : |c| ≤ √(c ^ 2 + d ^ 2) := abs_le_sqrt (by nlinarith [sq_nonneg d])
  have h2 : |d| ≤ √(c ^ 2 + d ^ 2) := abs_le_sqrt (by nlinarith [sq_nonneg c])
  have h3 := sq_sqrt (x := c ^ 2 + d ^ 2) (by positivity)
  --> h3 : √(c ^ 2 + d ^ 2) ^ 2 = c ^ 2 + d ^ 2
  have h4 := (le_abs_self (c * (a - c))).trans ((abs_mul _ _).trans_le (mul_le_mul_of_nonneg_right h1 (abs_nonneg _)))
  --> h4 : c * (a - c) ≤ √(c ^ 2 + d ^ 2) * |a - c|
  have h5 := (le_abs_self (d * (b - d))).trans ((abs_mul _ _).trans_le (mul_le_mul_of_nonneg_right h2 (abs_nonneg _)))
  --> h5 : d * (b - d) ≤ √(c ^ 2 + d ^ 2) * |b - d|
  refine sqrt_le_iff.2 ⟨by positivity, ?_⟩
  --> ⊢ a ^ 2 + b ^ 2 ≤ (√(c ^ 2 + d ^ 2) + |a - c| + |b - d|) ^ 2
  linarith [sq_abs (a - c), sq_abs (b - d), mul_nonneg (abs_nonneg (a - c)) (abs_nonneg (b - d))]
variable {N : ℕ} {S : Particles N} {f g : Config N → ℝ}
theorem hyp_tr (hf : Trial f) (hg : Trial g) : Trial fun x => √(f x ^ 2 + g x ^ 2) := by
  refine ⟨fun n => ?_⟩
  --> n : ℕ  ⊢ ∃ K, LipschitzWith K fun x => (1 + ‖x‖) ^ n * √(f x ^ 2 + g x ^ 2)
  obtain ⟨K, hK⟩ := hf.weighted n
  --> K : NNReal;  hK : LipschitzWith K fun x => (1 + ‖x‖) ^ n * f x
  obtain ⟨L, hL⟩ := hg.weighted n
  --> L : NNReal;  hL : LipschitzWith L fun x => (1 + ‖x‖) ^ n * g x
  have e : ∀ x, (1 + ‖x‖) ^ n * √(f x ^ 2 + g x ^ 2) = √(((1 + ‖x‖) ^ n * f x) ^ 2 + ((1 + ‖x‖) ^ n * g x) ^ 2) := fun x => by
    --> x : Config N
    --> ⊢ (1 + ‖x‖) ^ n * √(f x ^ 2 + g x ^ 2) = √(((1 + ‖x‖) ^ n * f x) ^ 2 + ((1 + ‖x‖) ^ n * g x) ^ 2)
    rw [mul_pow, mul_pow, ← mul_add, sqrt_mul (sq_nonneg _), sqrt_sq (by positivity)]
  refine ⟨K + L, LipschitzWith.of_le_add_mul _ fun x y => ?_⟩
  --> x y : Config N
  --> ⊢ (1 + ‖x‖) ^ n * √(f x ^ 2 + g x ^ 2) ≤ (1 + ‖y‖) ^ n * √(f y ^ 2 + g y ^ 2) + ↑(K + L) * dist x y
  have h1 := hK.dist_le_mul x y
  --> h1 : dist ((1 + ‖x‖) ^ n * f x) ((1 + ‖y‖) ^ n * f y) ≤ ↑K * dist x y
  have h2 := hL.dist_le_mul x y
  --> h2 : dist ((1 + ‖x‖) ^ n * g x) ((1 + ‖y‖) ^ n * g y) ≤ ↑L * dist x y
  rw [Real.dist_eq] at h1 h2
  --> h1 : |(1 + ‖x‖) ^ n * f x - (1 + ‖y‖) ^ n * f y| ≤ ↑K * dist x y
  --> h2 : |(1 + ‖x‖) ^ n * g x - (1 + ‖y‖) ^ n * g y| ≤ ↑L * dist x y
  rw [e, e]; push_cast
  --> ⊢ √(((1 + ‖x‖) ^ n * f x) ^ 2 + ((1 + ‖x‖) ^ n * g x) ^ 2) ≤ √(((1 + ‖y‖) ^ n * f y) ^ 2 + ((1 + ‖y‖) ^ n * g y) ^ 2) + (↑K + ↑L) * dist x y
  linarith [hyp_le ((1 + ‖x‖) ^ n * f x) ((1 + ‖x‖) ^ n * g x) ((1 + ‖y‖) ^ n * f y) ((1 + ‖y‖) ^ n * g y)]
theorem hyp_en (hm : S.mass = fun _ => 1) (hV : Weight S.potential) (hf : Trial f) (hg : Trial g) :
    S.energy (fun x => √(f x ^ 2 + g x ^ 2)) ≤ S.energy f + S.energy g := by
  have hh := hyp_tr hf hg
  --> hh : Trial fun x => √(f x ^ 2 + g x ^ 2)
  set h := fun x => √(f x ^ 2 + g x ^ 2)
  --> ⊢ S.energy h ≤ S.energy f + S.energy g
  have e : ∀ x, h x ^ 2 = f x ^ 2 + g x ^ 2 := fun x => sq_sqrt (by positivity)
  have h0 : ∀ x, 0 ≤ h x := fun x => sqrt_nonneg _
  clear_value h
  have i1 : ∀ {f : Config N → ℝ}, Trial f → Integrable fun x => S.potential x * f x ^ 2 := fun hf => (hV.mul_rapid (by fun_prop)).integrable
  have i2 : ∀ {f : Config N → ℝ} i, Trial f → Integrable fun x => gradSqOf i f x := fun i hf => by fun_prop
  rw [QM.energy_eq hV hf, QM.energy_eq hV hg, QM.energy_eq hV hh, add_add_add_comm, ← sum_add_distrib, ← integral_add (i1 hf) (i1 hg)]
  --> ⊢ ∑ i, (∫ (x : Config N), gradSqOf i h x) / (2 * S.mass i) + ∫ (x : Fin N → Space), S.potential x * h x ^ 2 ≤ ∑ x, ((∫ (x_1 : Config N), gradSqOf x f x_1) / (2 * S.mass x) + (∫ (x_1 : Config N), gradSqOf x g x_1) / (2 * S.mass x)) + ∫ (a : Fin N → Space), S.potential a * f a ^ 2 + S.potential a * g a ^ 2 ∂volume
  refine add_le_add (sum_le_sum fun i _ => ?_) (by simp only [e, mul_add, le_refl])
  --> i : Fin N;  x✝ : i ∈ univ
  --> ⊢ … ≤ (∫ (x : Config N), gradSqOf i f x) / (2 * S.mass i) + (∫ (x : Config N), gradSqOf i g x) / (2 * S.mass i)
  rw [← add_div, hm, ← integral_add (i2 i hf) (i2 i hg)]
  --> ⊢ (∫ (x : Config N), gradSqOf i h x) / (2 * (fun x => 1) i) ≤ (∫ (a : Config N), gradSqOf i f a + gradSqOf i g a ∂volume) / (2 * (fun x => 1) i)
  refine div_le_div_of_nonneg_right (integral_mono_ae (i2 i hh) ((i2 i hf).add (i2 i hg)) ?_) (by norm_num)
  --> ⊢ gradSqOf i h ≤ᵐ[volume] fun a => gradSqOf i f a + gradSqOf i g a
  filter_upwards [hf.ae_differentiableAt, hg.ae_differentiableAt, hh.ae_differentiableAt] with x df dg dh
  --> x : Config N;  df : DifferentiableAt ℝ f x;  dg : DifferentiableAt ℝ g x;  dh : DifferentiableAt ℝ h x
  --> ⊢ gradSqOf i h x ≤ gradSqOf i f x + gradSqOf i g x
  simp only [gradSqOf, ← sum_add_distrib]; refine sum_le_sum fun k _ => ?_
  --> k : Fin 3;  x✝ : k ∈ univ
  --> ⊢ pd (unitOf i k) h x ^ 2 ≤ pd (unitOf i k) f x ^ 2 + pd (unitOf i k) g x ^ 2
  generalize unitOf i k = v
  --> v : Config N  ⊢ pd v h x ^ 2 ≤ pd v f x ^ 2 + pd v g x ^ 2
  rcases (h0 x).eq_or_lt with z | z
  --> z : 0 = h x
  · have : fderiv ℝ h x = 0 := IsLocalMin.fderiv_eq_zero (Filter.Eventually.of_forall fun y => z ▸ h0 y)
    rw [pd, this]; simp; /-> ⊢ 0 ≤ pd v f x ^ 2 + pd v g x ^ 2 -/ positivity
  --> z : 0 < h x
  · have d1 := dh.hasFDerivAt.mul dh.hasFDerivAt
    --> d1 : HasFDerivAt (h * h) (h x • fderiv ℝ h x + h x • fderiv ℝ h x) x
    rw [show h * h = f * f + g * g from funext fun x => by simpa [sq] using e x] at d1
    --> d1 : HasFDerivAt (f * f + g * g) (h x • fderiv ℝ h x + h x • fderiv ℝ h x) x
    have d2 := congr($(d1.unique ((df.hasFDerivAt.mul df.hasFDerivAt).add (dg.hasFDerivAt.mul dg.hasFDerivAt))) v)
    --> d2 : (h x • fderiv ℝ h x + h x • fderiv ℝ h x) v = (f x • fderiv ℝ f x + f x • fderiv ℝ f x + (g x • fderiv ℝ g x + g x • fderiv ℝ g x)) v
    have d3 : h x * pd v h x = f x * pd v f x + g x * pd v g x := by simp at d2; simp only [pd]; /-> d2 : h x * (fderiv ℝ h x) v + h x * (fderiv ℝ h x) v = f x * (fderiv ℝ f x) v + f x * (fderiv ℝ f x) v + (g x * (fderiv ℝ g x) v + g x * (fderiv ℝ g x) v)  ⊢ h x * (fderiv ℝ h x) v = f x * (fderiv ℝ f x) v + g x * (fderiv ℝ g x) v -/ linarith
    refine le_of_mul_le_mul_left ?_ (pow_pos z 2)
    --> ⊢ h x ^ 2 * pd v h x ^ 2 ≤ h x ^ 2 * (pd v f x ^ 2 + pd v g x ^ 2)
    rw [← mul_pow, d3, e]; /-> ⊢ (f x * pd v f x + g x * pd v g x) ^ 2 ≤ (f x ^ 2 + g x ^ 2) * (pd v f x ^ 2 + pd v g x ^ 2) -/ linarith [sq_nonneg (f x * pd v g x - g x * pd v f x)]
theorem symz (hm : S.mass = fun _ => 1) (hV : Weight S.potential) (hs : ∀ (σ : Equiv.Perm (Fin N)) x, S.potential (x ∘ σ) = S.potential x) (hf : Trial f)
    (h : S.energy f < 0) : ∃ g, Trial g ∧ (∀ (σ : Equiv.Perm (Fin N)) x, g (x ∘ σ) = g x) ∧ S.energy g < 0 := by
  have e : ∀ σ : Equiv.Perm (Fin N), S.energy (fun x => f (x ∘ σ)) = S.energy f := fun σ => by
    --> σ : Equiv.Perm (Fin N)  ⊢ (S.energy fun x => f (x ∘ ⇑σ)) = S.energy f
    unfold Particles.energy; refine Eq.trans ?_ (integral_relabel σ _)
    --> ⊢ ∫ (x : Fin N → Space), kinetic S.mass (fun x => f (x ∘ ⇑σ)) x + S.potential x * (fun x => f (x ∘ ⇑σ)) x ^ 2 = ∫ (x : Config N), kinetic S.mass f (x ∘ ⇑σ) + S.potential (x ∘ ⇑σ) * f (x ∘ ⇑σ) ^ 2
    congr 1; ext x; rw [hs, kinetic_eq, kinetic_eq, hm, ← Equiv.sum_comp σ]; /-> x : Fin N → Space  ⊢ ∑ i, gradSqOf (σ i) (fun x => f (x ∘ ⇑σ)) x / (2 * (fun x => 1) (σ i)) + … = ∑ i, gradSqOf i f (x ∘ ⇑σ) / (2 * (fun x => 1) i) + S.potential x * f (x ∘ ⇑σ) ^ 2 -/ simp only [gradSqOf, pd_relabel]
  have k : ∀ s : Finset (Equiv.Perm (Fin N)), Trial (fun x : Config N => √(∑ σ ∈ s, f (x ∘ σ) ^ 2)) ∧ S.energy (fun x => √(∑ σ ∈ s, f (x ∘ σ) ^ 2)) ≤ ∑ _σ ∈ s, S.energy f := fun s => by
    --> s : Finset (Equiv.Perm (Fin N))
    --> ⊢ (Trial fun x => √(∑ σ ∈ s, f (x ∘ ⇑σ) ^ 2)) ∧ (S.energy fun x => √(∑ σ ∈ s, f (x ∘ ⇑σ) ^ 2)) ≤ ∑ _σ ∈ s, S.energy f
    induction s using Finset.induction_on with
    --> ⊢ (Trial fun x => √(∑ σ ∈ ∅, f (x ∘ ⇑σ) ^ 2)) ∧ (S.energy fun x => √(∑ σ ∈ ∅, f (x ∘ ⇑σ) ^ 2)) ≤ ∑ _σ ∈ ∅, S.energy f
    | empty => exact ⟨⟨fun n => ⟨0, by simp⟩⟩, by simp [Particles.energy, kinetic]⟩
    | insert σ s hσ ih =>
      --> σ : Equiv.Perm (Fin N);  hσ : σ ∉ s
      --> ih : (Trial fun x => √(∑ σ ∈ s, f (x ∘ ⇑σ) ^ 2)) ∧ (S.energy fun x => √(∑ σ ∈ s, f (x ∘ ⇑σ) ^ 2)) ≤ ∑ _σ ∈ s, S.energy f
      --> ⊢ (Trial fun x => √(∑ σ ∈ insert σ s, f (x ∘ ⇑σ) ^ 2)) ∧ (S.energy fun x => √(∑ σ ∈ insert σ s, f (x ∘ ⇑σ) ^ 2)) ≤ ∑ _σ ∈ insert σ s, S.energy f
      have t := hf.comp (Proper.perm σ)
      --> t : Trial fun x => f (x ∘ ⇑σ)
      have a := hyp_tr t ih.1
      --> a : Trial fun x => √(f (x ∘ ⇑σ) ^ 2 + √(∑ σ ∈ s, f (x ∘ ⇑σ) ^ 2) ^ 2)
      have b := hyp_en hm hV t ih.1
      --> b : (S.energy fun x => √(f (x ∘ ⇑σ) ^ 2 + √(∑ σ ∈ s, f (x ∘ ⇑σ) ^ 2) ^ 2)) ≤ (S.energy fun x => f (x ∘ ⇑σ)) + S.energy fun x => √(∑ σ ∈ s, f (x ∘ ⇑σ) ^ 2)
      simp only [sq_sqrt (sum_nonneg fun _ _ => sq_nonneg _)] at a b
      --> a : Trial fun x => √(f (x ∘ ⇑σ) ^ 2 + ∑ i ∈ s, f (x ∘ ⇑i) ^ 2)
      --> b : (S.energy fun x => √(f (x ∘ ⇑σ) ^ 2 + ∑ i ∈ s, f (x ∘ ⇑i) ^ 2)) ≤ …
      simp only [sum_insert hσ]; /-> ⊢ (Trial fun x => √(f (x ∘ ⇑σ) ^ 2 + ∑ σ ∈ s, f (x ∘ ⇑σ) ^ 2)) ∧ (S.energy fun x => √(f (x ∘ ⇑σ) ^ 2 + ∑ σ ∈ s, f (x ∘ ⇑σ) ^ 2)) ≤ S.energy f + ∑ _σ ∈ s, S.energy f -/ exact ⟨a, by linarith [ih.2, e σ]⟩
  exact ⟨_, (k univ).1, fun σ x => congrArg _ (Equiv.sum_comp (Equiv.mulLeft σ) fun τ => f (x ∘ τ) ^ 2), (k univ).2.trans_lt (sum_neg (fun _ _ => h) univ_nonempty)⟩
end BB
end
end

-- Module Up
def Up.Facts : Prop :=
  (∀ «a» : ℕ, «a» < (100 : ℕ) → (∀ «b» : ℕ, «b» < (100 : ℕ) → (((Numerics.«ta» (Numerics.«ix» «a» «b»)) = (max «a» «b»)) ∧ ((Numerics.«tb» (Numerics.«ix» «a» «b»)) = (min «a» «b»))))) ∧
  (∀ «a» : ℕ, «a» < Numerics.«oP0» → (∀ «b» : ℕ, «b» < Numerics.«oP0» → ((Numerics.«ix» «a» «b») < Numerics.«oT0»))) ∧
  (∀ «a» : ℕ, «a» < Numerics.«oP1» → (∀ «b» : ℕ, «b» < Numerics.«oP1» → ((Numerics.«ix» «a» «b») < Numerics.«oT1»))) ∧
  (∀ «a» : ℕ, «a» < Numerics.«oP2» → (∀ «b» : ℕ, «b» < Numerics.«oP2» → ((Numerics.«ix» «a» «b») < Numerics.«oT2»))) ∧
  True
section
noncomputable section
namespace BB
open QM Finset Numerics Real
def cw (a b : V) : ℝ := ∫ x, ∫ y, a.f x * b.f y / ‖x - y‖
theorem cw_lin (a b c d : V) (p q r s : ℝ) : cw (p • a + q • b) (r • c + s • d) = p * (r * cw a c + s * cw a d) + q * (r * cw b c + s * cw b d) := by
  simpa [cw] using repulsion_sum_sum (ρ := fun i => (![a, b] i).f) (σ := fun i => (![c, d] i).f) univ univ ![p, q] ![r, s] (fun _ _ => V.ra _) fun _ _ => V.ra _
def CW : BF := LinearMap.mk₂ ℝ cw (fun a b c => by simpa using cw_lin a b c c 1 1 1 0) (fun p a c => by simpa using cw_lin a a c c p 0 1 0)
  (fun a c d => by simpa using cw_lin a a c d 1 0 1 1) (fun p a c => by simpa using cw_lin a a c c 1 0 p 0)
def CQ (g : GP) (k : ℕ) : ℝ := cq k (g.p 0) (g.p 1) (g.p 2) (g.p 3) (g.p 4)
def REP (p q : ℕ → ℝ) : ℝ := rep (p 0) (p 1) (p 2) (p 3) (p 4) (q 0) (q 1) (q 2) (q 3) (q 4)
theorem CQ_pos (g) : 0 < CQ g 0 := by simpa [CQ, cq] using g.pos
theorem EV_hg (g : GP) (x) : (EV g).f x = CQ g 4 * CQ g 0 * hermiteGauss (CQ g 0) 0 (!₂[CQ g 1, CQ g 2, CQ g 3] - x) := by
  have := g.pos.ne'
  --> this : g.p 0 ≠ 0
  rw [hermiteGauss_zero, nsq, f_EV, E]; simp [CQ, cq, this, ← exp_add]; field_simp; /-> ⊢ g.p 0 * (-(g.p 0 * (x.ofLp 0 ^ 2 + x.ofLp 1 ^ 2 + x.ofLp 2 ^ 2)) + 2 * (x.ofLp 0 * g.p 1 + x.ofLp 1 * g.p 2 + x.ofLp 2 * g.p 3) + g.p 4) = g.p 1 ^ 2 + g.p 2 ^ 2 + g.p 3 ^ 2 + g.p 0 * g.p 4 + -((g.p 1 - g.p 0 * x.ofLp 0) ^ 2 + (g.p 2 - g.p 0 * x.ofLp 1) ^ 2 + (g.p 3 - g.p 0 * x.ofLp 2) ^ 2) -/ ring
theorem hc0 (p X) : hermiteCoulomb 0 p 0 X = Numerics.boys 0 (p * (X 0 ^ 2 + X 1 ^ 2 + X 2 ^ 2)) := by
  rw [show (0 : Fin 3 → ℕ) = ![0, 0, 0] by decide, hermiteCoulomb_zero]; simp
theorem CW_EV (g h : GP) : CW (EV g) (EV h) = REP (CQ g) (CQ h) := by
  have e : ∀ a b c d r : ℝ, a * b * (c * d) / r = a * c * (b * d / r) := fun _ _ _ _ _ => by ring
  change cw _ _ = _
  --> ⊢ cw (EV g) (EV h) = REP (CQ g) (CQ h)
  simp only [cw, EV_hg, e (CQ g 4 * CQ g 0) _ (CQ h 4 * CQ h 0), integral_const_mul]
  --> ⊢ CQ g 4 * CQ g 0 * (CQ h 4 * CQ h 0) * ∫ (a : Space) (a_1 : Space), hermiteGauss (CQ g 0) 0 (!₂[CQ g 1, CQ g 2, CQ g 3] - a) * hermiteGauss (CQ h 0) 0 (!₂[CQ h 1, CQ h 2, CQ h 3] - a_1) / ‖a - a_1‖ = REP (CQ g) (CQ h)
  rw [hermiteGauss_repulsion (CQ_pos g) (CQ_pos h), add_zero, hc0]
  --> ⊢ CQ g 4 * CQ g 0 * (CQ h 4 * CQ h 0) * (2 * π ^ 2 * √(π / (CQ g 0 + CQ h 0)) / (CQ g 0 * CQ h 0) * ((-1) ^ (0 0 + 0 1 + 0 2) * boys 0 (CQ g 0 * CQ h 0 / (CQ g 0 + CQ h 0) * ((!₂[CQ g 1, CQ g 2, CQ g 3] - !₂[CQ h 1, CQ h 2, CQ h 3]).ofLp 0 ^ 2 + (!₂[CQ g 1, CQ g 2, CQ g 3] - !₂[CQ h 1, CQ h 2, CQ h 3]).ofLp 1 ^ 2 + (!₂[CQ g 1, CQ g 2, CQ g 3] - !₂[CQ h 1, CQ h 2, CQ h 3]).ofLp 2 ^ 2)))) = REP (CQ g) (CQ h)
  have := (CQ_pos g).ne'; have := (CQ_pos h).ne'
  --> this✝ : CQ g 0 ≠ 0;  this : CQ h 0 ≠ 0
  simp [REP, rep]; /-> ⊢ CQ g 4 * CQ g 0 * (CQ h 4 * CQ h 0) * (… * boys 0 (CQ g 0 * CQ h 0 / (CQ g 0 + CQ h 0) * ((CQ g 1 - CQ h 1) ^ 2 + (CQ g 2 - CQ h 2) ^ 2 + (CQ g 3 - CQ h 3) ^ 2))) = CQ g 4 * CQ h 4 * √(π / (CQ g 0 + CQ h 0)) * boys 0 (CQ g 0 * CQ h 0 / (CQ g 0 + CQ h 0) * ((CQ g 1 - CQ h 1) ^ 2 + (CQ g 2 - CQ h 2) ^ 2 + (CQ g 3 - CQ h 3) ^ 2)) * (2 * π ^ 2) -/ field_simp
theorem VN_EV (g : GP) : IW VN VN_we (EV g) = att (CQ g 0) (CQ g 1) (CQ g 2) (CQ g 3) (CQ g 4) := by
  change ∫ y, VN y * _ = _
  --> ⊢ ∫ (y : Space), VN y * (EV g).f y = att (CQ g 0) (CQ g 1) (CQ g 2) (CQ g 3) (CQ g 4)
  simp only [VN, neg_mul, sum_mul, integral_neg, att, mul_assoc (zn _)]
  --> ⊢ -∫ (a : Space), ∑ x ∈ range 6, zn x * (1 / ‖a - RN x‖ * (EV g).f a) = -∑ c ∈ range 6, zn c * (2 * π * CQ g 4 * boys 0 (CQ g 0 * ((CQ g 1 - rn c 0) ^ 2 + (CQ g 2 - rn c 1) ^ 2 + (CQ g 3 - rn c 2) ^ 2)))
  rw [integral_finsetSum _ fun c _ => ((EV g).wi (by fun_prop)).const_mul _]
  --> ⊢ -∑ i ∈ range 6, ∫ (a : Space), zn i * (1 / ‖a - RN i‖ * (EV g).f a) = …
  congr 1; refine sum_congr rfl fun c _ => ?_
  --> c : ℕ;  x✝ : c ∈ range 6  ⊢ ∫ (a : Space), zn c * (1 / ‖a - RN c‖ * (EV g).f a) = …
  simp only [EV_hg, mul_left_comm _ (CQ g 4 * CQ g 0), integral_const_mul]
  --> ⊢ CQ g 4 * CQ g 0 * (zn c * ∫ (a : Space), 1 / ‖a - RN c‖ * hermiteGauss (CQ g 0) 0 (!₂[CQ g 1, CQ g 2, CQ g 3] - a)) = …
  rw [hermiteGauss_coulomb (CQ_pos g), hc0]
  --> ⊢ CQ g 4 * CQ g 0 * (zn c * (2 * π / CQ g 0 * boys 0 (CQ g 0 * ((!₂[CQ g 1, CQ g 2, CQ g 3] - RN c).ofLp 0 ^ 2 + (!₂[CQ g 1, CQ g 2, CQ g 3] - RN c).ofLp 1 ^ 2 + (!₂[CQ g 1, CQ g 2, CQ g 3] - RN c).ofLp 2 ^ 2)))) = …
  have := (CQ_pos g).ne'
  --> this : CQ g 0 ≠ 0
  simp [RN, pt]; /-> ⊢ CQ g 4 * CQ g 0 * (zn c * (2 * π / CQ g 0 * …)) = zn c * (2 * π * CQ g 4 * boys 0 (CQ g 0 * ((CQ g 1 - rn c 0) ^ 2 + (CQ g 2 - rn c 1) ^ 2 + (CQ g 3 - rn c 2) ^ 2))) -/ field_simp
def OB (z : ℕ) : BF := if z = 0 then BL I else AL 0 + BL (IW VN VN_we)
theorem AL_EV (g h : GP) : AL 0 (EV g) (EV h) = KIN g.p h.p (g + h).p := by
  rw [← flux g h (g + h) (fun _ => 1) fun x => (one_mul _).trans (E_add ..).symm, AL_eq]; simp
theorem OB_EV (z) (g h : GP) : OB z (EV g) (EV h) = oel z (g.p 0) (g.p 1) (g.p 2) (g.p 3) (g.p 4) (h.p 0) (h.p 1) (h.p 2) (h.p 3) (h.p 4) := by
  unfold OB oel; split_ifs
  --> h✝ : z = 0
  --> ⊢ ((BL I) (EV g)) (EV h) = ov (g.p 0 + h.p 0) (g.p 1 + h.p 1) (g.p 2 + h.p 2) (g.p 3 + h.p 3) (g.p 4 + h.p 4)
  · rw [BL_eq, EV_mul, I_EV]; /-> ⊢ OV (g + h).p = ov (g.p 0 + h.p 0) (g.p 1 + h.p 1) (g.p 2 + h.p 2) (g.p 3 + h.p 3) (g.p 4 + h.p 4) -/ rfl
  --> h✝ : ¬z = 0
  --> ⊢ ((AL 0 + BL (IW VN VN_we)) (EV g)) (EV h) = kin (g.p 0) (g.p 1) (g.p 2) (g.p 3) (h.p 0) (h.p 1) (h.p 2) (h.p 3) (g.p 0 + h.p 0) (g.p 1 + h.p 1) (g.p 2 + h.p 2) (g.p 3 + h.p 3) (g.p 4 + h.p 4) + atg (g.p 0 + h.p 0) (g.p 1 + h.p 1) (g.p 2 + h.p 2) (g.p 3 + h.p 3) (g.p 4 + h.p 4)
  · rw [LinearMap.add_apply, LinearMap.add_apply, BL_eq, EV_mul, VN_EV, AL_EV]; /-> ⊢ KIN g.p h.p (g + h).p + att (CQ (g + h) 0) (CQ (g + h) 1) (CQ (g + h) 2) (CQ (g + h) 3) (CQ (g + h) 4) = … -/ rfl
theorem CW_symm (a b : V) : CW a b = CW b a := by
  have ha := a.ra; have hb := b.ra
  --> ha : Rapid fun x => a.f x;  hb : Rapid fun x => b.f x
  have i : Integrable fun p : Space × Space => a.f p.1 * b.f p.2 / ‖p.1 - p.2‖ := by
    have w : Weight fun p : Space × Space => 1 / ‖p.1 - p.2‖ := by fun_prop
    have r : Rapid fun p : Space × Space => a.f p.1 * b.f p.2 := by first | exact Rapid.tensor ha hb | exact Rapid.pair ha hb
    exact (w.mul_rapid r).integrable.congr (.of_forall fun p => by ring)
  refine (integral_integral_swap (f := fun x y => a.f x * b.f y / ‖x - y‖) i).trans ?_
  --> ⊢ ∫ (y : Space) (x : Space), a.f x * b.f y / ‖x - y‖ = (CW b) a
  change _ = cw _ _; unfold cw; congr 1; ext x; congr 1; ext y; /-> x y : Space  ⊢ a.f y * b.f x / ‖y - x‖ = b.f x * a.f y / ‖x - y‖ -/ rw [mul_comm, norm_sub_rev]
def IX : Prop := ∀ a < 100, ∀ b < 100, ta (ix a b) = max a b ∧ tb (ix a b) = min a b
def pr (g : ℕ → V) (i : ℕ) : V := g (ta i) * g (tb i)
section
variable (U : IX) {n : ℕ} (hn : n ≤ 100) (g : ℕ → V) (L : V →ₗ[ℝ] ℝ)
include U hn
theorem pr_ix {a b} (ha : a ∈ range n) (hb : b ∈ range n) : pr g (ix a b) = g a * g b := by
  obtain ⟨h1, h2⟩ := U a ((mem_range.1 ha).trans_le hn) b ((mem_range.1 hb).trans_le hn)
  --> h1 : ta (ix a b) = max a b;  h2 : tb (ix a b) = min a b
  rw [pr, h1, h2]; /-> ⊢ g (max a b) * g (min a b) = g a * g b -/ rcases le_total a b with h | h <;> simp [h, mul_comm]
theorem half (c : ℕ → ℝ) {p} (hp : p ∈ range n) : cb n c (fun q => pr g (ix p q)) = g p * cb n c g := by
  rw [mul_cb]; /-> ⊢ (cb n c fun q => pr g (ix p q)) = cb n c fun i => g p * g i -/ exact sum_congr rfl fun q hq => congrArg _ (pr_ix U hn g hp hq)
theorem full (C : ℕ → ℕ → ℝ) (t) : ∑ p ∈ range n, C (ta t) p * ∑ q ∈ range n, C (tb t) q * L (pr g (ix p q)) = L (pr (fun a => cb n (C a) g) t) := by
  rw [pr, ← BL_eq, map_cb2]; /-> ⊢ … = ∑ i ∈ range n, C (ta t) i * ∑ j ∈ range n, C (tb t) j * ((BL L) (g i)) (g j) -/ exact sum_congr rfl fun p hp => congrArg _ (sum_congr rfl fun q hq => by rw [pr_ix U hn g hp hq]; /-> p : ℕ;  hp : p ∈ range n;  q : ℕ;  hq : q ∈ range n  ⊢ C (tb t) q * L (g p * g q) = C (tb t) q * ((BL L) (g p)) (g q) -/ rfl)
theorem quad (c d : ℕ → ℝ) : ∑ p ∈ range n, d p * ∑ r ∈ range n, d r * CW (cb n c fun q => pr g (ix p q)) (cb n c fun q => pr g (ix r q)) =
    CW (cb n c g * cb n d g) (cb n c g * cb n d g) := by
  rw [mul_comm, cb_mul, map_cb2]; /-> ⊢ … = ∑ i ∈ range n, d i * ∑ j ∈ range n, d j * (CW (g i * cb n c g)) (g j * cb n c g) -/ exact sum_congr rfl fun p hp => congrArg _ (sum_congr rfl fun q hq => by rw [half U hn g c hp, half U hn g c hq])
theorem dens {T : ℕ} (hT : ∀ a < n, ∀ b < n, ix a b < T) (m) (o G : ℕ → ℕ → ℝ) : ∑ j ∈ range m, ∑ k ∈ range m, G j k • (cb n (o j) g * cb n (o k) g) =
    cb T (fun i => ∑ a ∈ range n, ∑ b ∈ range n, if ix a b = i then ∑ j ∈ range m, o j a * ∑ k ∈ range m, G j k * o k b else 0) (pr g) := by
  have e : ∀ j, ∑ k ∈ range m, G j k • (cb n (o j) g * cb n (o k) g) = cb n (o j) g * cb n (fun b => ∑ k ∈ range m, G j k * o k b) g := fun j => by
    --> j : ℕ  ⊢ … = cb n (o j) g * cb n (fun b => ∑ k ∈ range m, G j k * o k b) g
    rw [← cb_cb, mul_cb m]; /-> ⊢ ∑ k ∈ range m, G j k • (cb n (o j) g * cb n (o k) g) = cb m (G j) fun i => cb n (o j) g * cb n (o i) g -/ rfl
  simp only [e]; simp only [cb, sum_mul_sum, smul_mul_smul_comm]; simp only [sum_smul]
  --> ⊢ ∑ x ∈ range m, ∑ x_1 ∈ range n, ∑ x_2 ∈ range n, (o x x_1 * ∑ k ∈ range m, G x k * o k x_2) • (g x_1 * g x_2) = ∑ x ∈ range T, ∑ x_1 ∈ range n, ∑ i ∈ range n, (if ix x_1 i = x then ∑ j ∈ range m, o j x_1 * ∑ k ∈ range m, G j k * o k i else 0) • pr g x
  rw [sum_comm, sum_comm (s := range T)]; refine sum_congr rfl fun a ha => ?_
  --> a : ℕ;  ha : a ∈ range n
  --> ⊢ ∑ x ∈ range m, ∑ x_1 ∈ range n, (o x a * ∑ k ∈ range m, G x k * o k x_1) • (g a * g x_1) = ∑ x ∈ range T, ∑ i ∈ range n, (if ix a i = x then ∑ j ∈ range m, o j a * ∑ k ∈ range m, G j k * o k i else 0) • pr g x
  rw [sum_comm, sum_comm (s := range T)]; refine sum_congr rfl fun b hb => ?_
  --> b : ℕ;  hb : b ∈ range n
  --> ⊢ ∑ x ∈ range m, (o x a * ∑ k ∈ range m, G x k * o k b) • (g a * g b) = ∑ x ∈ range T, (if ix a b = x then ∑ j ∈ range m, o j a * ∑ k ∈ range m, G j k * o k b else 0) • pr g x
  simp only [ite_smul, zero_smul, sum_ite_eq, mem_range, hT a (mem_range.1 ha) b (mem_range.1 hb), if_true, pr_ix U hn g ha hb, sum_smul]
end
abbrev T3 := ℝ × ℝ × V
def t3 (n : ℕ) (u v : V) : T3 := (OB 0 u v ^ (n + 2), (n + 2) * (OB 1 u v * OB 0 u v + (n + 1) * CW (u * v) (u * v) / 2) * OB 0 u v ^ n, ((n + 2) * OB 0 u v ^ (n + 1)) • (u * v))
def s3 (n m : ℕ) (c : ℕ → ℝ) (u : ℕ → V) : T3 := ∑ j ∈ range m, ∑ k ∈ range m, (c j * c k) • t3 n (u j) (u k)
def PH (c : ℝ) (a b d : T3) : ℝ := c * a.1 * b.1 * d.1 + a.2.1 * b.1 * d.1 + a.1 * b.2.1 * d.1 + a.1 * b.1 * d.2.1 + CW b.2.2 a.2.2 * d.1 + CW d.2.2 a.2.2 * b.1 + CW d.2.2 b.2.2 * a.1
def og (z i : ℕ) : V := EV (GG (un z 3 + i))
theorem CW_og (z w i j) : CW (pr (og z) i) (pr (og w) j) = REP (CQ (GG (un z 3 + ta i) + GG (un z 3 + tb i))) (CQ (GG (un w 3 + ta j) + GG (un w 3 + tb j))) := by
  simp only [pr, og, EV_mul, CW_EV]
def mo0 (a : ℕ) : V := cb oP0 (oC0 a) (og 0)
def ov0 (j : ℕ) : V := cb oM0 (oU0 j) mo0
theorem cl0 (U : IX) (hT : ∀ a < oP0, ∀ b < oP0, ix a b < oT0) : s3 4 on0 oc0 ov0 = (oN0, oH0, cb oT0 oZ0 (pr (og 0))) := by
  have hP : oP0 ≤ 100 := min_le_right _ _
  have hM : oM0 ≤ 100 := min_le_right _ _
  have a0 : oA0_f = fun i j => CW (pr (og 0) i) (pr (og 0) j) := by ext i j; rw [CW_og]; /-> i j : ℕ  ⊢ oA0_f i j = REP (CQ (GG (un 0 3 + ta i) + GG (un 0 3 + tb i))) (CQ (GG (un 0 3 + ta j) + GG (un 0 3 + tb j))) -/ rfl
  have a1 : oA0 = oA0_f := sy_id (by rw [a0]; /-> ⊢ ∀ (i j : ℕ), (fun i j => (CW (pr (og 0) i)) (pr (og 0) j)) i j = (fun i j => (CW (pr (og 0) i)) (pr (og 0) j)) j i -/ exact fun _ _ => CW_symm _ _)
  have d : ∀ i t, oD0 i t = CW (pr mo0 t) (pr (og 0) i) := fun i t => by
    --> i t : ℕ  ⊢ oD0 i t = (CW (pr mo0 t)) (pr (og 0) i)
    rw [CW_symm]; simp only [oD0, oB0, a1, a0]; /-> ⊢ ∑ x ∈ range oP0, oC0 (ta t) x * ∑ x_1 ∈ range oP0, oC0 (tb t) x_1 * (CW (pr (og 0) i)) (pr (og 0) (ix x x_1)) = (CW (pr (og 0) i)) (pr mo0 t) -/ exact full U hP _ _ _ _
  have f : ∀ s t, oF0 s t = CW (pr mo0 s) (pr mo0 t) := fun s t => by simp only [oF0, oE0, d]; /-> s t : ℕ  ⊢ ∑ x ∈ range oP0, oC0 (ta t) x * ∑ x_1 ∈ range oP0, oC0 (tb t) x_1 * (CW (pr mo0 s)) (pr (og 0) (ix x x_1)) = (CW (pr mo0 s)) (pr mo0 t) -/ exact full U hP _ _ _ _
  have k0 : ∀ j, oK0_f j = fun p r => CW (cb oM0 (oU0 j) fun q => pr mo0 (ix p q)) (cb oM0 (oU0 j) fun q => pr mo0 (ix r q)) := fun j => by
    --> j : ℕ
    --> ⊢ oK0_f j = fun p r => (CW (cb oM0 (oU0 j) fun q => pr mo0 (ix p q))) (cb oM0 (oU0 j) fun q => pr mo0 (ix r q))
    ext p r; /-> p r : ℕ  ⊢ oK0_f j p r = (CW (cb oM0 (oU0 j) fun q => pr mo0 (ix p q))) (cb oM0 (oU0 j) fun q => pr mo0 (ix r q)) -/ simp only [oK0_f, f, map_cb2]
  have k1 : ∀ j, oK0 j = oK0_f j := fun j => sy_id (by rw [k0]; /-> j : ℕ  ⊢ ∀ (i j_1 : ℕ), (fun p r => (CW (cb oM0 (oU0 j) fun q => pr mo0 (ix p q))) (cb oM0 (oU0 j) fun q => pr mo0 (ix r q))) i j_1 = (fun p r => (CW (cb oM0 (oU0 j) fun q => pr mo0 (ix p q))) (cb oM0 (oU0 j) fun q => pr mo0 (ix r q))) j_1 i -/ exact fun _ _ => CW_symm _ _)
  have w0 : oW0_f = fun j k => CW (ov0 j * ov0 k) (ov0 j * ov0 k) := by ext j k; simp only [oW0_f, k1, k0]; /-> j k : ℕ  ⊢ ∑ x ∈ range oM0, oU0 k x * ∑ x_1 ∈ range oM0, oU0 k x_1 * (CW (cb oM0 (oU0 j) fun q => pr mo0 (ix x q))) (cb oM0 (oU0 j) fun q => pr mo0 (ix x_1 q)) = … -/ exact quad U hM _ _ _
  have w1 : oW0 = oW0_f := sy_id (by rw [w0]; /-> ⊢ ∀ (i j : ℕ), (fun j k => (CW (ov0 j * ov0 k)) (ov0 j * ov0 k)) i j = (fun j k => (CW (ov0 j * ov0 k)) (ov0 j * ov0 k)) j i -/ exact fun _ _ => by simp only [mul_comm])
  have u : ∀ j, ov0 j = cb oP0 (ou0 j) (og 0) := fun j => cb_cb ..
  have s : ∀ z j k, OB z (ov0 j) (ov0 k) = oS0 z j k := fun z j k => by simp only [u, map_cb2, og, OB_EV]; /-> z j k : ℕ  ⊢ ∑ x ∈ range oP0, ou0 j x * ∑ x_1 ∈ range oP0, ou0 k x_1 * oel z ((GG (un 0 3 + x)).p 0) ((GG (un 0 3 + x)).p 1) ((GG (un 0 3 + x)).p 2) ((GG (un 0 3 + x)).p 3) ((GG (un 0 3 + x)).p 4) ((GG (un 0 3 + x_1)).p 0) ((GG (un 0 3 + x_1)).p 1) ((GG (un 0 3 + x_1)).p 2) ((GG (un 0 3 + x_1)).p 3) ((GG (un 0 3 + x_1)).p 4) = oS0 z j k -/ rfl
  refine Prod.ext ?_ (Prod.ext ?_ (Eq.trans ?_ (dens U hP (og 0) hT on0 ou0 oG0))) <;>
    simp only [s3, t3, Prod.fst_sum, Prod.snd_sum, Prod.smul_mk, s, oN0, oH0, oG0, w1, w0, ← u, smul_eq_mul, smul_smul] <;> norm_num
def mo1 (a : ℕ) : V := cb oP1 (oC1 a) (og 1)
def ov1 (j : ℕ) : V := cb oM1 (oU1 j) mo1
theorem cl1 (U : IX) (hT : ∀ a < oP1, ∀ b < oP1, ix a b < oT1) : s3 2 on1 oc1 ov1 = (oN1, oH1, cb oT1 oZ1 (pr (og 1))) := …  -- left out, as it's much like another proof
def mo2 (a : ℕ) : V := cb oP2 (oC2 a) (og 2)
def ov2 (j : ℕ) : V := cb oM2 (oU2 j) mo2
theorem cl2 (U : IX) (hT : ∀ a < oP2, ∀ b < oP2, ix a b < oT2) : s3 7 on2 oc2 ov2 = (oN2, oH2, cb oT2 oZ2 (pr (og 2))) := …  -- left out, as it's much like another proof
def cz (i : Fin 19) : Fin 3 := if i.1 < 6 then 0 else if i.1 < 10 then 1 else 2
theorem cnt {α β : Type} [Fintype β] [DecidableEq β] (t : Finset α) (g : α → β) (n : β → ℕ) (h : ∀ b, (t.filter fun a => g a = b).card = n b) (F : β → ℝ) :
    ∑ a ∈ t, F (g a) = ∑ b, n b * F b ∧ ∏ a ∈ t, F (g a) = ∏ b, F b ^ n b := by
  rw [← sum_fiberwise' t g F, ← prod_fiberwise' t g F]; /-> ⊢ ∑ j, ∑ i ∈ t with g i = j, F j = ∑ b, ↑(n b) * F b ∧ ∏ j, ∏ i ∈ t with g i = j, F j = ∏ b, F b ^ n b -/ simp [h]
theorem count3 (c : ℝ) (s h : Fin 3 → ℝ) (w : Fin 3 → Fin 3 → ℝ) : c * ∏ i, s (cz i) + ∑ i, h (cz i) * ∏ m ∈ univ.erase i, s (cz m) +
    ∑ i, ∑ j ∈ Iio i, w (cz i) (cz j) * ∏ m ∈ (univ.erase j).erase i, s (cz m) = c * ∏ z, s z ^ (![6, 4, 9] z) +
    ∑ a, (![6, 4, 9] a : ℕ) * (h a * ∏ z, s z ^ (![6, 4, 9] z - if a = z then 1 else 0)) +
    ∑ p : Fin 3 × Fin 3, (![![15, 0, 0], ![24, 6, 0], ![54, 36, 36]] p.1 p.2 : ℕ) * (w p.1 p.2 * ∏ z, s z ^ (![6, 4, 9] z - (if p.1 = z then 1 else 0) - if p.2 = z then 1 else 0)) := by
  have c1 : ∀ i z, ((univ.erase i).filter fun a => cz a = z).card = ![6, 4, 9] z - if cz i = z then 1 else 0 := by decide +kernel
  have c2 : ∀ i j, j < i → ∀ z, (((univ.erase j).erase i).filter fun a => cz a = z).card = ![6, 4, 9] z - (if cz i = z then 1 else 0) - if cz j = z then 1 else 0 := by decide +kernel
  refine congrArg₂ _ (congrArg₂ _ ?_ ?_) ?_
  --> ⊢ c * ∏ i, s (cz i) = c * ∏ z, s z ^ ![6, 4, 9] z
  · rw [(cnt univ cz ![6, 4, 9] (by decide +kernel) s).2]
  --> ⊢ ∑ i, h (cz i) * ∏ m ∈ univ.erase i, s (cz m) = ∑ a, ↑(![6, 4, 9] a) * (h a * ∏ z, s z ^ (![6, 4, 9] z - if a = z then 1 else 0))
  · rw [← (cnt univ cz ![6, 4, 9] (by decide +kernel) _).1]; /-> ⊢ … = ∑ a, h (cz a) * ∏ z, s z ^ (![6, 4, 9] z - if cz a = z then 1 else 0) -/ exact sum_congr rfl fun i _ => by rw [(cnt _ cz _ (c1 i) s).2]
  --> ⊢ ∑ i, ∑ j < i, w (cz i) (cz j) * ∏ m ∈ (univ.erase j).erase i, s (cz m) = ∑ p, ↑(![![15, 0, 0], ![24, 6, 0], ![54, 36, 36]] p.1 p.2) * (w p.1 p.2 * ∏ z, s z ^ ((![6, 4, 9] z - if p.1 = z then 1 else 0) - if p.2 = z then 1 else 0))
  · rw [← (cnt (univ.sigma fun i : Fin 19 => Iio i) (fun p => (cz p.1, cz p.2)) (fun p => ![![15, 0, 0], ![24, 6, 0], ![54, 36, 36]] p.1 p.2) (by decide +kernel) _).1, sum_sigma]
    --> ⊢ … = ∑ a, ∑ s_1 < a, w (cz ⟨a, s_1⟩.fst, cz ⟨a, s_1⟩.snd).1 (cz ⟨a, s_1⟩.fst, cz ⟨a, s_1⟩.snd).2 * ∏ z, s z ^ ((![6, 4, 9] z - if (cz ⟨a, s_1⟩.fst, cz ⟨a, s_1⟩.snd).1 = z then 1 else 0) - if (cz ⟨a, s_1⟩.fst, cz ⟨a, s_1⟩.snd).2 = z then 1 else 0)
    exact sum_congr rfl fun i _ => sum_congr rfl fun j hj => by rw [(cnt _ cz _ (c2 i j (mem_Iio.1 hj)) s).2]
def SC (c : ℝ) : Particles 19 := TB c VN fun y z => 1 / ‖y - z‖
theorem SC_tb (c) : TwoBody (SC c).potential c VN fun y z => 1 / ‖y - z‖ :=
  ⟨fun _ => rfl, fun y z => by rw [norm_sub_rev], VN_we, fun n i j => by fun_prop⟩
theorem form3 (c) (A B : Fin 3 → V) : form (SC c) (PR fun i => A (cz i)) (PR fun i => B (cz i)) = PH c (t3 4 (A 0) (B 0)) (t3 2 (A 1) (B 1)) (t3 7 (A 2) (B 2)) := by
  have w : ∀ a b, W2 (fun y z => 1 / ‖y - z‖) a b = CW a b := fun a b => by simp only [W2, mul_one_div]; /-> a b : V  ⊢ ∫ (y : Space) (z : Space), a.f y * b.f z / ‖y - z‖ = (CW a) b -/ rfl
  rw [form_PR (fun _ => rfl) (SC_tb c)]; simp only [w]
  --> ⊢ c * ∏ i, I (A (cz i) * B (cz i)) + ∑ i, h1 VN (A (cz i)) (B (cz i)) * ∏ i ∈ univ.erase i, I (A (cz i) * B (cz i)) + ∑ x, ∑ x_1 < x, (CW (A (cz x) * B (cz x))) (A (cz x_1) * B (cz x_1)) * ∏ i ∈ (univ.erase x_1).erase x, I (A (cz i) * B (cz i)) = …
  refine (count3 c (fun z => OB 0 (A z) (B z)) (fun z => OB 1 (A z) (B z)) fun y z => CW (A y * B y) (A z * B z)).trans ?_
  --> ⊢ c * ∏ z, ((OB 0) (A z)) (B z) ^ ![6, 4, 9] z + ∑ a, ↑(![6, 4, 9] a) * (((OB 1) (A a)) (B a) * ∏ z, ((OB 0) (A z)) (B z) ^ (![6, 4, 9] z - if a = z then 1 else 0)) + ∑ p, ↑(![![15, 0, 0], ![24, 6, 0], ![54, 36, 36]] p.1 p.2) * ((CW (A p.1 * B p.1)) (A p.2 * B p.2) * ∏ z, ((OB 0) (A z)) (B z) ^ ((![6, 4, 9] z - if p.1 = z then 1 else 0) - if p.2 = z then 1 else 0)) = …
  simp [Fintype.sum_prod_type, Fin.sum_univ_three, Fin.prod_univ_three, PH, t3]; ring
theorem tr_sum (n : ℕ) (c : ℕ → ℝ) {u : ℕ → Config 19 → ℝ} (hu : ∀ j, Trial (u j)) : Trial fun x => ∑ j ∈ range n, c j * u j x :=
  Trial.sum _ fun j _ => by have := hu j; /-> this : Trial (u j)  ⊢ Trial fun x => c j * u j x -/ fun_prop
theorem stage (e : ℝ) (L : T3 → ℝ) (hL : IsLinearMap ℝ L) (n m c f) {u v : ℕ → Config 19 → ℝ} (hu : ∀ j, Trial (u j)) (hv : ∀ j, Trial (v j))
    (h : ∀ j k, form (SC e) (u j) (v k) = L (t3 n (f j) (f k))) :
    form (SC e) (fun x => ∑ j ∈ range m, c j * u j x) (fun x => ∑ j ∈ range m, c j * v j x) = L (s3 n m c f) := by
  rw [form_sum_sum (SC_tb e).weight _ _ _ _ (fun j _ => hu j) fun j _ => hv j, ← hL.mk'_apply]
  --> ⊢ ∑ i ∈ range m, ∑ j ∈ range m, c i * form (SC e) (u i) (v j) * c j = (IsLinearMap.mk' L hL) (s3 n m c f)
  simp only [s3, map_sum, map_smul, h, IsLinearMap.mk'_apply, smul_eq_mul, mul_right_comm]
theorem upper (F : Up.Facts) {e : ℝ} (h : EUP < e * (oN0 * oN1 * oN2)) : quantity < e := by
  have T := SC_tb (ENN - e)
  --> T : TwoBody (SC (ENN - e)).potential (ENN - e) VN fun y z => 1 / ‖y - z‖
  have t2 := fun i j k => PR_tr fun m => ![ov0 i, ov1 j, ov2 k] (cz m)
  --> t2 : ∀ (i j k : ℕ), Trial (PR fun m => ![ov0 i, ov1 j, ov2 k] (cz m))
  have t1 := fun i j => tr_sum on2 oc2 (t2 i j)
  --> t1 : ∀ (i j : ℕ), Trial fun x => ∑ j_1 ∈ range on2, oc2 j_1 * PR (fun m => ![ov0 i, ov1 j, ov2 j_1] (cz m)) x
  have t0 := fun i => tr_sum on1 oc1 (t1 i)
  --> t0 : ∀ (i : ℕ), Trial fun x => ∑ j ∈ range on1, oc1 j * ∑ j_1 ∈ range on2, oc2 j_1 * PR (fun m => ![ov0 i, ov1 j, ov2 j_1] (cz m)) x
  have l0 : ∀ c b d, IsLinearMap ℝ fun a => PH c a b d := fun c b d => ⟨fun x y => by simp [PH]; ring, fun x y => by simp [PH]; /-> c : ℝ;  b d : T3;  x : ℝ;  y : T3  ⊢ c * (x * y.1) * b.1 * d.1 + x * y.2.1 * b.1 * d.1 + x * y.1 * b.2.1 * d.1 + x * y.1 * b.1 * d.2.1 + x * (CW b.2.2) y.2.2 * d.1 + x * (CW d.2.2) y.2.2 * b.1 + (CW d.2.2) b.2.2 * (x * y.1) = x * (c * y.1 * b.1 * d.1 + y.2.1 * b.1 * d.1 + y.1 * b.2.1 * d.1 + y.1 * b.1 * d.2.1 + (CW b.2.2) y.2.2 * d.1 + (CW d.2.2) y.2.2 * b.1 + (CW d.2.2) b.2.2 * y.1) -/ ring⟩
  have l1 : ∀ c a d, IsLinearMap ℝ fun b => PH c a b d := fun c b d => ⟨fun x y => by simp [PH]; ring, fun x y => by simp [PH]; /-> c : ℝ;  b d : T3;  x : ℝ;  y : T3  ⊢ c * b.1 * (x * y.1) * d.1 + b.2.1 * (x * y.1) * d.1 + b.1 * (x * y.2.1) * d.1 + b.1 * (x * y.1) * d.2.1 + x * (CW y.2.2) b.2.2 * d.1 + (CW d.2.2) b.2.2 * (x * y.1) + x * (CW d.2.2) y.2.2 * b.1 = x * (c * b.1 * y.1 * d.1 + b.2.1 * y.1 * d.1 + b.1 * y.2.1 * d.1 + b.1 * y.1 * d.2.1 + (CW y.2.2) b.2.2 * d.1 + (CW d.2.2) b.2.2 * y.1 + (CW d.2.2) y.2.2 * b.1) -/ ring⟩
  have l2 : ∀ c a b, IsLinearMap ℝ fun d => PH c a b d := fun c b d => ⟨fun x y => by simp [PH]; ring, fun x y => by simp [PH]; /-> c : ℝ;  b d : T3;  x : ℝ;  y : T3  ⊢ c * b.1 * d.1 * (x * y.1) + b.2.1 * d.1 * (x * y.1) + b.1 * d.2.1 * (x * y.1) + b.1 * d.1 * (x * y.2.1) + (CW d.2.2) b.2.2 * (x * y.1) + x * (CW y.2.2) b.2.2 * d.1 + x * (CW y.2.2) d.2.2 * b.1 = x * (c * b.1 * d.1 * y.1 + b.2.1 * d.1 * y.1 + b.1 * d.2.1 * y.1 + b.1 * d.1 * y.2.1 + (CW d.2.2) b.2.2 * y.1 + (CW y.2.2) b.2.2 * d.1 + (CW y.2.2) d.2.2 * b.1) -/ ring⟩
  have k := stage _ _ (l0 _ _ _) 4 on0 oc0 ov0 t0 t0 fun i i' => stage _ _ (l1 _ _ _) 2 on1 oc1 ov1 (t1 i) (t1 i') fun j j' =>
    stage (ENN - e) _ (l2 (ENN - e) (t3 4 (ov0 i) (ov0 i')) (t3 2 (ov1 j) (ov1 j'))) 7 on2 oc2 ov2 (t2 i j) (t2 i' j') fun k k' => form3 _ _ _
  --> k : (form (SC (ENN - e)) (fun x => ∑ j ∈ range on0, oc0 j * ∑ j_1 ∈ range on1, oc1 j_1 * ∑ j_2 ∈ range on2, oc2 j_2 * PR (fun m => ![ov0 j, ov1 j_1, ov2 j_2] (cz m)) x) fun x => ∑ j ∈ range on0, oc0 j * ∑ j_1 ∈ range on1, oc1 j_1 * ∑ j_2 ∈ range on2, oc2 j_2 * PR (fun m => ![ov0 j, ov1 j_1, ov2 j_2] (cz m)) x) = PH (ENN - e) (s3 4 on0 oc0 ov0) (s3 2 on1 oc1 ov1) (s3 7 on2 oc2 ov2)
  rw [form_self, cl0 F.1 F.2.1, cl1 F.1 F.2.2.1, cl2 F.1 F.2.2.2.1] at k
  --> k : ((SC (ENN - e)).energy …) = PH (ENN - e) (oN0, oH0, cb oT0 oZ0 (pr (og 0))) (oN1, oH1, cb oT1 oZ1 (pr (og 1))) (oN2, oH2, cb oT2 oZ2 (pr (og 2)))
  have r : ∀ c, PH c (oN0, oH0, cb oT0 oZ0 (pr (og 0))) (oN1, oH1, cb oT1 oZ1 (pr (og 1))) (oN2, oH2, cb oT2 oZ2 (pr (og 2))) = EUP + (c - ENN) * (oN0 * oN1 * oN2) := fun c => by
    --> c : ℝ
    --> ⊢ PH c (oN0, oH0, cb oT0 oZ0 (pr (og 0))) (oN1, oH1, cb oT1 oZ1 (pr (og 1))) (oN2, oH2, cb oT2 oZ2 (pr (og 2))) = EUP + (c - ENN) * (oN0 * oN1 * oN2)
    have : EUP = PH ENN (oN0, oH0, cb oT0 oZ0 (pr (og 0))) (oN1, oH1, cb oT1 oZ1 (pr (og 1))) (oN2, oH2, cb oT2 oZ2 (pr (og 2))) := by simp only [PH, map_cb2, CW_og]; rfl
    rw [this]; simp only [PH]; ring
  obtain ⟨g, tg, sg, eg⟩ := symz (S := SC (ENN - e)) rfl T.weight (fun σ x => by
    --> σ : Equiv.Perm (Fin 19);  x : Fin 19 → Space
    --> ⊢ (SC (ENN - e)).potential (x ∘ ⇑σ) = (SC (ENN - e)).potential x
    have p := fun x : Config 19 => BB.sum_pairs (fun i j => 1 / ‖x i - x j‖) fun i j => by rw [norm_sub_rev]
    --> p : ∀ (x : Config 19), ∑ i, ∑ j, 1 / ‖x i - x j‖ = ∑ i, 1 / ‖x i - x i‖ + 2 * ∑ i, ∑ j < i, 1 / ‖x i - x j‖
    have p1 := p x; have p2 := p (x ∘ σ)
    --> p1 : ∑ i, ∑ j, 1 / ‖x i - x j‖ = ∑ i, 1 / ‖x i - x i‖ + 2 * ∑ i, ∑ j < i, 1 / ‖x i - x j‖
    --> p2 : ∑ i, ∑ j, 1 / ‖(x ∘ ⇑σ) i - (x ∘ ⇑σ) j‖ = ∑ i, 1 / ‖(x ∘ ⇑σ) i - (x ∘ ⇑σ) i‖ + 2 * ∑ i, ∑ j < i, 1 / ‖(x ∘ ⇑σ) i - (x ∘ ⇑σ) j‖
    have p3 : ∑ i, ∑ j, 1 / ‖x (σ i) - x (σ j)‖ = ∑ i, ∑ j, 1 / ‖x i - x j‖ := Fintype.sum_equiv σ _ _ fun i => Fintype.sum_equiv σ _ _ fun j => rfl
    have p4 := Equiv.sum_comp σ fun i => VN (x i)
    --> p4 : ∑ i, VN (x (σ i)) = ∑ i, VN (x i)
    simp only [SC, TB, Function.comp, sub_self] at p1 p2 ⊢; linarith) (tr_sum on0 oc0 t0) (by rw [k, r]; /-> ⊢ EUP + (ENN - e - ENN) * (oN0 * oN1 * oN2) < 0 -/ linarith)
  --> g : (Fin 19 → Space) → ℝ;  tg : Trial g
  --> sg : ∀ (σ : Equiv.Perm (Fin 19)) (x : Fin 19 → Space), g (x ∘ ⇑σ) = g x
  --> eg : (SC (ENN - e)).energy g < 0
  refine reg.groundEnergy_lt ((smoothable_labels _ _).admits tg ?_) ?_
  --> ⊢ ∀ (i j : Fin 19), i ≠ j → ![0, 0, 0, 0, 0, 0, 0, 0, 0, 0, 0, 0, 0, 0, 0, 0, 0, 0, 0] i = ![0, 0, 0, 0, 0, 0, 0, 0, 0, 0, 0, 0, 0, 0, 0, 0, 0, 0, 0] j → ∀ (x : Fin 19 → Space), g (x ∘ ⇑(Equiv.swap i j)) = if ![0, 0, 0, 0, 0, 0, 0, 0, 0, 0, 0, 0, 0, 0, 0, 0, 0, 0, 0] i ∈ [0] then g x else -g x
  · change particles.Allowed g; rw [par_eq]; intro i j _ _ x; /-> i j : Fin 19;  a✝¹ : i ≠ j;  a✝ : (fun x => 0) i = (fun x => 0) j;  x : Fin 19 → Space  ⊢ g (x ∘ ⇑(Equiv.swap i j)) = if (fun x => 0) i ∈ [0] then g x else -g x -/ simpa using sg _ x
  --> ⊢ particles.energy g < e * ∫ (x : Config 19), g x ^ 2
  · have := energy_le (T := SC (ENN - e)) par_mass reg.weight T.weight (e := -e) (.of_forall fun x => by rw [pot_eq]; simp only [SC, TB]; linarith) tg
    --> this : particles.energy g + -e * ∫ (x : Fin 19 → Space), g x ^ 2 ≤ (SC (ENN - e)).energy g
    linarith
end BB
end
end

-- Module Main
def Main.Facts : Prop :=
  ((-(157.1459383 : ℝ)) ≤ Numerics.«ELO») ∧
  (Numerics.«EUP» < ((-(155.4714165 : ℝ)) * ((Numerics.«oN0» * Numerics.«oN1») * Numerics.«oN2»))) ∧
  True
theorem Facts.KLem (h : _root_.Facts) : KLem.Facts :=
  ⟨h.1, trivial⟩
theorem Facts.Clus (h : _root_.Facts) : Clus.Facts :=
  ⟨h.2.1, h.2.2.1, h.2.2.2.1, trivial⟩
theorem Facts.Chain (h : _root_.Facts) : Chain.Facts :=
  ⟨h.2.2.2.2.1, h.2.2.2.2.2.1, h.2.2.2.2.2.2.1, trivial⟩
theorem Facts.Heis (h : _root_.Facts) : Heis.Facts :=
  ⟨h.2.2.2.2.2.2.2.1, h.2.2.2.2.2.2.2.2.1, trivial⟩
theorem Facts.Rad (h : _root_.Facts) : Rad.Facts := …  -- left out, as it's much like another proof
theorem Facts.Chan (h : _root_.Facts) : Chan.Facts :=
  ⟨h.2.2.2.2.2.2.2.2.2.2.2.2.2.2.2.1, h.2.2.2.2.2.2.2.2.2.2.2.2.2.2.2.2.1, trivial⟩
theorem Facts.Pw (h : _root_.Facts) : Pw.Facts := …  -- left out, as it's much like another proof
theorem Facts.One (h : _root_.Facts) : One.Facts := …  -- left out, as it's much like another proof
theorem Facts.Up (h : _root_.Facts) : Up.Facts := …  -- left out, as it's much like another proof
theorem Facts.Main (h : _root_.Facts) : Main.Facts := …  -- left out, as it's much like another proof
section
theorem main : Facts → Claim (-157.1459383) ∧ ¬Claim (-155.4714165) := fun h =>
  ⟨le_trans h.Main.1 (BB.lower h.KLem h.Clus h.Chain h.Heis (BB.four h.Pw) (BB.one1 h.KLem h.Clus h.Heis h.Rad h.Pw h.Chan h.One)),
    not_le.2 (BB.upper h.Up h.Main.2.1)⟩
end
```
